# The electron gas in a quantum wire: bounds proved in Lean

## Problem

I want a rigorous lower bound on the ground-state energy of the electron gas in a thin quantum wire, which is a Luttinger liquid, in hartree per electron. The electrons are nonrelativistic, have spin 1/2 and move on a line, with one for every 2 bohr. The wire's width softens their repulsion to 1/√(x² + 1). A rigid, uniform positive background, which interacts by the same law, makes the system neutral, and the energy includes the background's own. There are n electrons, in the limit of large n. The known value, from my own diffusion Monte Carlo calculation, whose nodes are exact in one dimension, is -0.2425 hartree.

Please use bosonization, after Tomonaga and after Mattis and Lieb: treat the particle–hole excitations of each momentum as collective modes, and complete squares in those modes, with every remainder bounded rigorously. I want the tightest bound that this approach can give.

## Result

The exact value is between -0.24353423 and -0.24245928. The bounds differ by 0.44% of the size of the lower one. The proof may go beyond the method asked for, which alone could give a much weaker bound.

## The claim in Lean 4

```lean
import Mathlib

open MeasureTheory

abbrev Space := EuclideanSpace ℝ (Fin 1)

/-- The length of wire for each electron. -/
noncomputable def spacing : ℝ := 2

/-- The width of the wire, which softens the Coulomb force. -/
noncomputable def width : ℝ := 1

/-- `ψ` is a normalised state of `N` electrons, of which the first `up` have spin up. -/
def IsState (N up : ℕ) (ψ : (Fin N → Space) → ℝ) : Prop :=
  ContDiff ℝ (⊤ : ℕ∞) ψ ∧ HasCompactSupport ψ ∧
    (∀ i j : Fin N, i ≠ j → (i.val < up ↔ j.val < up) → ∀ x, ψ (x ∘ Equiv.swap i j) = -ψ x) ∧
    ∫ x, ψ x ^ 2 = 1

noncomputable def kinetic {N : ℕ} (ψ : (Fin N → Space) → ℝ) : ℝ :=
  1 / 2 * ∫ x, ∑ i, ∑ k, fderiv ℝ ψ x (Pi.single i (EuclideanSpace.single k 1)) ^ 2

/-- The mean energy of `ψ`, if particles at `x` have the potential energy `V x`. -/
noncomputable def energy {N : ℕ} (V ψ : (Fin N → Space) → ℝ) : ℝ :=
  kinetic ψ + ∫ x, V x * ψ x ^ 2

/-- The energy of two unit charges that are `r` apart along the wire. -/
noncomputable def pair (r : ℝ) : ℝ := 1 / √(r ^ 2 + width ^ 2)

/-- The electric potential at `r` of `n` units of uniform positive charge. -/
noncomputable def background (n : ℕ) (r : ℝ) : ℝ :=
  ∫ t in (0 : ℝ)..n, pair (r - spacing * t)

/-- The Coulomb energy of electrons at `x` and of that positive charge. -/
noncomputable def coulomb {N : ℕ} (n : ℕ) (x : Fin N → Space) : ℝ :=
  (∑ i, ∑ j ∈ Finset.Iio i, pair ‖x i - x j‖) - (∑ i, background n (x i 0)) +
    (∫ t in (0 : ℝ)..n, background n (spacing * t)) / 2

/-- At every large enough size, every state's energy per electron is at least `bound`. -/
def Claim (bound : ℝ) : Prop :=
  ∀ᶠ n : ℕ in Filter.atTop, ∀ ψ, IsState n (n / 2) ψ →
    n * bound ≤ energy (coulomb n) ψ
```

## Numerical facts

These assertions were checked in ball arithmetic. The proof assumes them, as the proposition `Facts` about exact real numbers, with their definitions in the namespace `Numerics`. A body of `...` stands for an array in the certificate.

```python
bits = 192
sp = real(2) / 1
wd = real(1) / 1
lowerBound = -0.24353423
upperBound = -0.24245928

# ---- The potential as a slow tail plus damped waves. ----
def tailb() -> Real: ...
def tailc() -> Real: ...
assert 0 < sp and 0 < wd and 0 < tailb() and 0 < tailc() and tailc() < 1

def pot(x: Real) -> Real:
    return 1 / sqrt(x ** 2 + wd ** 2)

def ratio(x: Real) -> Real:
    return tailb() / (x + tailb())

def tail(c: Real, x: Real) -> Real:
    return sum((1 + c if p == 1 else 1) / tailb() * ratio(x) ** (p + 1) for p in range(8))

def cas(a: Real, b: Real, x: Real) -> Real:
    return exp(-a * x) * (cos(b * x) + sin(b * x))

# This bounds the second derivative of pot - tail beyond x.
def bend(c: Real, x: Real) -> Real:
    return 2 * pot(x) ** 3 + sum(abs((1 + c if p == 1 else 1) / tailb()) * ((real(p) + 1) * (real(p) + 2) / tailb() ** 2 * ratio(x) ** (p + 3)) for p in range(8))

def gridn() -> Nat: ...
def gridg() -> Real: ...

def grid(i: Nat) -> Real:
    return wd / 3 * (exp(gridg() * i) - 1)

# ---- Two orthonormal bases of damped waves: s = 0 for orbitals, and s = 1 for smeared densities. ----
def size(s: Nat) -> Nat: ...
def al(s: Nat, i: Nat) -> Real: ...
def be(s: Nat, i: Nat) -> Real: ...
def pa(i: Nat) -> Real: ...
def flip(i: Nat) -> Nat: ...
def mate(s: Nat, i: Nat) -> Nat: ...
def guess(s: Nat, a: Nat, i: Nat) -> Real: ...
def window() -> Nat: ...

nn = max(size(0), size(1)) + 1
assert all(0 < al(s, i) and flip(i) < size(s) and mate(s, i) < size(s)
           and al(s, flip(i)) == al(s, i) and be(s, flip(i)) == be(s, i) and pa(flip(i)) == -pa(i)
           and al(s, mate(s, i)) == al(s, i) and be(s, mate(s, i)) == -be(s, i) and pa(mate(s, i)) == -pa(i)
           for s in range(2) for i in range(size(s)))

# The integrals of products of one to four waves.
def int1(a: Real, p: Real, b: Real) -> Real:
    return (1 + p) * (a + b) / (a * a + b * b)

def int2(a: Real, p: Real, b: Real, c: Real) -> Real:
    return (int1(a, p, b + c) - int1(a, p, -(b + c)) + int1(a, p, b - c) + int1(a, p, c - b)) / 2

def int3(a: Real, p: Real, b: Real, c: Real, d: Real) -> Real:
    return (int2(a, p, b + c, d) - int2(a, p, -(b + c), d) + int2(a, p, b - c, d) + int2(a, p, c - b, d)) / 2

def int4(a: Real, p: Real, b: Real, c: Real, d: Real, e: Real) -> Real:
    return (int3(a, p, b + c, d, e) - int3(a, p, -(b + c), d, e) + int3(a, p, b - c, d, e) + int3(a, p, c - b, d, e)) / 2

@table(2, nn, nn)
def gram(s: Nat, i: Nat, j: Nat) -> Real:
    return int2(al(s, i) + al(s, j), pa(i) * pa(j), be(s, i), be(s, j))

@table(2, nn, nn)
def gram1(s: Nat, i: Nat, b: Nat) -> Real:
    return sum(gram(s, i, j) * guess(s, b, j) for j in range(size(s)))

@table(2, nn, nn)
def ldl(s: Nat, b: Nat, a: Nat) -> Real:
    return (sum(guess(s, a, i) * gram1(s, i, b) for i in range(size(s)))
            - sum(ldl(s, k, a) * ldl(s, k, b) / ldl(s, k, k) for k in range(b))) if b <= a and a < size(s) else 0

assert all(0 < ldl(s, a, a) for s in range(2) for a in range(size(s)))

@table(2, nn, nn)
def basis(s: Nat, a: Nat, i: Nat) -> Real:
    return (guess(s, a, i) - sum(ldl(s, k, a) / sqrt(ldl(s, k, k)) * basis(s, k, i) for k in range(a))) / sqrt(ldl(s, a, a)) if a < size(s) else 0

@table(2, nn, nn)
def dual(s: Nat, i: Nat, b: Nat) -> Real:
    return sum(gram(s, i, j) * basis(s, b, j) for j in range(size(s)))

@table(2, nn, nn)
def slope(s: Nat, a: Nat, b: Nat) -> Real:
    return sum(basis(s, a, i) * (-al(s, i) * dual(s, flip(i), b) + be(s, i) * dual(s, mate(s, i), b)) for i in range(size(s)))

@table(2, nn)
def jump(s: Nat, a: Nat) -> Real:
    return sum(basis(s, a, i) * (1 - pa(i)) for i in range(size(s)))

# Mode 0 is the field at a point, modes 1 to size(0) are the orbitals, and the last is the field's derivative.
# Two-body operators use only the first ne modes.
ne = window() + 1
nl = size(0) + 2
assert window() <= size(0)
assert all(i < window() or basis(0, a, i) == 0 for a in range(window()) for i in range(size(0)))
assert all(flip(i) < window() and mate(0, i) < window() for i in range(window()))

@table(nl, nl)
def move(p: Nat, q: Nat) -> Real:
    return (-1 if q == size(0) + 1 else 0) if p == 0 else jump(0, p - 1) if q == 0 else slope(0, p - 1, q - 1) if q <= size(0) else 0

# ---- The squares. ----
def rank(k: Nat) -> Nat: ...
def chargeF(r: Nat, a: Nat, b: Nat) -> Real: ...   # a charge mode: its particle-hole part,
def chargeH(r: Nat, m: Nat) -> Real: ...           # its smeared densities,
def chargeC(r: Nat) -> Real: ...                   # and its constant
def spinF(r: Nat, a: Nat, b: Nat) -> Real: ...     # a spin mode
def pairF(r: Nat, a: Nat, b: Nat) -> Real: ...     # remainders: two particles,
def holeF(r: Nat, a: Nat, b: Nat) -> Real: ...     # two holes,
def oneF(r: Nat, p: Nat) -> Real: ...              # one particle,
def oneH(r: Nat, p: Nat) -> Real: ...              # one hole,
def cubeD(s: Nat, r: Nat, a: Nat, b: Nat, c: Nat) -> Real: ...   # and a mode times an electron, of spin s + 1/2
def cubeL(r: Nat, p: Nat) -> Real: ...
def cubeM(r: Nat, p: Nat) -> Real: ...
def turn(a: Nat, i: Nat) -> Real: ...
def core() -> Nat: ...

nr = max(rank(6), rank(7))

@table(2, nr, ne, core(), core())
def cube1(s: Nat, r: Nat, a: Nat, b: Nat, c: Nat) -> Real:
    return sum(turn(x, a) * cubeD(s, r, x, b, c) for x in range(core()))

@table(2, nr, ne, ne, core())
def cube2(s: Nat, r: Nat, a: Nat, b: Nat, c: Nat) -> Real:
    return sum(turn(x, b) * cube1(s, r, a, x, c) for x in range(core()))

@table(2, nr, ne, ne, ne)
def cube(s: Nat, r: Nat, a: Nat, b: Nat, c: Nat) -> Real:
    return sum(turn(x, c) * cube2(s, r, a, b, x) for x in range(core()))

assert all(turn(x, 0) == 0 for x in range(core()))
assert all(chargeF(r, 0, b) == 0 for r in range(rank(0)) for b in range(ne))
assert all(spinF(r, 0, b) == 0 for r in range(rank(1)) for b in range(ne))
assert all(holeF(r, 0, b) == 0 and holeF(r, b, 0) == 0 for r in range(rank(3)) for b in range(ne))
assert all(oneH(r, 0) == 0 and oneH(r, size(0) + 1) == 0 for r in range(rank(5)))
assert all(cubeM(r, 0) == 0 and cubeM(r, size(0) + 1) == 0 and all(p < ne or cubeL(r, p) == 0 for p in range(nl)) for r in range(rank(6)))

# The coefficient of each moment in the sum of all the squares.
sq0 = (sum(chargeC(r) * chargeC(r) for r in range(rank(0))) + sum(2 * sum(oneH(r, p) * oneH(r, p) for p in range(nl)) for r in range(rank(5)))
       + sum(4 * sum(holeF(r, x, i) * holeF(r, x, i) for x in range(ne) for i in range(ne))
             - 2 * sum(holeF(r, x, i) * holeF(r, i, x) for x in range(ne) for i in range(ne)) for r in range(rank(3)))
       + sum(2 * sum(cubeM(r, p) * cubeM(r, p) for p in range(nl)) for r in range(rank(6))))

def sq2(i: Nat, j: Nat) -> Real:
    return (sum(sum(chargeF(r, x, i) * chargeF(r, x, j) for x in range(ne)) + 2 * (chargeC(r) * chargeF(r, i, j)) for r in range(rank(0)))
        + sum(3 / 2 * sum(spinF(r, x, i) * spinF(r, x, j) for x in range(ne)) for r in range(rank(1)))
        + sum(sum(holeF(r, x, i) * holeF(r, j, x) for x in range(ne)) + sum(holeF(r, i, x) * holeF(r, x, j) for x in range(ne))
              - 2 * sum(holeF(r, x, i) * holeF(r, x, j) for x in range(ne)) - 2 * sum(holeF(r, i, x) * holeF(r, j, x) for x in range(ne)) for r in range(rank(3)))
        + sum(sum(cubeM(r, x) * (4 * cube(0, r, i, j, x) - 2 * cube(0, r, i, x, j)) for x in range(ne)) for r in range(rank(6))))

def sqLong(p: Nat, q: Nat) -> Real:
    return (sum(oneF(r, p) * oneF(r, q) for r in range(rank(4))) + sum(-1 * (oneH(r, p) * oneH(r, q)) for r in range(rank(5)))
        + sum(cubeL(r, p) * cubeL(r, q) + 2 * (cubeL(r, p) * cubeM(r, q)) for r in range(rank(6))))

@table(nr, ne, ne, ne)
def cubeS(r: Nat, a: Nat, b: Nat, x: Nat) -> Real:
    return cube(0, r, a, b, x) - cube(0, r, a, x, b) / 2

@table(nr, ne, ne, ne)
def cubeA(r: Nat, a: Nat, b: Nat, x: Nat) -> Real:
    return cube(1, r, a, b, x) - cube(1, r, a, x, b)

def sq4(i: Nat, j: Nat, k: Nat, l: Nat) -> Real:
    return (sum(chargeF(r, k, i) * chargeF(r, j, l) for r in range(rank(0)))
        + sum(-1 * (spinF(r, l, i) * spinF(r, j, k)) - 1 / 2 * (spinF(r, k, i) * spinF(r, j, l)) for r in range(rank(1)))
        + sum(pairF(r, i, j) * pairF(r, k, l) for r in range(rank(2)))
        + sum(holeF(r, i, j) * holeF(r, k, l) for r in range(rank(3)))
        + sum(sum(cube(0, r, x, i, j) * cube(0, r, x, k, l) for x in range(ne)) + 2 * (cubeL(r, i) * cube(0, r, j, l, k)) for r in range(rank(6)))
        + sum(2 * sum(cube(1, r, x, i, j) * cubeA(r, x, k, l) for x in range(ne)) for r in range(rank(7))))

# The cubic squares also have parts in the two particle-hole channels.
@table(ne, ne, ne, ne)
def sqS(a: Nat, b: Nat, c: Nat, d: Nat) -> Real:
    return sum(2 * sum(cubeS(r, a, b, x) * cubeS(r, c, d, x) for x in range(ne)) for r in range(rank(6)))

@table(ne, ne, ne, ne)
def sqT(a: Nat, b: Nat, c: Nat, d: Nat) -> Real:
    return (sum(sum(cube(0, r, a, x, b) * cube(0, r, c, x, d) for x in range(ne)) for r in range(rank(6)))
        + sum(4 * sum(cubeA(r, a, b, x) * cubeA(r, c, d, x) for x in range(ne)) for r in range(rank(7))))

def sqN(m: Nat, a: Nat, b: Nat) -> Real:
    return sum(2 * (chargeH(r, m) * chargeF(r, a, b)) for r in range(rank(0)))

def sqF(m: Nat, n: Nat) -> Real:
    return sum(chargeH(r, m) * chargeH(r, n) for r in range(rank(0)))

def sq1(m: Nat) -> Real:
    return sum(2 * (chargeC(r) * chargeH(r, m)) for r in range(rank(0)))

# ---- The total derivative that is added, and what is left over. ----
def store1(m: Nat) -> Real: ...
def store2(p: Nat, q: Nat) -> Real: ...
def store3(m: Nat, a: Nat, b: Nat) -> Real: ...
def store4(i: Nat, j: Nat, k: Nat, l: Nat) -> Real: ...
def storeF(m: Nat, n: Nat) -> Real: ...
def skew(m: Nat, a: Nat, b: Nat) -> Real: ...
def chem() -> Real: ...
def stiff() -> Real: ...
def tiny() -> Real: ...
def slack() -> Real: ...
def slackF() -> Real: ...

assert all(store2(size(0) + 1, p) == 0 and store2(p, size(0) + 1) == 0 for p in range(nl))
assert all(store3(m, 0, a) == 0 and store3(m, a, 0) == 0 for m in range(size(1)) for a in range(ne))
assert all(store4(0, i, j, k) == 0 and store4(i, 0, j, k) == 0 and store4(i, j, 0, k) == 0 and store4(i, j, k, 0) == 0
           for i in range(ne) for j in range(ne) for k in range(ne))

@table(ne, ne)
def source(a: Nat, b: Nat) -> Real:
    return sum(jump(1, m) * store3(m, a, b) for m in range(size(1)))

@table(size(1), ne, ne)
def derN(m: Nat, a: Nat, b: Nat) -> Real:
    return (skew(m, a, b) - skew(m, b, a) - sum(store3(m, x, a) * move(x, b) for x in range(ne))
        - sum(store3(m, a, x) * move(x, b) for x in range(ne)) - sum(slope(1, n, m) * store3(n, a, b) for n in range(size(1))))

# The commutator of a smeared density with a mode has products of waves. They are projected on the orbitals.
@table(ne, size(1), window())
def prod1(b: Nat, m: Nat, j: Nat) -> Real:
    return sum(derN(m, a + 1, b) * basis(0, a, j) for a in range(window()))

@table(ne, size(1), window())
def prod2(b: Nat, i: Nat, j: Nat) -> Real:
    return sum(prod1(b, m, j) * basis(1, m, i) for m in range(size(1)))

@table(size(1), window(), size(0))
def gram3(i: Nat, j: Nat, k: Nat) -> Real:
    return int3(al(1, i) + al(0, j) + al(0, k), pa(i) * pa(j) * pa(k), be(1, i), be(0, j), be(0, k))

@table(size(1), window(), size(1), window())
def gram4(i: Nat, j: Nat, k: Nat, l: Nat) -> Real:
    return int4(al(1, i) + al(0, j) + al(1, k) + al(0, l), pa(i) * pa(j) * pa(k) * pa(l), be(1, i), be(0, j), be(1, k), be(0, l))

@table(ne, size(0))
def proj1(b: Nat, k: Nat) -> Real:
    return sum(prod2(b, i, j) * gram3(i, j, k) for i in range(size(1)) for j in range(window()))

@table(ne, size(0))
def proj(b: Nat, p: Nat) -> Real:
    return sum(basis(0, p, k) * proj1(b, k) for k in range(size(0)))

assert 0 < tiny()
assert all(sum(prod2(b, k, l) * sum(prod2(b, i, j) * gram4(i, j, k, l) for i in range(size(1)) for j in range(window())) for k in range(size(1)) for l in range(window()))
           - sum(proj(b, p) * proj(b, p) for p in range(size(0))) <= tiny() * tiny() for b in range(ne))

@table(ne, ne, ne, ne)
def left4(i: Nat, j: Nat, k: Nat, l: Nat) -> Real:
    return (sq4(i, j, k, l) + sqS(k, i, j, l) - 1 / 2 * sqT(k, i, j, l) - sqT(l, i, j, k)
        - sum(store4(x, j, k, l) * move(x, i) for x in range(ne)) - sum(store4(i, x, k, l) * move(x, j) for x in range(ne))
        - sum(store4(i, j, x, l) * move(x, k) for x in range(ne)) - sum(store4(i, j, k, x) * move(x, l) for x in range(ne))
        - (source(i, k) if l == 0 and j == 0 else 0))

def left2(i: Nat, j: Nat) -> Real:
    return sq2(i, j) + 1 / 2 * sum(sqS(i, x, j, x) for x in range(ne)) + 3 / 4 * sum(sqT(i, x, j, x) for x in range(ne)) + 1 / sp * source(i, j)

@table(nl, nl)
def leftLong(p: Nat, q: Nat) -> Real:
    return (sqLong(p, q) + (left2(p, q) if p < ne and q < ne else 0)
        - sum(store2(x, q) * move(x, p) for x in range(nl)) - sum(store2(p, x) * move(x, q) for x in range(nl))
        - ((0 if q == 0 else proj(p, q - 1)) if p < ne and q < size(0) + 1 else 0)
        + (chem() - sum(store1(m) * jump(1, m) for m in range(size(1))) if q == 0 and p == 0 else 0) - (stiff() if q == size(0) + 1 and p == size(0) + 1 else 0))

def sym4(i: Nat, j: Nat, k: Nat, l: Nat) -> Real:
    return 1 / 4 * (left4(i, j, k, l) + left4(j, i, l, k) + left4(k, l, i, j) + left4(l, k, j, i))

assert all(sym4(0, 0, i, j) == 0 and sym4(i, j, 0, 0) == 0 for i in range(ne) for j in range(ne))
assert all(sqN(m, 0, b) == 0 and derN(m, 0, b) == 0 for m in range(size(1)) for b in range(ne))
assert 0 < slackF()
assert (show(sum(abs(sym4(i, j, k, l)) for i in range(ne) for j in range(ne) for k in range(ne) for l in range(ne)))
        + show(sum(abs(1 / 2 * (leftLong(p, q) + leftLong(q, p))) for p in range(nl) for q in range(nl)))
        + ne * tiny() <= slack() - slackF()
        and show(sum(abs(sqN(m, a, b) + derN(m, a, b)) for m in range(size(1)) for a in range(ne) for b in range(ne)))
        + show(sum(abs(sq1(m) - sum(store1(n) * slope(1, n, m) for n in range(size(1)))) for m in range(size(1)))) <= slackF())
assert stiff() + slack() <= 1 / 2

# ---- The part of the repulsion that the squares use. ----
def weight(m: Nat, n: Nat) -> Real:
    return -1 * (sum((storeF(x, n) + storeF(n, x)) * slope(1, x, m) for x in range(size(1))) + sum((storeF(m, x) + storeF(x, m)) * slope(1, x, n) for x in range(size(1))))

assert psd(size(1), lambda m, n: weight(m, n) - sqF(m, n) - (slackF() if m == n else 0))

@table(size(1))
def used(i: Nat) -> Real:
    return 2 * (1 + pa(i)) * sum(sum((storeF(n, m) + storeF(m, n)) * jump(1, m) for m in range(size(1))) * basis(1, n, i) for n in range(size(1)))

# Slower exponentials are dropped, since their energy is nonnegative.
def slown() -> Nat: ...
def slowa(i: Nat) -> Real: ...
def sloww(i: Nat) -> Real: ...
assert all(0 < slowa(i) and 0 <= sloww(i) for i in range(slown()))

def rest(x: Real) -> Real:
    return (pot(x) - tail(-tailc(), x) - (sum(used(i) * cas(al(1, i), be(1, i), x) for i in range(size(1)))
        + sum(sloww(i) * cas(slowa(i), 0, x) for i in range(slown()))))

@table(gridn() + 1)
def restAt(k: Nat) -> Real:
    return rest(grid(k))

def restBend(x: Real) -> Real:
    return (bend(-tailc(), x) + (sum(abs(used(i)) * ((al(1, i) + abs(be(1, i))) ** 2 * (exp(-al(1, i) * x) * 2)) for i in range(size(1)))
        + sum(abs(sloww(i)) * ((slowa(i) + abs(0)) ** 2 * (exp(-slowa(i) * x) * 2)) for i in range(slown()))))

def farError(x: Real, c: Real) -> Real:
    return 4 * wd ** 2 / tailb() ** 2 / x + ratio(x) ** 6 / x + 4 * c / tailb() ** 2 / x ** 8

assert 0 < gridg()
assert all(restBend(grid(k)) * (grid(k + 1) - grid(k)) ** 2 / 8 <= min(restAt(k), restAt(k + 1)) for k in range(gridn()))
assert tailb() <= grid(gridn())
assert farError(grid(gridn()), sum(abs(used(i)) * (7257600 / al(1, i) ** 10) for i in range(size(1)))
                + sum(abs(sloww(i)) * (7257600 / slowa(i) ** 10) for i in range(slown()))) <= tailc() / tailb()

restArea = (log(2 * tailb() / wd) - (363 / 140 - tailc()) - sum(used(i) * int1(al(1, i), 0, be(1, i)) for i in range(size(1)))
            - sum(sloww(i) * int1(slowa(i), 0, 0) for i in range(slown())))
offset = sq0 + 1 / sp * sum(store1(m) * jump(1, m) for m in range(size(1))) + 4 * slack()
assert 0 < chem() - 2 * slack() and lowerBound < show(chem() - 2 * slack() - sp * offset - (1 / wd - rest(0)) / 2 - 1 / sp * show(restArea))

# Exactly orthogonal polynomials on [0, 1], from elements() in mps.py.
def shape(o: Nat, a: Nat) -> Real:
    return ((real(9030834230770398088854493403786180931119882497950622754352080306135656857600) if a == 0 else -65531539245197515506459843953715291698672689295336382825263439205944002132813 if a == 1 else -61683856149122874230593381654817000089532994364314596453398584367209499059420 if a == 2 else real(1147171559706674360022107056016055177449217684558286417725410757063584559294620) if a == 3 else -2676267533485552912746357047941962346115660035797431091803283851974613962913445 if a == 4 else real(2403754403299923433255751276319888906836796810366125397610001482182157594398612) if a == 5 else -718639698615357672165318203511744282150561452115420850966106251750167163445154 if a == 6 else -37834169742137216717984348677491345162707205849859516041712192253943183000000)
        if o == 0 else (real(0) if a == 0 else real(492458) if a == 1 else real(1256457) if a == 2 else -16321790 if a == 3 else real(38368365) if a == 4 else -35002422 if a == 5 else real(10819116) if a == 6 else real(387816))
        if o == 1 else (real(0) if a == 0 else -71985522706754303 if a == 1 else -22100764337808139344 if a == 2 else real(167987103548131709240) if a == 3 else -393097533051889447635 if a == 4 else real(370924758496454428728) if a == 5 else -123641573209535346966 if a == 6 else -5922646449720)
        if o == 2 else (real(0) if a == 0 else real(22635598556158178913526490054) if a == 1 else -503403698607681941348288208765 if a == 2 else real(2957375851614665720516843145790) if a == 3 else -6788964359815725083230660540065 if a == 4 else real(6588122724742851035144278192854) if a == 5 else -2342901603285895454861793602868 if a == 6 else real(67135486795627544866094523000))
        if o == 3 else (real(0) if a == 0 else real(10360351212374989493018560562450249665758312287594592384185965018215984707250) if a == 1 else -214347085239830666730328533517591242190922235224467414959567566571113349778500 if a == 2 else real(1217362259808603328244124699016170762198610272007200488869529323661609212071750) if a == 3 else -2761328916989775754172006417389428140561232213184139177142771663285774243019500 if a == 4 else real(2702653667641449397014950206079741205555173279241982677689793889428631796636250) if a == 5 else -983512038071644551095625990675323023496985954467686304982077592315838292929650 if a == 6 else real(37842595869593655334721969327766369760718421837465760895259724370404549170000))
       )

def shapeNorm(o: Nat) -> Real:
    return (real(310545112774349626623736…(157 characters)) if o == 0 else real(386935165805616) if o == 1 else real(25143939648535570383654938948293532153772) if o == 2 else real(11595721049698386705470648853362180287825476869966793148002000) if o == 3 else real(310545112774349626623736…(157 characters))) / 360360

# ==== The upper bound: a periodic matrix product state, with one finite element for each electron. ====
# Five polynomials live on an element. The first and last are halves of orbitals that neighbours share.
@table(5, 8)
def poly(o: Nat, a: Nat) -> Real:
    return shape(o, a) / sqrt(shapeNorm(o))

# anti(n, x) is an n-fold antiderivative of the repulsion, at x = (d - 1) sp.
@table(32, 4)
def anti(n: Nat, d: Nat) -> Real:
    x = sp * (real(d) - 1)
    return pot(x) if n == 0 else log(x + sqrt(x ** 2 + wd ** 2)) if n == 1 else ((2 * real(n) - 3) * x * anti(n - 1, d) - (x ** 2 + wd ** 2) * anti(n - 2, d)) / (real(n) - 1) ** 2

def mom1(a: Nat, n: Nat, d: Nat) -> Real:
    return ((anti(n + 1, d + 1) if a == 0 else a * mom1(a - 1, n + 1, d)) - anti(n + 1, d)) / sp

def mom2(b: Nat, a: Nat, n: Nat, d: Nat) -> Real:
    return (mom1(a, n + 1, d + 1) - (mom1(a, n + 1, d) if b == 0 else b * mom2(b - 1, a, n + 1, d))) / sp

@table(2, 15, 15)
def mom(d: Nat, a: Nat, b: Nat) -> Real:
    return mom2(b, a, 0, d)

# The repulsion between products p and q of polynomials, on elements d apart.
@table(2, 25, 25)
def near(d: Nat, p: Nat, q: Nat) -> Real:
    return sum(poly(p // 5, a) * poly(p % 5, b) * sum(poly(q // 5, c) * poly(q % 5, e) * mom(d, a + b, c + e) for c in range(8) for e in range(8)) for a in range(8) for b in range(8))

# Further apart, the repulsion is at most the tail plus exponentials.
def farn() -> Nat: ...
def fara(i: Nat) -> Real: ...
def farw(i: Nat) -> Real: ...

def excess(x: Real) -> Real:
    return sum(farw(i) * cas(fara(i), 0, x) for i in range(farn())) - (pot(x) - tail(tailc(), x))

@table(gridn() + 1)
def excessAt(k: Nat) -> Real:
    return excess(grid(k))

def excessBend(x: Real) -> Real:
    return sum(abs(farw(i)) * ((fara(i) + abs(0)) ** 2 * (exp(-fara(i) * x) * 2)) for i in range(farn())) + bend(tailc(), x)

assert all(0 < fara(i) and fara(i) * sp <= 16 for i in range(farn()))
assert all(grid(k + 1) < sp or excessBend(grid(k)) * (grid(k + 1) - grid(k)) ** 2 / 8 <= min(excessAt(k), excessAt(k + 1)) for k in range(gridn()))
assert farError(grid(gridn()), sum(abs(farw(i)) * (7257600 / fara(i) ** 10) for i in range(farn()))) <= tailc() / tailb()

# The integral of a product of polynomials times the Taylor polynomial of exp(c x).
def taylor(c: Real, p: Nat) -> Real:
    return sum(poly(p // 5, a) * poly(p % 5, b) * sum(c ** k / factorial(k) / (real(a + b + k) + 1) for k in range(100)) for a in range(8) for b in range(8))

# Channel 0 is the overlap. Channels 1 to 25 carry an element's density to the next, and the others decay slowly.
nk = 26 + farn()

@table(farn(), 25)
def farOut(i: Nat, p: Nat) -> Real:
    return exp(-fara(i) * sp) * taylor(fara(i) * sp, p)

@table(farn(), 25)
def farIn(i: Nat, p: Nat) -> Real:
    return (farw(i) + abs(farw(i)) / 100000000000000) * taylor(-fara(i) * sp, p)

def kin(p: Nat) -> Real:
    return sum(poly(p // 5, a) * poly(p % 5, b) * (real(a) * b / (real(a - 1 + (b - 1)) + 1)) for a in range(8) for b in range(8)) / sp ** 2 / 2

@table(nk)
def decay(k: Nat) -> Real:
    return 1 if k == 0 else 0 if k < 26 else exp(-fara(k - 26) * sp)

@table(nk, 25)
def emit(k: Nat, p: Nat) -> Real:
    return (1 if k == p + 1 else 0) if k < 26 else farOut(k - 26, p)

@table(nk, 25)
def absorb(k: Nat, q: Nat) -> Real:
    return kin(q) if k == 0 else near(1, k - 1, q) - sum(farOut(i, k - 1) * farIn(i, q) for i in range(farn())) if k < 26 else farIn(k - 26, q)

# Slot 2 i destroys mode i, and slot 2 i + 1 creates it. An element has 20 slots, and the next starts at 16.
def kd(i: Nat, j: Nat) -> Real:
    return real(1) if i == j else 0

def eta(i: Nat, j: Nat) -> Real:
    return -1 if i % 2 == j % 2 else 1

def slot(o: Nat, z: Nat) -> Nat:
    return 2 - 2 * z if o == 0 else 4 * o + 2 * z

@table(2, 25, 36, 36)
def link(d: Nat, p: Nat, t: Nat, u: Nat) -> Real:
    return sum(kd(16 * d + (slot(p // 5, z) + 1), t) * kd(16 * d + slot(p % 5, z), u) for z in range(2))

@table(nk, 36, 36)
def emit2(k: Nat, t: Nat, u: Nat) -> Real:
    return sum(emit(k, p) * link(0, p, t, u) for p in range(25))

@table(nk, 36, 36)
def ham2(k: Nat, t: Nat, u: Nat) -> Real:
    return sum(absorb(k, p) * (link(0, p, t, u) + decay(k) * link(1, p, t, u)) for p in range(25))

@table(2, 25, 36, 36)
def field(d: Nat, p: Nat, t: Nat, u: Nat) -> Real:
    return sum(near(0, p, q) / 2 * link(d, q, t, u) for q in range(25)) + d * sum(absorb(k, p) * emit2(k, t, u) for k in range(nk))

@table(36, 36, 36, 36)
def ham4(t: Nat, u: Nat, v: Nat, w: Nat) -> Real:
    return sum(link(d, p, t, u) * field(d, p, v, w) for d in range(2) for p in range(25))

def ham3(s: Nat, a: Nat, b: Nat, c: Nat) -> Real:
    return ham4(s, a, b, c) + eta(s, a) * (ham4(a, s, b, c) + eta(s, b) * (ham4(a, b, s, c) + eta(s, c) * ham4(a, b, c, s)))

def hamPair(t: Nat, s: Nat, a: Nat, b: Nat) -> Real:
    return ham3(t, s, a, b) + eta(s, a) * (ham3(t, a, s, b) + eta(s, b) * ham3(t, a, b, s))

# The operators that cross a bond: the energy (0), its derivatives (1-36), one slot (37-56), two (57-456), and the channels.
nc = 457 + nk

def live(j: Nat, a: Nat) -> Nat:
    return 1 if a < 1 or 5 <= a and a < 37 + (2 * j + 4) or 57 <= a and (a - 57) // 20 < (a - 57) % 20 and (a - 57) % 20 < 2 * j + 4 or 457 <= a else 0

def dropR(s: Nat, b: Nat, t: Nat) -> Real:
    return kd(s, t) if b < 1 else 0

def dropS(s: Nat, b: Nat, t: Nat) -> Real:
    return (kd((b - 57) % 20, t) * kd(s, (b - 57) // 20) + kd((b - 57) // 20, t) * (eta(s, (b - 57) // 20) * kd(s, (b - 57) % 20))
        if 57 <= b and b < 457 and (b - 57) // 20 < (b - 57) % 20 else 0)

def dropP(s: Nat, b: Nat, u: Nat, v: Nat) -> Real:
    return hamPair(b - 1, s, u, v) + eta(v, u) * hamPair(b - 1, s, v, u) if 5 <= b and b < 37 and u < v else 0

def dropF(s: Nat, b: Nat, k: Nat) -> Real:
    return ham2(k, b - 1, s) + eta(b - 1, s) * ham2(k, s, b - 1) if 5 <= b and b < 37 else kd(0, k) * kd(37 + s, b)

# The derivative of operator b in slot s, as a combination of the operators a.
@table(20, nc, nc)
def drop(s: Nat, b: Nat, a: Nat) -> Real:
    return 0 if a < 1 else dropR(s, b, a - 1) if a < 37 else dropS(s, b, a - 37) if a < 57 else dropP(s, b, (a - 57) // 20, (a - 57) % 20) if a < 457 else dropF(s, b, a - 457)

def sign(b: Nat) -> Real:
    return -1 if 1 <= b and b < 57 else 1

@table(8, 2, 2, nc, nc)
def mpo(j: Nat, x: Nat, y: Nat, b: Nat, a: Nat) -> Real:
    return ((kd(b, a) if y == 0 else drop(2 * j + 4, b, a)) if x == 0 else drop(2 * j + 5, b, a) if y == 0
        else kd(b, a) * sign(b) + sum(drop(2 * j + 4, b, c) * drop(2 * j + 5, c, a) for c in range(nc)))

def rate() -> Real: ...

def passR(b: Nat, t: Nat) -> Real:
    return kd(16 + (b - 1), t) if 5 <= b and b < 21 else 0

def passS(b: Nat, t: Nat) -> Real:
    return kd(16 + (b - 37), t) if 37 <= b and b < 41 else 0

def passP(b: Nat, u: Nat, v: Nat) -> Real:
    return 0 if b < 57 else kd(16 + (b - 57) // 20, u) * kd(16 + (b - 57) % 20, v) if b < 457 else emit2(b - 457, u, v) + eta(v, u) * emit2(b - 457, v, u) if u < v else 0

def passF(b: Nat, k: Nat) -> Real:
    return kd(0, k) * -rate() if b < 1 else 0 if b < 457 else kd(b - 457, k) * decay(k)

# The next element's operators, in terms of this one's.
@table(nc, nc)
def handOn(b: Nat, a: Nat) -> Real:
    return kd(0, b) if a < 1 else passR(b, a - 1) if a < 37 else passS(b, a - 37) if a < 57 else passP(b, (a - 57) // 20, (a - 57) % 20) if a < 457 else passF(b, a - 457)

# ---- The state. Each bond has sectors of fixed charge. After 2 lead() elements, the last 8 tensors repeat. ----
def lead() -> Nat: ...
def sectors() -> Nat: ...
def widest() -> Nat: ...
def rows() -> Nat: ...
def stray() -> Nat: ...
def home() -> Nat: ...
def dim(j: Nat, s: Nat) -> Nat: ...
def first(j: Nat, s: Nat) -> Nat: ...
def sector(j: Nat, r: Nat) -> Nat: ...
def prev(j: Nat, y: Nat, s: Nat) -> Nat: ...
def count(j: Nat, z: Nat, s: Nat) -> Nat: ...
def tensor(j: Nat, r: Nat, y: Nat, i: Nat) -> Real: ...

nb = 16 * lead()
assert all(sector(j, first(j, s) + i) == s for j in range(nb + 9) for s in range(sectors()) for i in range(dim(j, s)))
assert all(prev(j, y, s) < sectors() and (dim(j + 1, s) == 0 or dim(j, prev(j, y, s)) == 0
           or all(count(j + 1, z, s) == count(j, z, prev(j, y, s)) + (y if (j + j // 8) % 2 == z else 0) for z in range(2)))
           for j in range(nb + 8) for y in range(2) for s in range(sectors()))
assert all(dim(j, s) == 0 or count(j, 0, s) + count(j, 1, s) <= j // 8 + stray() and j // 8 + 3 <= count(j, 0, s) + count(j, 1, s) + stray()
           for j in range(nb + 8) for s in range(sectors()))
assert all(dim(0, s) <= 1 and count(0, 0, s) == 0 and count(0, 1, s) == 0 and dim(nb + 8, s) == dim(nb, s)
           and count(nb + 8, 0, s) == count(nb, 1, s) + 1 and count(nb + 8, 1, s) == count(nb, 0, s) for s in range(sectors()))
assert home() < sectors() and 0 < dim(nb, home()) and count(nb, 0, home()) == lead() and count(nb, 1, home()) == lead()

@table(nb + 8, widest(), rows())
def tensorLdl(j: Nat, b: Nat, r: Nat) -> Real:
    return (sum(tensor(j, r, y, i) * tensor(j, first(j + 1, sector(j + 1, r)) + b, y, i) for y in range(2) for i in range(dim(j, prev(j, y, sector(j + 1, r)))))
        - sum(tensorLdl(j, k, r) * tensorLdl(j, k, first(j + 1, sector(j + 1, r)) + b) / tensorLdl(j, k, first(j + 1, sector(j + 1, r)) + k) for k in range(b))
        if first(j + 1, sector(j + 1, r)) + b <= r and r < first(j + 1, sector(j + 1, r)) + dim(j + 1, sector(j + 1, r)) else 1)

assert all(0 < tensorLdl(j, i, first(j + 1, s) + i) for j in range(nb + 8) for s in range(sectors()) for i in range(dim(j + 1, s)))

# The tensors, made exactly isometric.
@table(nb + 8, rows(), 2, widest())
def iso(j: Nat, r: Nat, y: Nat, i: Nat) -> Real:
    return ((tensor(j, r, y, i) - sum(tensorLdl(j, k, r) / sqrt(tensorLdl(j, k, first(j + 1, sector(j + 1, r)) + k)) * iso(j, first(j + 1, sector(j + 1, r)) + k, y, i)
        for k in range(r - first(j + 1, sector(j + 1, r))))) / sqrt(tensorLdl(j, r - first(j + 1, sector(j + 1, r)), r)))

# ---- Each operator's matrix on a bond. It maps sector s to sector bra(j, a, s). ----
def alive(j: Nat) -> Nat: ...
def chan(j: Nat, c: Nat) -> Nat: ...
def place(j: Nat, a: Nat) -> Nat: ...
def bra(j: Nat, a: Nat, s: Nat) -> Nat: ...
def edges(j: Nat, x: Nat, y: Nat, b: Nat) -> Nat: ...
def edge(j: Nat, x: Nat, y: Nat, b: Nat, k: Nat) -> Nat: ...
def startCount() -> Nat: ...
def startData(k: Nat, r: Nat, i: Nat) -> Real: ...
def startMix(c: Nat, k: Nat) -> Real: ...
def startUnit(c: Nat) -> Real: ...
def gain(j: Nat, a: Nat) -> Real: ...
def drift(a: Nat) -> Real: ...

assert all(0 <= gain(j, a) and (live(j, a) == 0 or chan(j, place(j, a)) == a) and all(bra(j, a, s) < sectors() for s in range(sectors())) for j in range(9) for a in range(nc))
assert all(live(j + 1, b) == 0
           or all(live(j, a) == 0 or sum(1 if edge(j, x, y, b, k) == a else 0 for k in range(edges(j, x, y, b))) == 1 or mpo(j, x, y, b, a) == 0 for a in range(nc))
           and all(edge(j, x, y, b, k) < nc and live(j, edge(j, x, y, b, k)) != 0 and all(bra(j, edge(j, x, y, b, k), prev(nb + j, y, s)) == prev(nb + j, x, bra(j + 1, b, s)) for s in range(sectors()))
                   for k in range(edges(j, x, y, b)))
           for j in range(8) for x in range(2) for y in range(2) for b in range(nc))

@table(alive(0), rows(), widest())
def env0(c: Nat, r: Nat, i: Nat) -> Real:
    return sum(startMix(c, k) * startData(k, r, i) for k in range(startCount())) + (startUnit(c) if first(nb, sector(nb, r)) + i == r else 0)

@table(alive(0), 2, rows(), widest())
def half0(c: Nat, y: Nat, r: Nat, i: Nat) -> Real:
    s = prev(nb + 0, y, sector(nb + 0 + 1, r))
    o = first(nb + 0, s)
    return sum(env0(c, o + k, i) * iso(nb + 0, r, y, k) for k in range(dim(nb + 0, s))) if i < dim(nb + 0, bra(0, chan(0, c), s)) else 0

@table(alive(1), 2, rows(), widest())
def mixed0(c: Nat, x: Nat, r: Nat, i: Nat) -> Real:
    b = chan(1, c)
    return (sum(mpo(0, x, y, b, edge(0, x, y, b, k)) * half0(place(0, edge(0, x, y, b, k)), y, r, i) for y in range(2) for k in range(edges(0, x, y, b)))
        if i < dim(nb + 0, prev(nb + 0, x, bra(1, b, sector(nb + 0 + 1, r)))) else 0)

@table(alive(1), rows(), widest())
def env1(c: Nat, r: Nat, i: Nat) -> Real:
    s = bra(1, chan(1, c), sector(nb + 0 + 1, r))
    o = first(nb + 0 + 1, s)
    return sum(iso(nb + 0, o + i, x, k) * mixed0(c, x, r, k) for x in range(2) for k in range(dim(nb + 0, prev(nb + 0, x, s)))) if i < dim(nb + 0 + 1, s) else 0

# Left out here: 126 repetitive lines, which define half1, mixed1, env2, half2, mixed2, env3, half3, mixed3, env4, half4, mixed4, env5 and more.

# After one element the matrices return to their start, but for a drift, whose effect on the energy gain bounds.
assert all(live(0, b) == 0 or all(all(bra(8, a, s) == bra(0, b, s) or handOn(b, a) == 0 for a in range(nc))
           and sum(abs(sum(handOn(b, a) * (0 if live(8, a) == 0 else env8(place(8, a), first(nb + 8, s) + k, i)) for a in range(nc)) - env0(place(0, b), first(nb, s) + k, i))
                   for i in range(dim(nb, bra(0, b, s))) for k in range(dim(nb, s))) <= drift(b) for s in range(sectors())) for b in range(nc))
assert all(bra(0, 0, s) == s and bra(0, 457, s) == s and all(env0(place(0, 457), first(nb, s) + k, i) == kd(i, k) for i in range(dim(nb, s)) for k in range(dim(nb, s))) for s in range(sectors()))
assert all(sum(gain(j + 1, b) * (max(abs(mpo(j, 0, 0, b, a)), abs(mpo(j, 1, 1, b, a))) + abs(mpo(j, 0, 1, b, a)) + abs(mpo(j, 1, 0, b, a))) for b in range(nc)) <= gain(j, a)
           for j in range(8) for a in range(nc))
assert 1 <= gain(0, 0) and all(0 <= drift(a) and sum(gain(0, b) * (0 if b == 457 else abs(handOn(b, a))) for b in range(nc)) <= gain(8, a) for a in range(nc))
assert show(rate() + show(sum(gain(0, b) * drift(b) for b in range(nc))) + (2 * real(stray()) * tail(tailc(), 0) + (363 / 140 + tailc() - log(2 * tailb() / wd)) / sp)) < upperBound
```

The certificate's arrays, by value or by size: tailb = 33554432.0; tailc = 4.76837158203125e-07; gridn = 176990; gridg = 0.0001220703125; size = [120, 46]; window = 20; core = 18; pa: 122; flip: 122; turn: 18 × 21; al: 2 × 121; be: 2 × 121; mate: 2 × 121; guess: 2 × 121 × 121; rank = [467, 420, 440, 400, 122, 120, 360, 360]; store1: 46; store2: 122 × 122; store3: 46 × 21 × 21; store4: 21 × 21 × 21 × 21; storeF: 46 × 46; skew: 46 × 21 × 21; chem = 0.36792498149086805; stiff = 0.499999495197477; tiny = 3.953032811699617e-09; slack = 3.4382731492724435e-07; slackF = 1.376437873552166e-11; slown = 23; slowa: 23; sloww: 23; chargeF: 467 × 21 × 21; chargeH: 467 × 46; chargeC: 467; spinF: 420 × 21 × 21; pairF: 440 × 21 × 21; holeF: 400 × 21 × 21; oneF: 122 × 122; oneH: 120 × 122; cubeL: 360 × 122; cubeM: 360 × 122; cubeD: 2 × 360 × 18 × 18 × 18; farn = 41; fara: 41; farw: 41; rate = 7.472022253109411; lead = 3; sectors = 289; widest = 58; rows = 400; stray = 6; home = 144; dim: 57 × 289; first: 57 × 289; sector: 57 × 400; prev: 56 × 2 × 289; count: 57 × 2 × 289; tensor: 56 × 400 × 2 × 58; alive = [110, 121, 136, 155, 178, 205, 236, 271, 310]; chan: 9 × 524; place: 9 × 524; bra: 9 × 524 × 289; edges: 8 × 2 × 2 × 524; edge: 8 × 2 × 2 × 524 × 310; startCount = 70; startData: 70 × 400 × 58; startMix: 110 × 70; startUnit: 110; gain: 9 × 524; drift: 524.

The calls to `show` printed:

```text
[1.763571184694178808513832e-10 +/- 2.73e-14]
[1.116028449881578039886139e-7 +/- 3.59e-32]
[7.415416913414854743961091e-15 +/- 1.24e-38]
[1.860460401034730267694097e-12 +/- 1.20e-36]
[7.853331408924202681963296e-6 +/- 1.40e-31]
[-0.2435342184576916274730320 +/- 1.12e-28]
[1.312424815881181302480240e-7 +/- 3.90e-32]
[-0.2424592920571264497025979 +/- 1.18e-26]
```

## Proof

Comments that start with `-->` or `/->` are Lean's own output: what is new in the first goal and its hypotheses before the next tactic, apart from very long entries. In them, … is a subterm that hasn't changed since that goal or hypothesis was last shown.

```lean
/-- The assertions of numerics.py that the lower bound uses. -/
structure LowerFacts : Prop where
  h0 : (((0 : ℝ) < Numerics.«sp») ∧ (((0 : ℝ) < Numerics.«wd») ∧ (((0 : ℝ) < (Numerics.«tailb»)) ∧ (((0 : ℝ) < (Numerics.«tailc»)) ∧ ((Numerics.«tailc») < (1 : ℝ))))))
  h1 : (∀ «s» : ℕ, «s» < (2 : ℕ) … (the rest restates the numerics in Lean)

/-! ## Fock space: antisymmetric functions, and the canonical anticommutation relations -/
noncomputable section
namespace W
open Finset Filter Topology

instance : MeasureSpace (Fin 2) := ⟨Measure.count⟩
instance : IsFiniteMeasure (volume : Measure (Fin 2)) := inferInstanceAs (IsFiniteMeasure Measure.count)
abbrev X := ℝ × Fin 2
abbrev Raw := (n : ℕ) → (Fin n → X) → ℝ

def wt (x : ℝ) : ℝ := (1 + x ^ 2)⁻¹
lemma wt_pos (x) : 0 < wt x := by unfold wt; positivity
lemma wt_le (x) : wt x ≤ 1 := inv_le_one_of_one_le₀ (by nlinarith [sq_nonneg x])
lemma wt_int : Integrable wt := integrable_inv_one_add_sq
def wts {n} (z : Fin n → X) : ℝ := ∏ i, wt (z i).1
lemma wts_pos {n} (z : Fin n → X) : 0 < wts z := prod_pos fun _ _ => wt_pos _
lemma wts_le {n} (z : Fin n → X) : wts z ≤ 1 := prod_le_one (fun _ _ => (wt_pos _).le) fun _ _ => wt_le _
lemma wts_cons {n} (p : X) (z : Fin n → X) : wts (Fin.cons p z : Fin (n+1) → X) = wt p.1 * wts z := by
  simp [wts, Fin.prod_univ_succ]
lemma wts_int (n) : Integrable (@wts n) :=
  Integrable.fintype_prod (f := fun _ (p : X) => wt p.1) fun _ => wt_int.comp_fst _

lemma abs_mul_le {a b A B : ℝ} (h : |a| ≤ A) (k : |b| ≤ B) : |a * b| ≤ A * B := by
  rw [abs_mul]; exact mul_le_mul h k (abs_nonneg _) ((abs_nonneg _).trans h)
lemma abs_sum_le {ι} {s : Finset ι} {f g : ι → ℝ} (h : ∀ i ∈ s, |f i| ≤ g i) : |∑ i ∈ s, f i| ≤ ∑ i ∈ s, g i :=
  (abs_sum_le_sum_abs _ _).trans (sum_le_sum h)
lemma int_of_le {α} [MeasurableSpace α] {μ : Measure α} {f g : α → ℝ} (hg : Integrable g μ) (hf : Measurable f)
    (h : ∀ x, |f x| ≤ g x) : Integrable f μ := hg.mono' hf.aestronglyMeasurable (.of_forall h)
lemma abs_int_le {α} [MeasurableSpace α] {μ : Measure α} {f g : α → ℝ} (hg : Integrable g μ)
    (h : ∀ x, |f x| ≤ g x) : |∫ x, f x ∂μ| ≤ ∫ x, g x ∂μ := norm_integral_le_of_norm_le (f := f) hg (.of_forall h)

def Good (f : ℝ → ℝ) : Prop := Measurable f ∧ ∃ C, ∀ x, |f x| ≤ C * wt x
lemma Good.bdd {f} (h : Good f) : ∃ C, ∀ x, |f x| ≤ C := by
  obtain ⟨C, h⟩ := h.2
  --> C : ℝ;  h : ∀ (x : ℝ), |f x| ≤ C * wt x
  exact ⟨|C| * 1, fun x => (h x).trans (mul_le_mul (le_abs_self _) (wt_le x) (wt_pos x).le (abs_nonneg _))⟩
lemma Good.int {f} (h : Good f) : Integrable f := h.2.elim fun C k => int_of_le (wt_int.const_mul C) h.1 k
lemma Good.mul_bdd {f g : ℝ → ℝ} {D} (h : Good f) (hg : Measurable g) (k : ∀ x, |g x| ≤ D) : Good fun x => f x * g x :=
  ⟨h.1.mul hg, h.2.elim fun C h => ⟨C * D, fun x => (abs_mul_le (h x) (k x)).trans_eq (by ring)⟩⟩
lemma Good.mul {f g} (h : Good f) (k : Good g) : Good fun x => f x * g x := k.bdd.elim fun _ l => h.mul_bdd k.1 l
lemma Good.smul {f} (h : Good f) (c : ℝ) : Good fun x => c * f x := by
  simpa only [mul_comm] using h.mul_bdd (g := fun _ => c) measurable_const fun _ => le_rfl
lemma Good.zero : Good fun _ => 0 := ⟨measurable_const, 0, by simp⟩
lemma Good.add {f g} (h : Good f) (k : Good g) : Good fun x => f x + g x := by
  obtain ⟨h1, C, h⟩ := h; obtain ⟨k1, D, k⟩ := k
  --> h1 : Measurable f;  C : ℝ;  h : ∀ (x : ℝ), |f x| ≤ C * wt x;  k1 : Measurable g;  D : ℝ
  --> k : ∀ (x : ℝ), |g x| ≤ D * wt x
  exact ⟨h1.add k1, C + D, fun x => by linarith [abs_add_le (f x) (g x), h x, k x]⟩
lemma Good.sum {ι} (s : Finset ι) {f : ι → ℝ → ℝ} (h : ∀ i ∈ s, Good (f i)) : Good fun x => ∑ i ∈ s, f i x := by
  rw [← Finset.sum_fn]; exact Finset.sum_induction _ Good (fun _ _ => Good.add) Good.zero h
lemma Good.shift {f} (h : Good f) (y : ℝ) : Good fun x => f (x - y) := by
  obtain ⟨h1, C, h⟩ := h
  --> h1 : Measurable f;  C : ℝ;  h : ∀ (x : ℝ), |f x| ≤ C * wt x
  refine ⟨by fun_prop, |C| * (2 * (1 + y ^ 2)), fun x => (h _).trans ?_⟩
  --> x : ℝ  ⊢ C * wt (x - y) ≤ |C| * (2 * (1 + y ^ 2)) * wt x
  rw [mul_assoc]; refine mul_le_mul (le_abs_self _) ?_ (wt_pos _).le (abs_nonneg _)
  --> ⊢ wt (x - y) ≤ 2 * (1 + y ^ 2) * wt x
  unfold wt; rw [← div_eq_mul_inv, inv_eq_one_div, div_le_div_iff₀ (by positivity) (by positivity)]
  --> ⊢ 1 * (1 + x ^ 2) ≤ 2 * (1 + y ^ 2) * (1 + (x - y) ^ 2)
  nlinarith [sq_nonneg (x - 2 * y), sq_nonneg (y * (x - y))]

def Anti {n} (f : (Fin n → X) → ℝ) : Prop := ∀ i j, i ≠ j → ∀ z, f (z ∘ Equiv.swap i j) = -f z
def Dom (N : ℕ) (C : ℝ) (F : Raw) : Prop := ∀ n z, |F n z| ≤ C * wts z ∧ (N ≤ n → F n z = 0)
lemma Dom.nonneg {N C F} (h : Dom N C F) : 0 ≤ C :=
  nonneg_of_mul_nonneg_left ((abs_nonneg _).trans (h 0 0).1) (wts_pos _)
lemma Dom.le {N C F} (h : Dom N C F) (n z) : |F n z| ≤ C := (h n z).1.trans (mul_le_of_le_one_right h.nonneg (wts_le _))
lemma Dom.add {N C F M D G} (h : Dom N C F) (k : Dom M D G) : Dom (N + M) (C + D) (F + G) := fun n z =>
  ⟨by change |F n z + G n z| ≤ _; /-> ⊢ |F n z + G n z| ≤ (C + D) * wts z -/ linarith [abs_add_le (F n z) (G n z), (h n z).1, (k n z).1],
   fun l => by simp [(h n z).2 (by omega), (k n z).2 (by omega)]⟩
lemma Dom.smul {N C F} (h : Dom N C F) (c : ℝ) : Dom N (|c| * C) (c • F) := fun n z =>
  ⟨(abs_mul_le le_rfl (h n z).1).trans_eq (by ring), fun l => by simp [(h n z).2 l]⟩

def FockS : Submodule ℝ Raw where
  carrier := {F | (∀ n, Measurable (F n)) ∧ (∀ n, Anti (F n)) ∧ ∃ N C, Dom N C F}
  zero_mem' := ⟨fun _ => measurable_const, by simp [Anti], 0, 0, by simp [Dom]⟩
  add_mem' := fun ⟨a, b, _, _, c⟩ ⟨d, e, _, _, f⟩ =>
    ⟨fun n => (a n).add (d n), fun n i j h z => by simp only [Pi.add_apply, b n i j h, e n i j h]; ring, _, _, c.add f⟩
  smul_mem' := fun r _ ⟨a, b, _, _, c⟩ =>
    ⟨fun n => (a n).const_smul r, fun n i j h z => by simp [b n i j h], _, _, c.smul r⟩
def V : Type := FockS
instance : AddCommGroup V := inferInstanceAs (AddCommGroup FockS)
instance : Module ℝ V := inferInstanceAs (Module ℝ FockS)
def V.f (F : V) : Raw := Subtype.val F
lemma V.meas (F : V) (n) : Measurable (F.f n) := (Subtype.prop F).1 n
lemma V.anti (F : V) (n) : Anti (F.f n) := (Subtype.prop F).2.1 n
lemma V.dom (F : V) : ∃ N C, Dom N C F.f := (Subtype.prop F).2.2
@[ext] lemma V.ext {F G : V} (h : ∀ n z, F.f n z = G.f n z) : F = G := Subtype.ext (funext fun n => funext (h n))
@[simp] lemma V.add_f (F G : V) (n z) : (F + G).f n z = F.f n z + G.f n z := rfl
@[simp] lemma V.sub_f (F G : V) (n z) : (F - G).f n z = F.f n z - G.f n z := rfl
@[simp] lemma V.neg_f (F : V) (n z) : (-F).f n z = -F.f n z := rfl
@[simp] lemma V.zero_f (n z) : (0 : V).f n z = 0 := rfl
@[simp] lemma V.smul_f (c : ℝ) (F : V) (n z) : (c • F).f n z = c * F.f n z := rfl
@[simp] lemma V.sum_f {ι} (s : Finset ι) (F : ι → V) (n z) : (∑ i ∈ s, F i).f n z = ∑ i ∈ s, (F i).f n z := by
  induction s using Finset.cons_induction <;> simp [*]

@[fun_prop] lemma meas_cons {α} [MeasurableSpace α] {n} {f : α → X} {g : α → Fin n → X} (hf : Measurable f) (hg : Measurable g) :
    Measurable fun a => (Fin.cons (f a) (g a) : Fin (n+1) → X) :=
  measurable_pi_iff.2 (Fin.cases hf fun i => measurable_pi_iff.1 hg i)
lemma cons_swap {n} (p : X) (z : Fin n → X) (i j) :
    (Fin.cons p (z ∘ Equiv.swap i j) : Fin (n+1) → X) = Fin.cons p z ∘ Equiv.swap i.succ j.succ := by
  funext k; refine Fin.cases ?_ (fun k => ?_) k
  --> k : Fin (n + 1)
  --> ⊢ Fin.cons p (z ∘ ⇑(Equiv.swap i j)) 0 = (Fin.cons p z ∘ ⇑(Equiv.swap i.succ j.succ)) 0
  · simp [Equiv.swap_apply_of_ne_of_ne (Fin.succ_ne_zero i).symm (Fin.succ_ne_zero j).symm]
  --> k✝ : Fin (n + 1);  k : Fin n
  --> ⊢ Fin.cons p (z ∘ ⇑(Equiv.swap i j)) k.succ = (Fin.cons p z ∘ ⇑(Equiv.swap i.succ j.succ)) k.succ
  · simp [(Fin.succ_injective n).swap_apply]
lemma cons_cons {n} (p q : X) (z : Fin n → X) :
    (Fin.cons p (Fin.cons q z) : Fin (n+2) → X) ∘ Equiv.swap 0 1 = Fin.cons q (Fin.cons p z) := by
  funext k; refine Fin.cases (by simp) (Fin.cases (by simp) fun k => ?_) k
  --> k✝ : Fin (n + 1 + 1);  k : Fin n
  --> ⊢ (Fin.cons p (Fin.cons q z) ∘ ⇑(Equiv.swap 0 1)) k.succ.succ = Fin.cons q (Fin.cons p z) k.succ.succ
  simp [Equiv.swap_apply_of_ne_of_ne (Fin.succ_ne_zero k.succ) (Fin.succ_succ_ne_one k)]
lemma V.cons_swap (F : V) {n} (p : X) (z : Fin n → X) {i j} (h : i ≠ j) :
    F.f (n+1) (Fin.cons p (z ∘ Equiv.swap i j)) = -F.f (n+1) (Fin.cons p z) := by
  rw [W.cons_swap]; /-> ⊢ F.f (n + 1) (Fin.cons p z ∘ ⇑(Equiv.swap i.succ j.succ)) = -F.f (n + 1) (Fin.cons p z) -/ exact F.anti _ _ _ (by simpa) _
lemma V.cons_cons (F : V) {n} (p q : X) (z : Fin n → X) :
    F.f (n+2) (Fin.cons p (Fin.cons q z)) = -F.f (n+2) (Fin.cons q (Fin.cons p z)) := by
  rw [← W.cons_cons q p]; /-> ⊢ F.f (n + 2) (Fin.cons q (Fin.cons p z) ∘ ⇑(Equiv.swap 0 1)) = -F.f (n + 2) (Fin.cons q (Fin.cons p z)) -/ exact F.anti _ _ _ (by simp) _

lemma Dom.psi {N C F} (h : Dom N C F) (p : X) : Dom N C fun n z => F (n+1) (Fin.cons p z) := fun n z =>
  ⟨(h _ _).1.trans (by rw [wts_cons]; /-> ⊢ C * (wt p.1 * wts z) ≤ C * wts z -/ exact mul_le_mul_of_nonneg_left (mul_le_of_le_one_left (wts_pos _).le (wt_le _)) h.nonneg),
   fun l => (h _ _).2 (by omega)⟩
/-- The field operator. -/
def psi (x : ℝ) (σ : Fin 2) : V →ₗ[ℝ] V where
  toFun F := ⟨fun n z => F.f (n+1) (Fin.cons (x, σ) z), fun _ => (F.meas _).comp (by fun_prop),
    fun _ _ _ h z => F.cons_swap _ z h, let ⟨_, _, h⟩ := F.dom; ⟨_, _, h.psi _⟩⟩
  map_add' _ _ := rfl
  map_smul' _ _ := rfl
lemma psi_f (x σ F n z) : (psi x σ F).f n z = F.f (n+1) (Fin.cons (x, σ) z) := rfl
lemma psi_psi (x σ y τ F) : psi x σ (psi y τ F) = -psi y τ (psi x σ F) := V.ext fun _ _ => F.cons_cons _ _ _
lemma V.good (F : V) (σ n z) : Good fun x => F.f (n+1) (Fin.cons (x, σ) z) := by
  obtain ⟨N, C, h⟩ := F.dom
  --> N : ℕ;  C : ℝ;  h : Dom N C F.f
  exact ⟨(F.meas _).comp (by fun_prop), C * wts z, fun x => (h _ _).1.trans_eq (by rw [wts_cons]; /-> x : ℝ  ⊢ C * (wt (x, σ).1 * wts z) = C * wts z * wt x -/ ring)⟩

lemma Dom.ann {N C F D} {f : ℝ → ℝ} (h : Dom N C F) (hf : ∀ x, |f x| ≤ D) (σ) :
    Dom N (D * C * ∫ x, wt x) fun n z => ∫ x, f x * F (n+1) (Fin.cons (x, σ) z) := fun n z =>
  ⟨(abs_int_le (wt_int.const_mul (D * C * wts z)) fun x => (abs_mul_le (hf x) (h _ _).1).trans_eq (by rw [wts_cons]; ring)).trans_eq
    (by rw [integral_const_mul]; ring), fun l => by simp [(h (n+1) _).2 (by omega)]⟩
def ann0 {f} (hf : Good f) (σ : Fin 2) : V →ₗ[ℝ] V where
  toFun F := ⟨fun n z => ∫ x, f x * F.f (n+1) (Fin.cons (x, σ) z),
    fun n => by
      --> ⊢ Measurable ((fun n z => ∫ (x : ℝ), f x * F.f (n + 1) (Fin.cons (x, σ) z)) n)
      have := hf.1; have := F.meas (n+1)
      --> this✝ : Measurable f;  this : Measurable (F.f (n + 1))
      exact (StronglyMeasurable.integral_prod_right' (f := fun p : (Fin n → X) × ℝ => f p.2 * F.f (n+1) (Fin.cons (p.2, σ) p.1))
        (Measurable.stronglyMeasurable (by fun_prop))).measurable,
    fun _ _ _ h z => by simp only [F.cons_swap _ z h, mul_neg, integral_neg],
    let ⟨_, _, h⟩ := F.dom; let ⟨_, k⟩ := hf.bdd; ⟨_, _, h.ann k σ⟩⟩
  map_add' F G := V.ext fun n z => (congrArg _ (funext fun _ => mul_add _ _ _)).trans
    (integral_add (hf.mul (F.good σ n z)).int (hf.mul (G.good σ n z)).int)
  map_smul' c F := V.ext fun n z => (congrArg _ (funext fun _ => mul_left_comm _ _ _)).trans (integral_const_mul c _)
open Classical in
/-- The operator that destroys an electron in the orbital `f`. -/
def ann (f : ℝ → ℝ) (σ : Fin 2) : V →ₗ[ℝ] V := if h : Good f then ann0 h σ else 0
lemma ann_f {f} (hf : Good f) (σ F n z) : (ann f σ F).f n z = ∫ x, f x * F.f (n+1) (Fin.cons (x, σ) z) := by
  rw [ann, dif_pos hf]; /-> ⊢ ((ann0 hf σ) F).f n z = ∫ (x : ℝ), f x * F.f (n + 1) (Fin.cons (x, σ) z) -/ rfl
lemma psi_ann (f x σ τ F) : psi x σ (ann f τ F) = -ann f τ (psi x σ F) := by
  by_cases hf : Good f
  --> hf : Good f
  · ext n z; /-> n : ℕ;  z : Fin n → X  ⊢ ((psi x σ) ((ann f τ) F)).f n z = (-(ann f τ) ((psi x σ) F)).f n z -/ simp only [psi_f, V.neg_f, ann_f hf, F.cons_cons _ (x, σ), mul_neg, integral_neg]
  --> hf : ¬Good f
  · simp [ann, hf]
lemma ann_ann (f g σ τ F) : ann g σ (ann f τ F) = -ann f τ (ann g σ F) := by
  by_cases hf : Good f; swap; /-> hf : ¬Good f -/ simp [ann, hf]
  --> hf : Good f
  by_cases hg : Good g; swap; /-> hg : ¬Good g -/ simp [ann, hg]
  --> hg : Good g
  obtain ⟨N, C, h⟩ := F.dom
  --> N : ℕ;  C : ℝ;  h : Dom N C F.f
  ext n z; simp only [V.neg_f, ann_f hf, ann_f hg, ← integral_const_mul, ← integral_neg]
  --> n : ℕ;  z : Fin n → X
  --> ⊢ ∫ (x : ℝ) (a : ℝ), g x * (f a * F.f (n + 1 + 1) (Fin.cons (a, τ) (Fin.cons (x, σ) z))) = ∫ (a : ℝ) (a_1 : ℝ), -(f a * (g a_1 * F.f (n + 1 + 1) (Fin.cons (a_1, σ) (Fin.cons (a, τ) z))))
  rw [integral_integral_swap]
  --> ⊢ ∫ (y : ℝ) (x : ℝ), g x * (f y * F.f (n + 1 + 1) (Fin.cons (y, τ) (Fin.cons (x, σ) z))) = …
  · congr 1; ext x; congr 1; ext y; rw [F.cons_cons]; /-> x y : ℝ  ⊢ g y * (f x * -F.f (n + 2) (Fin.cons (y, σ) (Fin.cons (x, τ) z))) = -(f x * (g y * F.f (n + 1 + 1) (Fin.cons (y, σ) (Fin.cons (x, τ) z)))) -/ ring
  --> ⊢ Integrable (Function.uncurry fun x a => …) (volume.prod volume)
  · simp only [← mul_assoc]
    --> ⊢ Integrable (Function.uncurry fun x a => g x * f a * …) (volume.prod volume)
    exact (hg.int.mul_prod hf.int).mul_bdd ((F.meas _).comp (by fun_prop)).aestronglyMeasurable (.of_forall fun _ => h.le _ _)

def creR (u : X → ℝ) (F : Raw) : Raw
  | 0, _ => 0
  | n+1, z => ∑ i : Fin (n+1), (-1) ^ (i : ℕ) * u (z i) * F n (z ∘ i.succAbove)
lemma creR_cons (u) (F : V) (n p z) : creR u F.f (n+1) (Fin.cons p z) = u p * F.f n z - creR u (psi p.1 p.2 F).f n z := by
  rw [creR, Fin.sum_univ_succ]
  --> ⊢ (-1) ^ ↑0 * u (Fin.cons p z 0) * F.f n (Fin.cons p z ∘ Fin.succAbove 0) + ∑ i, (-1) ^ ↑i.succ * u (Fin.cons p z i.succ) * F.f n (Fin.cons p z ∘ i.succ.succAbove) = …
  cases n with
  --> z : Fin 0 → X
  --> ⊢ (-1) ^ ↑0 * u (Fin.cons p z 0) * F.f 0 (Fin.cons p z ∘ Fin.succAbove 0) + ∑ i, … * F.f 0 (Fin.cons p z ∘ i.succ.succAbove) = u p * F.f 0 z - creR u ((psi p.1 p.2) F).f 0 z
  | zero => simp [creR, Function.comp_def]
  --> z : Fin (n + 1) → X
  --> ⊢ (-1) ^ ↑0 * u (Fin.cons p z 0) * F.f (n + 1) (Fin.cons p z ∘ Fin.succAbove 0) + ∑ i, … * F.f (n + 1) (Fin.cons p z ∘ i.succ.succAbove) = u p * F.f (n + 1) z - creR u ((psi p.1 p.2) F).f (n + 1) z
  | succ n => simp [creR, psi_f, pow_succ, sub_eq_add_neg]; /-> ⊢ ∑ x, (-1) ^ ↑x * u (z x) * F.f (n + 1) (Fin.cons p (x.removeNth z)) = ∑ x, (-1) ^ ↑x * u (z x) * F.f (n + 1) (Fin.cons p (z ∘ x.succAbove)) -/ rfl
lemma creR_anti (u n) : ∀ F : V, Anti (creR u F.f n) := by
  induction n with
  --> ⊢ ∀ (F : V), Anti (creR u F.f 0)
  | zero => exact fun F i => i.elim0
  | succ n ih =>
    --> ih : ∀ (F : V), Anti (creR u F.f n)  ⊢ ∀ (F : V), Anti (creR u F.f (n + 1))
    intro F
    --> F : V
    have h1 (i j : Fin n) (h : i ≠ j) (z) : creR u F.f (n+1) (z ∘ Equiv.swap i.succ j.succ) = -creR u F.f (n+1) z := by
      induction z using Fin.consCases with | _ p z
      --> p : X;  z : Fin n → X
      --> ⊢ creR u F.f (n + 1) (Fin.cons p z ∘ ⇑(Equiv.swap i.succ j.succ)) = -creR u F.f (n + 1) (Fin.cons p z)
      rw [← cons_swap, creR_cons, creR_cons, ih _ i j h, F.anti _ i j h]; /-> ⊢ u p * -F.f n z - -creR u ((psi p.1 p.2) F).f n z = -(u p * F.f n z - creR u ((psi p.1 p.2) F).f n z) -/ ring
    have h2 (j : Fin n) (z) : creR u F.f (n+1) (z ∘ Equiv.swap 0 j.succ) = -creR u F.f (n+1) z := by
      obtain _ | n := n; /-> ih : ∀ (F : V), Anti (creR u F.f 0);  h1 : ∀ (i j : Fin 0), i ≠ j → ∀ (z : Fin (0 + 1) → X), creR u F.f (0 + 1) (z ∘ ⇑(Equiv.swap i.succ j.succ)) = -creR u F.f (0 + 1) z;  j : Fin 0;  z : Fin (0 + 1) → X  ⊢ creR u F.f (0 + 1) (z ∘ ⇑(Equiv.swap 0 j.succ)) = -creR u F.f (0 + 1) z -/ exact j.elim0
      --> ih : ∀ (F : V), Anti (creR u F.f (n + 1))
      --> h1 : ∀ (i j : Fin (n + 1)), i ≠ j → ∀ (z : Fin (n + 1 + 1) → X), creR u F.f (n + 1 + 1) (z ∘ ⇑(Equiv.swap i.succ j.succ)) = -creR u F.f (n + 1 + 1) z
      --> j : Fin (n + 1);  z : Fin (n + 1 + 1) → X
      --> ⊢ creR u F.f (n + 1 + 1) (z ∘ ⇑(Equiv.swap 0 j.succ)) = -creR u F.f (n + 1 + 1) z
      have h0 (z) : creR u F.f (n+2) (z ∘ Equiv.swap 0 1) = -creR u F.f (n+2) z := by
        induction z using Fin.consCases with | _ p z
        --> p : X;  z : Fin (n + 1) → X
        --> ⊢ creR u F.f (n + 2) (Fin.cons p z ∘ ⇑(Equiv.swap 0 1)) = -creR u F.f (n + 2) (Fin.cons p z)
        induction z using Fin.consCases with | _ q z
        --> q : X;  z : Fin n → X
        --> ⊢ creR u F.f (n + 2) (Fin.cons p (Fin.cons q z) ∘ ⇑(Equiv.swap 0 1)) = -creR u F.f (n + 2) (Fin.cons p (Fin.cons q z))
        rw [cons_cons]; simp only [creR_cons, psi_f]; rw [psi_psi]
        --> ⊢ u q * F.f (n + 1) (Fin.cons p z) - (u p * F.f (n + 1) (Fin.cons (q.1, q.2) z) - creR u (-(psi q.1 q.2) ((psi p.1 p.2) F)).f n z) = -(u p * F.f (n + 1) (Fin.cons q z) - (u q * F.f (n + 1) (Fin.cons (p.1, p.2) z) - creR u ((psi q.1 q.2) ((psi p.1 p.2) F)).f n z))
        cases n <;> simp [creR] <;> ring
      by_cases hj : j = 0
      --> hj : j = 0
      · subst hj; /-> ⊢ creR u F.f (n + 1 + 1) (z ∘ ⇑(Equiv.swap 0 (Fin.succ 0))) = -creR u F.f (n + 1 + 1) z -/ exact h0 z
      --> hj : ¬j = 0
      have : Equiv.swap 0 j.succ = Equiv.swap (0 : Fin (n+1)).succ j.succ * Equiv.swap 0 1 * Equiv.swap (0 : Fin (n+1)).succ j.succ := by
        rw [Equiv.swap_comm]; /-> ⊢ Equiv.swap j.succ 0 = Equiv.swap (Fin.succ 0) j.succ * Equiv.swap 0 1 * Equiv.swap (Fin.succ 0) j.succ -/ exact (Equiv.swap_mul_swap_mul_swap (by simp) (Fin.succ_ne_zero j).symm).symm
      rw [this]; simp only [Equiv.Perm.coe_mul, ← Function.comp_assoc]
      --> ⊢ creR u F.f (n + 1 + 1) (((z ∘ ⇑(Equiv.swap (Fin.succ 0) j.succ)) ∘ ⇑(Equiv.swap 0 1)) ∘ ⇑(Equiv.swap (Fin.succ 0) j.succ)) = -creR u F.f (n + 1 + 1) z
      rw [h1 _ _ (Ne.symm hj), h0, h1 _ _ (Ne.symm hj), neg_neg]
    intro i j
    --> i j : Fin (n + 1)
    --> ⊢ i ≠ j → ∀ (z : Fin (n + 1) → X), creR u F.f (n + 1) (z ∘ ⇑(Equiv.swap i j)) = -creR u F.f (n + 1) z
    refine Fin.cases (Fin.cases (by simp) (fun j _ => h2 j) j) (fun i => Fin.cases (fun _ => ?_) (fun j h => h1 i j (by simpa using h)) j) i
    --> i : Fin n;  x✝ : i.succ ≠ 0
    --> ⊢ ∀ (z : Fin (n + 1) → X), creR u F.f (n + 1) (z ∘ ⇑(Equiv.swap i.succ 0)) = -creR u F.f (n + 1) z
    rw [Equiv.swap_comm]; /-> ⊢ ∀ (z : Fin (n + 1) → X), creR u F.f (n + 1) (z ∘ ⇑(Equiv.swap 0 i.succ)) = -creR u F.f (n + 1) z -/ exact h2 i
def spinor (f : ℝ → ℝ) (σ : Fin 2) (p : X) : ℝ := if p.2 = σ then f p.1 else 0
lemma creR_mem {f} (hf : Good f) (σ) (F : V) : creR (spinor f σ) F.f ∈ FockS := by
  have hm : Measurable (spinor f σ) := .ite (measurableSet_eq_fun measurable_snd measurable_const) (hf.1.comp measurable_fst) measurable_const
  obtain ⟨N, C, h⟩ := F.dom; obtain ⟨D, k⟩ := hf.2
  --> N : ℕ;  C : ℝ;  h : Dom N C F.f;  D : ℝ;  k : ∀ (x : ℝ), |f x| ≤ D * wt x
  have hD : 0 ≤ D := nonneg_of_mul_nonneg_left ((abs_nonneg _).trans (k 0)) (wt_pos _)
  have hC := h.nonneg
  --> hC : 0 ≤ C
  have k' (p) : |spinor f σ p| ≤ D * wt p.1 := by
    unfold spinor; split; exact k _; /-> h✝ : ¬p.2 = σ  ⊢ |0| ≤ D * wt p.1 -/ simpa using (abs_nonneg _).trans (k _)
  refine ⟨?_, fun n => creR_anti _ n F, N + 1, N * (D * C), ?_⟩
  --> ⊢ ∀ (n : ℕ), Measurable (creR (spinor f σ) F.f n)
  · rintro (_ | n); /-> ⊢ Measurable (creR (spinor f σ) F.f 0) -/ exact measurable_const
    --> n : ℕ  ⊢ Measurable (creR (spinor f σ) F.f (n + 1))
    have := F.meas n; change Measurable fun z => creR _ _ _ z; simp only [creR, Function.comp_def]; /-> this : Measurable (F.f n)  ⊢ Measurable fun z => ∑ x, (-1) ^ ↑x * spinor f σ (z x) * F.f n fun x_1 => z (x.succAbove x_1) -/ fun_prop
  --> ⊢ Dom (N + 1) (↑N * (D * C)) (creR (spinor f σ) F.f)
  rintro (_ | n) z <;> have := wts_pos z
  --> z : Fin 0 → X;  this : 0 < wts z
  --> ⊢ |creR (spinor f σ) F.f 0 z| ≤ ↑N * (D * C) * wts z ∧ (N + 1 ≤ 0 → creR (spinor f σ) F.f 0 z = 0)
  · simp only [creR, abs_zero]; /-> ⊢ 0 ≤ ↑N * (D * C) * wts z ∧ (N + 1 ≤ 0 → True) -/ exact ⟨by positivity, by simp⟩
  --> n : ℕ;  z : Fin (n + 1) → X;  this : 0 < wts z
  --> ⊢ |creR (spinor f σ) F.f (n + 1) z| ≤ ↑N * (D * C) * wts z ∧ (N + 1 ≤ n + 1 → creR (spinor f σ) F.f (n + 1) z = 0)
  by_cases l : N ≤ n
  --> l : N ≤ n
  · simp only [creR, (h n _).2 l, mul_zero, sum_const_zero, abs_zero]; /-> ⊢ 0 ≤ ↑N * (D * C) * wts z ∧ (N + 1 ≤ n + 1 → True) -/ exact ⟨by positivity, by simp⟩
  --> l : ¬N ≤ n
  refine ⟨(abs_sum_le (g := fun _ => D * C * wts z) fun i _ => ?_).trans ?_, fun _ => by omega⟩
  --> i : Fin (n + 1);  x✝ : i ∈ univ
  --> ⊢ |(-1) ^ ↑i * spinor f σ (z i) * F.f n (z ∘ i.succAbove)| ≤ D * C * wts z
  · refine (abs_mul_le (abs_mul_le (abs_neg_one_pow _).le (k' _)) (h _ _).1).trans_eq ?_
    --> ⊢ 1 * (D * wt (z i).1) * (C * wts (z ∘ i.succAbove)) = D * C * wts z
    simp only [wts, Fin.prod_univ_succAbove _ i, Function.comp]; /-> ⊢ 1 * (D * wt (z i).1) * (C * ∏ x, wt (z (i.succAbove x)).1) = D * C * (wt (z i).1 * ∏ x, wt (z (i.succAbove x)).1) -/ ring
  --> ⊢ ∑ i, D * C * wts z ≤ ↑N * (D * C) * wts z
  · simp only [sum_const, card_univ, Fintype.card_fin, nsmul_eq_mul, mul_assoc]; gcongr; /-> ⊢ n + 1 ≤ N -/ omega
def cre0 {f} (hf : Good f) (σ : Fin 2) : V →ₗ[ℝ] V where
  toFun F := ⟨_, creR_mem hf σ F⟩
  map_add' F G := V.ext fun n z => by
    --> ⊢ V.f ⟨creR (spinor f σ) (F + G).f, ⋯⟩ n z = (⟨creR (spinor f σ) F.f, ⋯⟩ + ⟨creR (spinor f σ) G.f, ⋯⟩).f n z
    change creR _ _ n z = creR _ _ n z + creR _ _ n z; /-> ⊢ creR (spinor f σ) (F + G).f n z = creR (spinor f σ) F.f n z + creR (spinor f σ) G.f n z -/ cases n <;> simp [creR, mul_add, sum_add_distrib]
  map_smul' c F := V.ext fun n z => by
    --> ⊢ V.f ⟨creR (spinor f σ) (c • F).f, ⋯⟩ n z = ((RingHom.id ℝ) c • ⟨creR (spinor f σ) F.f, ⋯⟩).f n z
    change creR _ _ n z = c * creR _ _ n z; /-> ⊢ creR (spinor f σ) (c • F).f n z = c * creR (spinor f σ) F.f n z -/ cases n <;> simp [creR, mul_sum, mul_left_comm]
open Classical in
/-- The operator that creates an electron in the orbital `f`. -/
def cre (f : ℝ → ℝ) (σ : Fin 2) : V →ₗ[ℝ] V := if h : Good f then cre0 h σ else 0
lemma cre_f {f} (hf : Good f) (σ F) : (cre f σ F).f = creR (spinor f σ) F.f := by rw [cre, dif_pos hf]; /-> ⊢ ((cre0 hf σ) F).f = creR (spinor f σ) F.f -/ rfl
lemma psi_cre {f} (hf : Good f) (x σ τ F) : psi x σ (cre f τ F) = (if σ = τ then f x else 0) • F - cre f τ (psi x σ F) := by
  ext n z; /-> n : ℕ;  z : Fin n → X  ⊢ ((psi x σ) ((cre f τ) F)).f n z = ((if σ = τ then f x else 0) • F - (cre f τ) ((psi x σ) F)).f n z -/ simp only [psi_f, V.sub_f, V.smul_f, cre_f hf, creR_cons, spinor]
lemma ann_cre {f g} (hf : Good f) (hg : Good g) (σ τ F) :
    ann f σ (cre g τ F) = (if σ = τ then ∫ x, f x * g x else 0) • F - cre g τ (ann f σ F) := by
  ext n z; simp only [ann_f hf, V.sub_f, V.smul_f, cre_f hg, creR_cons, mul_sub]
  --> n : ℕ;  z : Fin n → X
  --> ⊢ ∫ (x : ℝ), f x * (spinor g τ (x, σ) * F.f n z) - f x * creR (spinor g τ) ((psi x σ) F).f n z = … * F.f n z - creR (spinor g τ) ((ann f σ) F).f n z
  have h : Good (fun x => f x * creR (spinor g τ) (psi x σ F).f n z) ∧
      ∫ x, f x * creR (spinor g τ) (psi x σ F).f n z = creR (spinor g τ) (ann f σ F).f n z := by
    cases n; /-> z : Fin 0 → X  ⊢ (Good fun x => f x * creR (spinor g τ) ((psi x σ) F).f 0 z) ∧ ∫ (x : ℝ), f x * creR (spinor g τ) ((psi x σ) F).f 0 z = creR (spinor g τ) ((ann f σ) F).f 0 z -/ simp [creR, Good.zero]
    --> z : Fin (n✝ + 1) → X
    --> ⊢ (Good fun x => f x * creR (spinor g τ) ((psi x σ) F).f (n✝ + 1) z) ∧ ∫ (x : ℝ), f x * creR (spinor g τ) ((psi x σ) F).f (n✝ + 1) z = creR (spinor g τ) ((ann f σ) F).f (n✝ + 1) z
    simp only [creR, mul_sum, mul_left_comm (f _), psi_f, ann_f hf, ← integral_const_mul]
    --> ⊢ (Good fun x => ∑ x_1, (-1) ^ ↑x_1 * spinor g τ (z x_1) * (f x * F.f (n✝ + 1) (Fin.cons (x, σ) (z ∘ x_1.succAbove)))) ∧ ∫ (x : ℝ), ∑ x_1, (-1) ^ ↑x_1 * spinor g τ (z x_1) * (f x * F.f (n✝ + 1) (Fin.cons (x, σ) (z ∘ x_1.succAbove))) = ∑ x, ∫ (a : ℝ), (-1) ^ ↑x * spinor g τ (z x) * (f a * F.f (n✝ + 1) (Fin.cons (a, σ) (z ∘ x.succAbove)))
    exact ⟨.sum _ fun i _ => (hf.mul (F.good _ _ _)).smul _, integral_finset_sum _ fun i _ => ((hf.mul (F.good _ _ _)).smul _).int⟩
  by_cases e : σ = τ
  --> e : σ = τ
  · have : ∀ x, spinor g τ (x, σ) = g x := fun x => if_pos e
    simp only [this, if_pos e, ← mul_assoc]
    --> ⊢ ∫ (x : ℝ), f x * g x * F.f n z - … = (∫ (x : ℝ), f x * g x) * F.f n z - …
    rw [integral_sub ((hf.mul hg).int.mul_const _) h.1.int, h.2, integral_mul_const]
  --> e : ¬σ = τ
  · have : ∀ x, spinor g τ (x, σ) = 0 := fun x => if_neg e
    simp [this, e, integral_neg, h.2]

lemma fubini {n} {H : (Fin (n+1) → X) → ℝ} (h : Integrable H) :
    (∀ σ, Integrable fun x : ℝ => ∫ z, H (Fin.cons (x, σ) z)) ∧ ∫ z, H z = ∑ σ, ∫ x : ℝ, ∫ z, H (Fin.cons (x, σ) z) := by
  have m := (volume_preserving_piFinSuccAbove (fun _ : Fin (n+1) => X) 0).symm
  --> m : MeasurePreserving (⇑(MeasurableEquiv.piFinSuccAbove (fun x => X) 0).symm) volume volume
  have e (p) : (MeasurableEquiv.piFinSuccAbove (fun _ : Fin (n+1) => X) 0).symm p = Fin.cons p.1 p.2 := by
    simp [MeasurableEquiv.piFinSuccAbove]; /-> ⊢ (Fin.consEquiv fun x => X) p = Fin.cons p.1 p.2 -/ rfl
  --> e : ∀ (p : X × (Fin n → X)), (MeasurableEquiv.piFinSuccAbove (fun x => X) 0).symm p = Fin.cons p.1 p.2
  have h1 := m.integrable_comp_of_integrable h
  --> h1 : Integrable (H ∘ ⇑(MeasurableEquiv.piFinSuccAbove (fun x => X) 0).symm) volume
  simp only [Function.comp_def, e] at h1
  --> h1 : Integrable (fun x => H (Fin.cons x.1 x.2)) volume
  have h2 : Integrable (fun p : X => ∫ z, H (Fin.cons p z)) (volume.prod volume) := h1.integral_prod_left
  refine ⟨Measure.ae_count_iff.1 h2.prod_left_ae, ?_⟩
  --> ⊢ ∫ (z : Fin (n + 1) → X), H z = ∑ σ, ∫ (x : ℝ) (z : Fin n → X), H (Fin.cons (x, σ) z)
  rw [← m.integral_comp']; simp only [e]
  --> ⊢ ∫ (x : X × (Fin n → X)), H (Fin.cons x.1 x.2) ∂volume = ∑ σ, ∫ (x : ℝ) (z : Fin n → X), H (Fin.cons (x, σ) z)
  exact (integral_prod _ h1).trans ((integral_prod_symm _ h2).trans (integral_count _))
lemma int_perm {α} [MeasureSpace α] [SigmaFinite (volume : Measure α)] {n} (H : (Fin n → α) → ℝ) (e : Equiv.Perm (Fin n)) :
    ∫ z, H (z ∘ e) = ∫ z, H z :=
  (volume_measurePreserving_piCongrLeft (fun _ : Fin n => α) e).symm.integral_comp' H

def lev (n : ℕ) (F G : V) : ℝ := ∫ z, F.f n z * G.f n z
lemma V.int (F G : V) (n) : Integrable fun z => F.f n z * G.f n z := by
  obtain ⟨_, C, h⟩ := F.dom; obtain ⟨_, D, k⟩ := G.dom
  --> C : ℝ;  h : Dom w✝¹ C F.f;  D : ℝ;  k : Dom w✝ D G.f
  exact int_of_le (((wts_int n).const_mul C).mul_const D) ((F.meas n).mul (G.meas n)) fun z => abs_mul_le (h n z).1 (k.le n z)
lemma lev_ann {f} (hf : Good f) (n σ F G) :
    Integrable (fun x => f x * lev n F (psi x σ G)) ∧ lev n F (ann f σ G) = ∫ x, f x * lev n F (psi x σ G) := by
  obtain ⟨_, C, h⟩ := F.dom; obtain ⟨_, D, k⟩ := G.dom
  --> C : ℝ;  h : Dom w✝¹ C F.f;  D : ℝ;  k : Dom w✝ D G.f
  have : Integrable (Function.uncurry fun x z => f x * (F.f n z * G.f (n+1) (Fin.cons (x, σ) z))) (volume.prod volume) := by
    simp only [← mul_assoc]
    --> ⊢ Integrable (Function.uncurry fun x z => f x * F.f n z * G.f (n + 1) (Fin.cons (x, σ) z)) (volume.prod volume)
    exact (hf.int.mul_prod (int_of_le ((wts_int n).const_mul C) (F.meas n) fun z => (h n z).1)).mul_bdd
      ((G.meas _).comp (by fun_prop)).aestronglyMeasurable (.of_forall fun _ => k.le _ _)
  simp only [lev, ann_f hf, psi_f, ← integral_const_mul]
  --> ⊢ Integrable (fun x => ∫ (a : Fin n → X), f x * (F.f n a * G.f (n + 1) (Fin.cons (x, σ) a))) volume ∧ ∫ (z : Fin n → X) (a : ℝ), F.f n z * (f a * G.f (n + 1) (Fin.cons (a, σ) z)) = ∫ (x : ℝ) (a : Fin n → X), f x * (F.f n a * G.f (n + 1) (Fin.cons (x, σ) a))
  exact ⟨this.integral_prod_left, by rw [integral_integral_swap this]; /-> ⊢ … = ∫ (y : Fin n → X) (x : ℝ), f x * (F.f n y * G.f (n + 1) (Fin.cons (x, σ) y)) -/ simp only [mul_left_comm]⟩
lemma lev_cre {f} (hf : Good f) (σ n) : ∀ F G, lev (n+1) (cre f σ F) G = (n+1) * lev n F (ann f σ G) := by
  have key (n F G) (c : ℝ) (R : Fin 2 → ℝ → ℝ) (hR : ∀ τ, Integrable (R τ))
      (h : ∀ x τ, lev n (cre f σ (psi x τ F)) (psi x τ G) = -(c * R τ x)) :
      lev (n+1) (cre f σ F) G = lev n F (ann f σ G) + c * ∑ τ, ∫ x, R τ x := by
    have e (τ) : ∫ x, lev n (psi x τ (cre f σ F)) (psi x τ G) = (if τ = σ then lev n F (ann f σ G) else 0) + c * ∫ x, R τ x := by
      have this (x) : lev n (psi x τ (cre f σ F)) (psi x τ G) = (if τ = σ then f x else 0) * lev n F (psi x τ G) + c * R τ x := by
        rw [← sub_neg_eq_add, ← h]; simp only [lev, psi_cre hf, V.sub_f, V.smul_f, sub_mul, mul_assoc]
        --> ⊢ ∫ (z : Fin n → X), (if τ = σ then f x else 0) * (F.f n z * ((psi x τ) G).f n z) - ((cre f σ) ((psi x τ) F)).f n z * ((psi x τ) G).f n z = ((if τ = σ then f x else 0) * ∫ (z : Fin n → X), F.f n z * ((psi x τ) G).f n z) - ∫ (z : Fin n → X), ((cre f σ) ((psi x τ) F)).f n z * ((psi x τ) G).f n z
        rw [integral_sub ((V.int _ _ _).const_mul _) (V.int _ _ _), integral_const_mul]
      simp only [this]; split_ifs with e
      --> e : τ = σ
      --> ⊢ ∫ (x : ℝ), f x * lev n F ((psi x τ) G) + c * R τ x = lev n F ((ann f σ) G) + c * ∫ (x : ℝ), R τ x
      · subst e; /-> h : ∀ (x : ℝ) (τ_1 : Fin 2), lev n ((cre f τ) ((psi x τ_1) F)) ((psi x τ_1) G) = -(c * R τ_1 x);  this : ∀ (x : ℝ), lev n ((psi x τ) ((cre f τ) F)) ((psi x τ) G) = (if τ = τ then f x else 0) * lev n F ((psi x τ) G) + c * R τ x  ⊢ ∫ (x : ℝ), f x * lev n F ((psi x τ) G) + c * R τ x = lev n F ((ann f τ) G) + c * ∫ (x : ℝ), R τ x -/ rw [integral_add (lev_ann hf ..).1 ((hR _).const_mul _), integral_const_mul, (lev_ann hf ..).2]
      --> e : ¬τ = σ  ⊢ ∫ (x : ℝ), 0 * lev n F ((psi x τ) G) + c * R τ x = 0 + c * ∫ (x : ℝ), R τ x
      · simp [integral_const_mul]
    refine (fubini (V.int _ _ _)).2.trans ((sum_congr rfl fun τ _ => e τ).trans ?_)
    --> ⊢ ∑ τ, ((if τ = σ then lev n F ((ann f σ) G) else 0) + c * ∫ (x : ℝ), R τ x) = …
    simp only [sum_add_distrib, sum_ite_eq', mem_univ, if_true, mul_sum]
  induction n with
  --> ⊢ ∀ (F G : V), lev (0 + 1) ((cre f σ) F) G = (↑0 + 1) * lev 0 F ((ann f σ) G)
  | zero => intro F G; /-> F G : V -/ simpa using key 0 F G 0 0 (fun _ => integrable_zero _ _ _) (by simp [lev, cre_f hf, creR])
  | succ n ih =>
    --> ih : ∀ (F G : V), lev (n + 1) ((cre f σ) F) G = (↑n + 1) * lev n F ((ann f σ) G)
    --> ⊢ ∀ (F G : V), lev (n + 1 + 1) ((cre f σ) F) G = (↑(n + 1) + 1) * lev (n + 1) F ((ann f σ) G)
    intro F G; have := fubini (V.int F (ann f σ G) (n+1))
    --> F G : V
    --> this : (∀ (σ_1 : Fin 2), Integrable (fun x => ∫ (z : Fin n → X), F.f (n + 1) (Fin.cons (x, σ_1) z) * ((ann f σ) G).f (n + 1) (Fin.cons (x, σ_1) z)) volume) ∧ ∫ (z : Fin (n + 1) → X), F.f (n + 1) z * ((ann f σ) G).f (n + 1) z = ∑ σ_1, ∫ (x : ℝ) (z : Fin n → X), F.f (n + 1) (Fin.cons (x, σ_1) z) * ((ann f σ) G).f (n + 1) (Fin.cons (x, σ_1) z)
    rw [key (n+1) F G (n+1) _ this.1, ← this.2]
    --> ⊢ lev (n + 1) F ((ann f σ) G) + (↑n + 1) * ∫ (z : Fin (n + 1) → X), F.f (n + 1) z * ((ann f σ) G).f (n + 1) z = …
    · rw [lev]; push_cast; /-> ⊢ (∫ (z : Fin (n + 1) → X), …) + (↑n + 1) * ∫ (z : Fin (n + 1) → X), F.f (n + 1) z * ((ann f σ) G).f (n + 1) z = (↑n + 1 + 1) * ∫ (z : Fin (n + 1) → X), F.f (n + 1) z * ((ann f σ) G).f (n + 1) z -/ ring
    --> ⊢ ∀ (x : ℝ) (τ : Fin 2), lev (n + 1) ((cre f σ) ((psi x τ) F)) ((psi x τ) G) = -((↑n + 1) * ∫ (z : Fin n → X), F.f (n + 1) (Fin.cons (x, τ) z) * ((ann f σ) G).f (n + 1) (Fin.cons (x, τ) z))
    · intro x τ; rw [ih]; /-> x : ℝ;  τ : Fin 2  ⊢ (↑n + 1) * lev n ((psi x τ) F) ((ann f σ) ((psi x τ) G)) = … -/ simp only [← psi_f, psi_ann, V.neg_f, mul_neg, integral_neg, neg_neg, lev]

lemma lev_sum {N C} {F : V} (h : Dom N C F.f) (G : V) :
    HasSum (fun n => lev n F G / n.factorial) (∑ n ∈ range N, lev n F G / n.factorial) :=
  hasSum_sum_of_ne_finset_zero fun n hn => by simp [lev, (h n _).2 (by simpa using hn)]
def ip0 (F G : V) : ℝ := ∑' n, lev n F G / n.factorial
lemma ip0_comm (F G) : ip0 F G = ip0 G F := by simp only [ip0, lev, mul_comm]
lemma ip0_add (F G H) : ip0 F (G + H) = ip0 F G + ip0 F H := by
  obtain ⟨_, C, h⟩ := F.dom
  --> w✝ : ℕ;  C : ℝ;  h : Dom w✝ C F.f
  simp only [ip0, (lev_sum h _).tsum_eq]
  --> ⊢ ∑ n ∈ range w✝, lev n F (G + H) / ↑n.factorial = ∑ n ∈ range w✝, lev n F G / ↑n.factorial + ∑ n ∈ range w✝, lev n F H / ↑n.factorial
  simp only [lev, V.add_f, mul_add, integral_add (V.int _ _ _) (V.int _ _ _), add_div, sum_add_distrib]
lemma ip0_smul (c : ℝ) (F G) : ip0 F (c • G) = c * ip0 F G := by
  simp only [ip0, lev, V.smul_f, mul_left_comm _ c, integral_const_mul, mul_div_assoc, tsum_mul_left]
/-- The inner product. -/
def ip : V →ₗ[ℝ] V →ₗ[ℝ] ℝ := LinearMap.mk₂ ℝ ip0 (fun F G H => by simp only [ip0_comm _ H, ip0_add])
  (fun c F G => by simp only [ip0_comm _ G, ip0_smul, smul_eq_mul]) ip0_add ip0_smul
lemma ip_def (F G) : ip F G = ∑' n, lev n F G / n.factorial := rfl
lemma ip_comm (F G) : ip F G = ip G F := ip0_comm F G
lemma ip_eq {N C} {F : V} (h : Dom N C F.f) (G : V) : ip F G = ∑ n ∈ range N, lev n F G / n.factorial := (lev_sum h G).tsum_eq
lemma ip_nonneg (F) : 0 ≤ ip F F := tsum_nonneg fun _ => div_nonneg (integral_nonneg fun _ => mul_self_nonneg _) (by positivity)
lemma ip_shift (F G) (h : lev 0 F G = 0) : ip F G = ∑' n, lev (n+1) F G / (n+1) / n.factorial := by
  obtain ⟨_, C, k⟩ := F.dom
  --> w✝ : ℕ;  C : ℝ;  k : Dom w✝ C F.f
  rw [ip_def, (lev_sum k G).summable.tsum_eq_zero_add]; /-> ⊢ lev 0 F G / ↑(Nat.factorial 0) + ∑' (b : ℕ), lev (b + 1) F G / ↑(b + 1).factorial = … -/ simp [h, Nat.factorial_succ, div_div]
lemma ip_cre (f σ F G) : ip (cre f σ F) G = ip F (ann f σ G) := by
  by_cases hf : Good f; swap; simp [cre, ann, hf]
  --> hf : Good f
  rw [ip_shift _ _ (by simp [lev, cre_f hf, creR]), ip_def]
  --> ⊢ ∑' (n : ℕ), lev (n + 1) ((cre f σ) F) G / (↑n + 1) / ↑n.factorial = ∑' (n : ℕ), lev n F ((ann f σ) G) / ↑n.factorial
  congr 1; ext n; rw [lev_cre hf]; /-> n : ℕ  ⊢ (↑n + 1) * lev n F ((ann f σ) G) / (↑n + 1) / ↑n.factorial = lev n F ((ann f σ) G) / ↑n.factorial -/ field_simp
lemma ip_cre' (f σ F G) : ip F (cre f σ G) = ip (ann f σ F) G := by rw [ip_comm, ip_cre, ip_comm]

/-- A sum over electrons of a symmetric quantity is the number of electrons times its first term. -/
lemma int_sum_swap {n} (H : Fin (n+1) → (Fin (n+1) → X) → ℝ) (hi : ∀ i, Integrable (H i))
    (h : ∀ i z, H i z = H 0 (z ∘ Equiv.swap 0 i)) :
    ∫ z, ∑ i, H i z = (n+1) * ∑ σ, ∫ x : ℝ, ∫ z, H 0 (Fin.cons (x, σ) z) := by
  have this (i) : ∫ z, H i z = ∫ z, H 0 z := by simp only [h i, int_perm]
  rw [integral_finset_sum _ fun i _ => hi i, sum_congr rfl fun i _ => this i, ← (fubini (hi 0)).2]; /-> ⊢ ∑ i, ∫ (z : Fin (n + 1) → X), H 0 z = (↑n + 1) * ∫ (z : Fin (n + 1) → X), H 0 z -/ simp
lemma V.mul_swap (F G : V) {n} (z : Fin n → X) (i j) : F.f n (z ∘ Equiv.swap i j) * G.f n (z ∘ Equiv.swap i j) = F.f n z * G.f n z := by
  by_cases h : i = j; simp [h]; /-> h : ¬i = j -/ simp [F.anti n i j h, G.anti n i j h]
lemma lev_one {g : ℝ → ℝ} {C} (hg : Measurable g) (hC : ∀ x, |g x| ≤ C) (n) (F G : V) :
    (∀ σ, Integrable fun x => g x * lev n (psi x σ F) (psi x σ G)) ∧
    ∫ z, (∑ i, g (z i).1) * (F.f (n+1) z * G.f (n+1) z) = (n+1) * ∑ σ, ∫ x, g x * lev n (psi x σ F) (psi x σ G) := by
  refine ⟨fun σ => ((fubini (V.int F G (n+1))).1 σ).bdd_mul hg.aestronglyMeasurable (.of_forall hC), ?_⟩
  --> ⊢ ∫ (z : Fin (n + 1) → X), (∑ i, g (z i).1) * (F.f (n + 1) z * G.f (n + 1) z) = (↑n + 1) * ∑ σ, ∫ (x : ℝ), g x * lev n ((psi x σ) F) ((psi x σ) G)
  simp only [sum_mul]
  --> ⊢ ∫ (z : Fin (n + 1) → X), ∑ i, g (z i).1 * (F.f (n + 1) z * G.f (n + 1) z) = …
  rw [int_sum_swap (fun i z => g (z i).1 * (F.f (n+1) z * G.f (n+1) z))
    (fun i => (V.int _ _ _).bdd_mul (Measurable.aestronglyMeasurable (by fun_prop)) (.of_forall fun _ => hC _)) (by simp [V.mul_swap])]
  --> ⊢ (↑n + 1) * ∑ σ, ∫ (x : ℝ) (z : Fin n → X), g (Fin.cons (x, σ) z 0).1 * (F.f (n + 1) (Fin.cons (x, σ) z) * G.f (n + 1) (Fin.cons (x, σ) z)) = …
  simp only [Fin.cons_zero, integral_const_mul, lev, psi_f]

end W
end

/-! ## Smeared densities, and the derivative of local operators along the wire -/
noncomputable section
namespace W
open Finset Filter Topology

def dG0 {g} (hg : Good g) : V →ₗ[ℝ] V where
  toFun F := ⟨fun n z => (∑ i, g (z i).1) * F.f n z, fun n => by have := hg.1; have := F.meas n; /-> this✝ : Measurable g;  this : Measurable (F.f n)  ⊢ Measurable ((fun n z => (∑ i, g (z i).1) * F.f n z) n) -/ fun_prop,
    fun n i j h z => by
      --> ⊢ (fun n z => (∑ i, g (z i).1) * F.f n z) n (z ∘ ⇑(Equiv.swap i j)) = -(fun n z => (∑ i, g (z i).1) * F.f n z) n z
      have := Equiv.sum_comp (Equiv.swap i j) fun i => g (z i).1
      --> this : ∑ i_1, g (z ((Equiv.swap i j) i_1)).1 = ∑ i, g (z i).1
      simp only [F.anti n i j h, Function.comp_apply, this, mul_neg], by
    --> ⊢ ∃ N C, Dom N C fun n z => (∑ i, g (z i).1) * F.f n z
    obtain ⟨N, C, h⟩ := F.dom; obtain ⟨D, k⟩ := hg.bdd
    --> N : ℕ;  C : ℝ;  h : Dom N C F.f;  D : ℝ;  k : ∀ (x : ℝ), |g x| ≤ D
    have hD := (abs_nonneg _).trans (k 0); have := h.nonneg
    --> hD : 0 ≤ D;  this : 0 ≤ C
    refine ⟨N, N * D * C, fun n z => ⟨?_, fun l => by simp [(h n z).2 l]⟩⟩
    --> n : ℕ;  z : Fin n → X  ⊢ |(fun n z => (∑ i, g (z i).1) * F.f n z) n z| ≤ ↑N * D * C * wts z
    have := wts_pos z
    --> this : 0 < wts z
    by_cases l : N ≤ n
    --> l : N ≤ n
    · simp only [(h n z).2 l, mul_zero, abs_zero]; /-> ⊢ 0 ≤ ↑N * D * C * wts z -/ positivity
    --> l : ¬N ≤ n
    refine (abs_mul_le (abs_sum_le fun i _ => k _) (h n z).1).trans ?_
    --> ⊢ (∑ i, D) * (C * wts z) ≤ ↑N * D * C * wts z
    simp only [sum_const, card_univ, Fintype.card_fin, nsmul_eq_mul, mul_assoc]; gcongr; /-> ⊢ n ≤ N -/ omega⟩
  map_add' _ _ := V.ext fun _ _ => mul_add _ _ _
  map_smul' c _ := V.ext fun _ _ => mul_left_comm _ c _
open Classical in
def dG (g : ℝ → ℝ) : V →ₗ[ℝ] V := if h : Good g then dG0 h else 0
lemma dG_f {g} (hg : Good g) (F n z) : (dG g F).f n z = (∑ i, g (z i).1) * F.f n z := by rw [dG, dif_pos hg]; /-> ⊢ ((dG0 hg) F).f n z = (∑ i, g (z i).1) * F.f n z -/ rfl
lemma ann_dG {f g} (hf : Good f) (hg : Good g) (σ F) : ann f σ (dG g F) = ann (fun x => g x * f x) σ F + dG g (ann f σ F) := by
  ext n z; simp only [V.add_f, dG_f hg, ann_f hf, ann_f (hg.mul hf), Fin.sum_univ_succ, Fin.cons_zero, Fin.cons_succ]
  --> n : ℕ;  z : Fin n → X
  --> ⊢ ∫ (x : ℝ), f x * ((g x + ∑ x, g (z x).1) * F.f (n + 1) (Fin.cons (x, σ) z)) = (∫ (x : ℝ), g x * f x * F.f (n + 1) (Fin.cons (x, σ) z)) + (∑ x, g (z x).1) * ∫ (x : ℝ), f x * F.f (n + 1) (Fin.cons (x, σ) z)
  rw [← integral_const_mul, ← integral_add ((hg.mul hf).mul (F.good ..)).int ((hf.mul (F.good ..)).smul _).int]
  --> ⊢ … = ∫ (a : ℝ), g a * f a * F.f (n + 1) (Fin.cons (a, σ) z) + (∑ x, g (z x).1) * (f a * F.f (n + 1) (Fin.cons (a, σ) z))
  congr 1; ext x; /-> x : ℝ  ⊢ … = g x * f x * F.f (n + 1) (Fin.cons (x, σ) z) + (∑ x, g (z x).1) * (f x * F.f (n + 1) (Fin.cons (x, σ) z)) -/ ring
lemma ip_dG {g} (hg : Good g) (F G) : (∀ σ, Integrable fun x => g x * ip (psi x σ F) (psi x σ G)) ∧
    ip F (dG g G) = ∑ σ, ∫ x, g x * ip (psi x σ F) (psi x σ G) := by
  obtain ⟨N, C, h⟩ := F.dom; obtain ⟨D, k⟩ := hg.bdd
  --> N : ℕ;  C : ℝ;  h : Dom N C F.f;  D : ℝ;  k : ∀ (x : ℝ), |g x| ≤ D
  have e (x σ) : g x * ip (psi x σ F) (psi x σ G) = ∑ n ∈ range N, g x * lev n (psi x σ F) (psi x σ G) / n.factorial := by
    rw [ip_eq (F := psi x σ F) (h.psi (x, σ))]; /-> ⊢ g x * ∑ n ∈ range N, lev n ((psi x σ) F) ((psi x σ) G) / ↑n.factorial = … -/ simp only [mul_sum, mul_div_assoc]
  have i (σ) (n) (_ : n ∈ range N) := ((lev_one hg.1 k n F G).1 σ).div_const n.factorial
  --> i : ∀ (σ : Fin 2), ∀ n ∈ range N, Integrable (fun x => g x * lev n ((psi x σ) F) ((psi x σ) G) / ↑n.factorial) volume
  simp only [e]; refine ⟨fun σ => integrable_finset_sum _ (i σ), ?_⟩
  --> ⊢ (ip F) ((dG g) G) = ∑ x, ∫ (x_1 : ℝ), ∑ n ∈ range N, g x_1 * lev n ((psi x_1 x) F) ((psi x_1 x) G) / ↑n.factorial
  simp only [integral_finset_sum _ (i _), integral_div]
  --> ⊢ (ip F) ((dG g) G) = ∑ x, ∑ x_1 ∈ range N, (∫ (a : ℝ), g a * lev x_1 ((psi a x) F) ((psi a x) G) ∂volume) / ↑x_1.factorial
  rw [ip_eq (N := N + 1) (C := C) fun n z => ⟨(h n z).1, fun _ => (h n z).2 (by omega)⟩, sum_range_succ', sum_comm,
    show lev 0 F (dG g G) = 0 by simp [lev, dG_f hg], zero_div, add_zero]
  --> ⊢ ∑ k ∈ range N, lev (k + 1) F ((dG g) G) / ↑(k + 1).factorial = ∑ y ∈ range N, ∑ x, (∫ (a : ℝ), g a * lev y ((psi a x) F) ((psi a x) G) ∂volume) / ↑y.factorial
  refine sum_congr rfl fun n _ => ?_
  --> n : ℕ;  x✝ : n ∈ range N
  --> ⊢ lev (n + 1) F ((dG g) G) / ↑(n + 1).factorial = ∑ x, (∫ (a : ℝ), g a * lev n ((psi a x) F) ((psi a x) G) ∂volume) / ↑n.factorial
  rw [lev]; simp only [dG_f hg, mul_left_comm (F.f _ _)]
  --> ⊢ (∫ (z : Fin (n + 1) → X), (∑ i, g (z i).1) * (F.f (n + 1) z * G.f (n + 1) z)) / ↑(n + 1).factorial = …
  rw [(lev_one hg.1 k n F G).2, ← sum_div, Nat.factorial_succ]; push_cast; /-> ⊢ ((↑n + 1) * ∑ σ, ∫ (x : ℝ), g x * lev n ((psi x σ) F) ((psi x σ) G)) / ((↑n + 1) * ↑n.factorial) = (∑ i, ∫ (a : ℝ), g a * lev n ((psi a i) F) ((psi a i) G) ∂volume) / ↑n.factorial -/ field_simp

/-- The charge density of the electrons less the background `bg`, smeared with `g`. -/
def Phi (bg g : ℝ → ℝ) : V →ₗ[ℝ] V := dG g - (∫ x, g x * bg x) • LinearMap.id
lemma Phi_f {bg g} (hg : Good g) (F n z) : (Phi bg g F).f n z = (∑ i, g (z i).1 - ∫ x, g x * bg x) * F.f n z := by
  simp [Phi, dG_f hg, sub_mul]
lemma ip_Phi {bg g} (hg : Good g) (F G) : ip (Phi bg g F) G = ip F (Phi bg g G) := by
  simp only [ip_def, lev, Phi_f hg, mul_assoc, mul_left_comm (F.f _ _)]
lemma ann_Phi {bg f g} (hf : Good f) (hg : Good g) (σ F) :
    ann f σ (Phi bg g F) = ann (fun x => g x * f x) σ F + Phi bg g (ann f σ F) := by
  simp [Phi, ann_dG hf hg, add_sub_assoc]
lemma int_comb {ι} (s : Finset ι) {f : ι → ℝ → ℝ} {h} (hf : ∀ i ∈ s, Good (f i)) (hh : Good h) (c : ι → ℝ) :
    ∫ x, (∑ i ∈ s, c i * f i x) * h x = ∑ i ∈ s, c i * ∫ x, f i x * h x := by
  simp only [sum_mul, mul_assoc, ← integral_const_mul]
  --> ⊢ ∫ (x : ℝ), ∑ x_1 ∈ s, c x_1 * (f x_1 x * h x) = ∑ x ∈ s, ∫ (a : ℝ), c x * (f x a * h a)
  exact integral_finset_sum _ fun i hi => (((hf i hi).mul hh).smul _).int
lemma Good.comb {ι} (s : Finset ι) {f : ι → ℝ → ℝ} (hf : ∀ i ∈ s, Good (f i)) (c : ι → ℝ) : Good fun x => ∑ i ∈ s, c i * f i x :=
  .sum _ fun i hi => (hf i hi).smul _
lemma ann_comb {ι} (s : Finset ι) {f : ι → ℝ → ℝ} (hf : ∀ i ∈ s, Good (f i)) (c : ι → ℝ) (σ F) :
    ann (fun x => ∑ i ∈ s, c i * f i x) σ F = ∑ i ∈ s, c i • ann (f i) σ F := by
  ext n z; rw [ann_f (.comb s hf c), int_comb s hf (F.good ..), V.sum_f]
  --> n : ℕ;  z : Fin n → X
  --> ⊢ ∑ i ∈ s, c i * ∫ (x : ℝ), f i x * F.f (n + 1) (Fin.cons (x, σ) z) = ∑ i ∈ s, (c i • (ann (f i) σ) F).f n z
  exact sum_congr rfl fun i hi => by simp [ann_f (hf i hi)]
lemma Phi_comb {ι bg} (hb : Good bg) (s : Finset ι) {f : ι → ℝ → ℝ} (hf : ∀ i ∈ s, Good (f i)) (c : ι → ℝ) (F) :
    Phi bg (fun x => ∑ i ∈ s, c i * f i x) F = ∑ i ∈ s, c i • Phi bg (f i) F := by
  ext n z; rw [Phi_f (.comb s hf c), int_comb s hf hb, V.sum_f, sum_comm, ← sum_sub_distrib, sum_mul]
  --> n : ℕ;  z : Fin n → X
  --> ⊢ ∑ i ∈ s, (∑ x, c i * f i (z x).1 - c i * ∫ (x : ℝ), f i x * bg x) * F.f n z = ∑ i ∈ s, (c i • (Phi bg (f i)) F).f n z
  exact sum_congr rfl fun i hi => by rw [V.smul_f, Phi_f (hf i hi), ← mul_sum]; /-> i : ι;  hi : i ∈ s  ⊢ (c i * ∑ i_1, f i (z i_1).1 - c i * ∫ (x : ℝ), f i x * bg x) * F.f n z = c i * ((∑ i_1, f i (z i_1).1 - ∫ (x : ℝ), f i x * bg x) * F.f n z) -/ ring

/-- The derivative of `f`, as a distribution, is `f' + j δ`. -/
structure Jump (f f' : ℝ → ℝ) (j : ℝ) : Prop where
  good : Good f
  good' : Good f'
  cont : ∀ x ≠ 0, ContinuousAt f x
  der : ∀ (h : ℝ → ℝ) C y, Measurable h → (∀ x, |h x| ≤ C) → ContinuousAt h y →
    HasDerivAt (fun y => ∫ x, f (x - y) * h x) (-(∫ x, f' (x - y) * h x) - j * h y) y
lemma Jump.congr {f f' j g g' k} (h : Jump f f' j) (a : ∀ x, f x = g x) (b : ∀ x, f' x = g' x) (c : j = k) : Jump g g' k := by
  rwa [← funext a, ← funext b, ← c]
lemma Jump.add {f f' j g g' k} (a : Jump f f' j) (b : Jump g g' k) : Jump (fun x => f x + g x) (fun x => f' x + g' x) (j + k) := by
  refine ⟨a.1.add b.1, a.2.add b.2, fun x h => (a.3 x h).add (b.3 x h), fun h C y m l c => ?_⟩
  --> h : ℝ → ℝ;  C y : ℝ;  m : Measurable h;  l : ∀ (x : ℝ), |h x| ≤ C;  c : ContinuousAt h y
  --> ⊢ HasDerivAt (fun y => ∫ (x : ℝ), (f (x - y) + g (x - y)) * h x) ((-∫ (x : ℝ), (f' (x - y) + g' (x - y)) * h x) - (j + k) * h y) y
  have e {f g} (a : Good f) (b : Good g) (y) := integral_add ((a.shift y).mul_bdd m l).int ((b.shift y).mul_bdd m l).int
  --> e : ∀ {f g : ℝ → ℝ}, Good f → Good g → ∀ (y : ℝ), ∫ (a : ℝ), f (a - y) * h a + g (a - y) * h a = (∫ (a : ℝ), f (a - y) * h a) + ∫ (a : ℝ), g (a - y) * h a
  simp only [add_mul, e a.1 b.1, e a.2 b.2]
  --> ⊢ HasDerivAt (fun y => (∫ (a : ℝ), f (a - y) * h a) + ∫ (a : ℝ), g (a - y) * h a) (-((∫ (a : ℝ), f' (a - y) * h a) + ∫ (a : ℝ), g' (a - y) * h a) - (j * h y + k * h y)) y
  exact ((a.4 h C y m l c).add (b.4 h C y m l c)).congr_deriv (by ring)
lemma Jump.smul {f f' j} (a : Jump f f' j) (r : ℝ) : Jump (fun x => r * f x) (fun x => r * f' x) (r * j) := by
  refine ⟨a.1.smul r, a.2.smul r, fun x h => (a.3 x h).const_mul r, fun h C y m l c => ?_⟩
  --> h : ℝ → ℝ;  C y : ℝ;  m : Measurable h;  l : ∀ (x : ℝ), |h x| ≤ C;  c : ContinuousAt h y
  --> ⊢ HasDerivAt (fun y => ∫ (x : ℝ), r * f (x - y) * h x) ((-∫ (x : ℝ), r * f' (x - y) * h x) - r * j * h y) y
  simp only [mul_assoc, integral_const_mul]
  --> ⊢ HasDerivAt (fun y => r * ∫ (a : ℝ), f (a - y) * h a) (-(r * ∫ (a : ℝ), f' (a - y) * h a) - r * (j * h y)) y
  exact ((a.4 h C y m l c).const_mul r).congr_deriv (by ring)
lemma Jump.sum {ι} (s : Finset ι) {f f' : ι → ℝ → ℝ} {j : ι → ℝ} (h : ∀ i ∈ s, Jump (f i) (f' i) (j i)) :
    Jump (fun x => ∑ i ∈ s, f i x) (fun x => ∑ i ∈ s, f' i x) (∑ i ∈ s, j i) := by
  induction s using Finset.cons_induction with
  --> h : ∀ i ∈ ∅, Jump (f i) (f' i) (j i)
  --> ⊢ Jump (fun x => ∑ i ∈ ∅, f i x) (fun x => ∑ i ∈ ∅, f' i x) (∑ i ∈ ∅, j i)
  | empty => exact ⟨.zero, .zero, fun _ _ => continuousAt_const, by simp [hasDerivAt_const]⟩
  --> a : ι;  h✝ : a ∉ s
  --> ih : (∀ i ∈ s, Jump (f i) (f' i) (j i)) → Jump (fun x => ∑ i ∈ s, f i x) (fun x => ∑ i ∈ s, f' i x) (∑ i ∈ s, j i)
  --> h : ∀ i ∈ cons a s h✝, Jump (f i) (f' i) (j i)
  --> ⊢ Jump (fun x => ∑ i ∈ cons a s h✝, f i x) (fun x => ∑ i ∈ cons a s h✝, f' i x) (∑ i ∈ cons a s h✝, j i)
  | cons a s _ ih => simp only [sum_cons]; /-> ⊢ Jump (fun x => f a x + ∑ i ∈ s, f i x) (fun x => f' a x + ∑ i ∈ s, f' i x) (j a + ∑ i ∈ s, j i) -/ exact (h a (by simp)).add (ih fun i hi => h i (by simp [hi]))
lemma Good.neg {f} (h : Good f) : Good fun x => f (-x) :=
  ⟨h.1.comp measurable_neg, h.2.imp fun C k x => by simpa [wt] using k (-x)⟩
lemma Jump.neg {f f' j} (a : Jump f f' j) : Jump (fun x => f (-x)) (fun x => -1 * f' (-x)) (-j) := by
  refine ⟨a.1.neg, a.2.neg.smul _, fun x h => (a.3 (-x) (by simpa)).comp continuousAt_neg, fun h C y m l c => ?_⟩
  --> h : ℝ → ℝ;  C y : ℝ;  m : Measurable h;  l : ∀ (x : ℝ), |h x| ≤ C;  c : ContinuousAt h y
  --> ⊢ HasDerivAt (fun y => ∫ (x : ℝ), f (-(x - y)) * h x) ((-∫ (x : ℝ), -1 * f' (-(x - y)) * h x) - -j * h y) y
  have e (f : ℝ → ℝ) (y) : ∫ x, f (-(x - y)) * h x = ∫ x, f (x - -y) * h (-x) := by
    rw [← integral_neg_eq_self]; congr 1; ext x; congr 2; /-> x : ℝ  ⊢ -(-x - y) = x - -y -/ ring
  simp only [mul_assoc, integral_const_mul, e]
  --> ⊢ HasDerivAt (fun y => ∫ (x : ℝ), f (x - -y) * h (-x)) (-(-1 * ∫ (x : ℝ), f' (x - -y) * h (-x)) - -j * h y) y
  exact ((a.4 (fun x => h (-x)) C (-y) (m.comp measurable_neg) (fun _ => l _) (c.comp_of_eq continuousAt_neg (neg_neg y))).comp y
    (hasDerivAt_neg y)).congr_deriv (by rw [neg_neg]; /-> ⊢ ((-∫ (x : ℝ), f' (x - -y) * h (-x)) - j * h y) * -1 = -(-1 * ∫ (x : ℝ), f' (x - -y) * h (-x)) - -j * h y -/ ring)

lemma Jump.tendsto {f f' j} (a : Jump f f' j) {l : Filter ℝ} [l.IsCountablyGenerated] {y C} (hl : l ≤ 𝓝 y) {G : ℝ → ℝ → ℝ} {H : ℝ → ℝ}
    (m : ∀ t, Measurable (G t)) (b : ∀ t x, |G t x| ≤ C) (c : ∀ x, Tendsto (G · x) l (𝓝 (H x))) :
    Tendsto (fun t => ∫ x, f (x - t) * G t x) l (𝓝 (∫ x, f (x - y) * H x)) := by
  obtain ⟨D, k⟩ := a.1.2
  --> D : ℝ;  k : ∀ (x : ℝ), |f x| ≤ D * wt x
  refine tendsto_integral_filter_of_dominated_convergence (fun x => |D| * (4 * wt (x - y)) * C)
    (.of_forall fun t => ((a.1.shift t).1.mul (m t)).aestronglyMeasurable) ?_
    ((((wt_int.comp_sub_right y).const_mul _).const_mul _).mul_const _) ?_
  --> ⊢ ∀ᶠ (n : ℝ) in l, ∀ᵐ (a : ℝ), ‖f (a - n) * G n a‖ ≤ |D| * (4 * wt (a - y)) * C
  · filter_upwards [hl (Ioo_mem_nhds (sub_one_lt y) (lt_add_one y))] with t ht
    --> t : ℝ;  ht : t ∈ Set.Ioo (y - 1) (y + 1)
    --> ⊢ ∀ᵐ (a : ℝ), ‖f (a - t) * G t a‖ ≤ |D| * (4 * wt (a - y)) * C
    refine .of_forall fun x => abs_mul_le ((k _).trans (mul_le_mul (le_abs_self _) ?_ (wt_pos _).le (abs_nonneg _))) (b t x)
    --> x : ℝ  ⊢ wt (x - t) ≤ 4 * wt (x - y)
    unfold wt; rw [← div_eq_mul_inv, inv_eq_one_div, div_le_div_iff₀ (by positivity) (by positivity)]
    --> ⊢ 1 * (1 + (x - y) ^ 2) ≤ 4 * (1 + (x - t) ^ 2)
    nlinarith [sq_nonneg (x - 2 * t + y), sq_nonneg (x - t), mul_pos (sub_pos.2 ht.1) (sub_pos.2 ht.2)]
  --> ⊢ ∀ᵐ (a : ℝ), Tendsto (fun n => f (a - n) * G n a) l (𝓝 (f (a - y) * H a))
  · filter_upwards [Measure.ae_ne volume y] with x hx
    --> x : ℝ;  hx : x ≠ y  ⊢ Tendsto (fun n => f (x - n) * G n x) l (𝓝 (f (x - y) * H x))
    exact ((a.3 _ (sub_ne_zero.2 hx)).tendsto.comp (tendsto_const_nhds.sub (tendsto_id'.2 hl))).mul (c x)
lemma Jump.leibniz {f f' j} (a : Jump f f' j) {F F' : ℝ → ℝ → ℝ} {y C D} (m : ∀ t, Measurable (F t)) (b : ∀ t x, |F t x| ≤ C)
    (b' : ∀ t x, |F' t x| ≤ D) (d : ∀ t x, HasDerivAt (F · x) (F' t x) t) (c : ContinuousAt (F y) y) :
    HasDerivAt (fun t => ∫ x, f (x - t) * F t x) ((∫ x, f (x - y) * F' y x) - (∫ x, f' (x - y) * F y x) - j * F y y) y := by
  have : HasDerivAt (fun t => (∫ x, f (x - t) * F t x) - ∫ x, f (x - t) * F y x) (∫ x, f (x - y) * F' y x) y := by
    rw [hasDerivAt_iff_tendsto_slope]
    --> ⊢ Tendsto (slope … y) (𝓝[≠] y) (𝓝 (∫ (x : ℝ), f (x - y) * F' y x))
    refine (a.tendsto (G := fun t x => slope (F · x) y t) (C := D) nhdsWithin_le_nhds (fun t => ?_) (fun t x => ?_)
      fun x => hasDerivAt_iff_tendsto_slope.1 (d y x)).congr fun t => ?_ <;> simp only [slope_def_field]
    --> t : ℝ  ⊢ Measurable fun x => (F t x - F y x) / (t - y)
    · exact ((m t).sub (m y)).div_const _
    --> t x : ℝ  ⊢ |(F t x - F y x) / (t - y)| ≤ D
    · rw [abs_div]; refine div_le_of_le_mul₀ (abs_nonneg _) ((abs_nonneg _).trans (b' 0 0)) ?_
      --> ⊢ |F t x - F y x| ≤ D * |t - y|
      exact convex_univ.norm_image_sub_le_of_norm_hasDerivWithin_le (f := (F · x)) (fun t _ => (d t x).hasDerivWithinAt) (fun t _ => b' t x) trivial trivial
    --> t : ℝ
    --> ⊢ ∫ (x : ℝ), f (x - t) * ((F t x - F y x) / (t - y)) = (((∫ (x : ℝ), f (x - t) * F t x) - ∫ (x : ℝ), f (x - t) * F y x) - ((∫ (x : ℝ), f (x - y) * F y x) - ∫ (x : ℝ), f (x - y) * F y x)) / (t - y)
    · simp only [← mul_div_assoc, integral_div, mul_sub, sub_self, sub_zero]
      --> ⊢ (∫ (a : ℝ), f (a - t) * F t a - f (a - t) * F y a) / (t - y) = … / (t - y)
      rw [integral_sub ((a.1.shift t).mul_bdd (m t) (b t)).int ((a.1.shift t).mul_bdd (m y) (b y)).int]
  have := this.fun_add (a.4 _ C y (m y) (b y) c)
  --> this : HasDerivAt (fun i => ((∫ (x : ℝ), f (x - i) * F i x) - ∫ (x : ℝ), f (x - i) * F y x) + ∫ (x : ℝ), f (x - i) * F y x) ((∫ (x : ℝ), f (x - y) * F' y x) + ((-∫ (x : ℝ), f' (x - y) * F y x) - j * F y y)) y
  simp only [sub_add_cancel] at this; /-> this : HasDerivAt (fun i => ∫ (x : ℝ), f (x - i) * F i x) … y -/ exact this.congr_deriv (by ring)

def Bdd {ι : Type} (F : ι → V) : Prop := ∃ N C, ∀ i, Dom N C (F i).f
section
variable {ι : Type} {F G : ι → V}
lemma Bdd.const (F : V) : Bdd fun _ : ι => F := let ⟨_, _, h⟩ := F.dom; ⟨_, _, fun _ => h⟩
lemma Bdd.add (a : Bdd F) (b : Bdd G) : Bdd fun i => F i + G i := let ⟨_, _, a⟩ := a; let ⟨_, _, b⟩ := b; ⟨_, _, fun i => (a i).add (b i)⟩
lemma Bdd.smul (a : Bdd F) (c : ℝ) : Bdd fun i => c • F i := let ⟨_, _, a⟩ := a; ⟨_, _, fun i => (a i).smul c⟩
lemma Bdd.sub (a : Bdd F) (b : Bdd G) : Bdd fun i => F i - G i := by simpa [sub_eq_add_neg] using a.add (b.smul (-1))
lemma Bdd.psi {κ : Type} (a : Bdd F) (e : κ → ι) (x : κ → ℝ) (σ : κ → Fin 2) : Bdd fun i => psi (x i) (σ i) (F (e i)) :=
  let ⟨_, _, a⟩ := a; ⟨_, _, fun i => (a (e i)).psi (x i, σ i)⟩
lemma Bdd.ann {F : ℝ → V} {f} (a : Bdd F) (hf : Good f) (σ) : Bdd fun y => ann (fun x => f (x - y)) σ (F y) := by
  obtain ⟨N, C, a⟩ := a; obtain ⟨D, k⟩ := hf.bdd
  --> N : ℕ;  C : ℝ;  a : ∀ (i : ℝ), Dom N C (F i).f;  D : ℝ;  k : ∀ (x : ℝ), |f x| ≤ D
  exact ⟨N, D * C * ∫ x, wt x, fun y n z => by rw [ann_f (hf.shift y)]; /-> y : ℝ;  n : ℕ;  z : Fin n → X  ⊢ |∫ (x : ℝ), f (x - y) * (F y).f (n + 1) (Fin.cons (x, σ) z)| ≤ (D * C * ∫ (x : ℝ), wt x) * wts z ∧ (N ≤ n → ∫ (x : ℝ), f (x - y) * (F y).f (n + 1) (Fin.cons (x, σ) z) = 0) -/ exact (a y).ann (fun x => k (x - y)) σ n z⟩
lemma Bdd.ip (a : Bdd F) (b : Bdd G) : ∃ C, ∀ i, |ip (F i) (G i)| ≤ C := by
  obtain ⟨N, C, a⟩ := a; obtain ⟨_, D, b⟩ := b
  --> N : ℕ;  C : ℝ;  a : ∀ (i : ι), Dom N C (F i).f;  w✝ : ℕ;  D : ℝ;  b : ∀ (i : ι), Dom w✝ D (G i).f
  refine ⟨∑ n ∈ range N, (∫ z : Fin n → X, C * wts z * D) * |(n.factorial : ℝ)⁻¹|, fun i => ?_⟩
  --> i : ι
  --> ⊢ |(W.ip (F i)) (G i)| ≤ ∑ n ∈ range N, (∫ (z : Fin n → X), C * wts z * D) * |(↑n.factorial)⁻¹|
  rw [ip_eq (a i)]
  --> ⊢ |∑ n ∈ range N, lev n (F i) (G i) / ↑n.factorial| ≤ …
  exact abs_sum_le fun n _ => abs_mul_le (abs_int_le (((wts_int n).const_mul C).mul_const D) fun z => abs_mul_le (a i n z).1 ((b i).le n z)) le_rfl
end

/-- A family of continuous states, and its derivative. -/
structure Fam (F F' : ℝ → V) : Prop where
  bdd : Bdd F
  bdd' : Bdd F'
  cont : ∀ y n, Continuous ((F y).f n)
  der : ∀ y n z, HasDerivAt (fun t => (F t).f n z) ((F' y).f n z) y
lemma Fam.const {F : V} (h : ∀ n, Continuous (F.f n)) : Fam (fun _ => F) fun _ => 0 :=
  ⟨.const _, .const _, fun _ => h, fun _ _ _ => hasDerivAt_const _ _⟩
@[fun_prop] lemma cont_cons {α} [TopologicalSpace α] {n} {f : α → X} {g : α → Fin n → X} (hf : Continuous f) (hg : Continuous g) :
    Continuous fun a => (Fin.cons (f a) (g a) : Fin (n+1) → X) :=
  continuous_pi (Fin.cases hf fun i => continuous_pi_iff.1 hg i)
lemma Fam.psi {F F'} (h : Fam F F') (x σ) : Fam (fun y => psi x σ (F y)) fun y => psi x σ (F' y) :=
  ⟨h.1.psi id _ _, h.2.psi id _ _, fun y n => (h.3 y (n+1)).comp (cont_cons continuous_const continuous_id), fun _ _ _ => h.4 _ _ _⟩
lemma Fam.ann {F F' f f' j} (h : Fam F F') (a : Jump f f' j) (σ) : Fam (fun y => ann (fun x => f (x - y)) σ (F y))
    fun y => ann (fun x => f (x - y)) σ (F' y) - ann (fun x => f' (x - y)) σ (F y) - j • W.psi y σ (F y) := by
  obtain ⟨_, C, b⟩ := h.1; obtain ⟨_, D, b'⟩ := h.2
  --> w✝¹ : ℕ;  C : ℝ;  b : ∀ (i : ℝ), Dom w✝¹ C (F i).f;  w✝ : ℕ;  D : ℝ
  --> b' : ∀ (i : ℝ), Dom w✝ D (F' i).f
  refine ⟨h.1.ann a.1 σ, ((h.2.ann a.1 σ).sub (h.1.ann a.2 σ)).sub ((h.1.psi id id _).smul j), fun y n => ?_, fun y n z => ?_⟩
  --> y : ℝ;  n : ℕ  ⊢ Continuous (((W.ann (fun x => f (x - y)) σ) (F y)).f n)
  all_goals have hc := h.3 y (n+1)
  --> hc : Continuous ((F y).f (n + 1))
  · rw [funext (ann_f (a.1.shift y) σ _ n)]
    --> ⊢ Continuous fun x => ∫ (x_1 : ℝ), f (x_1 - y) * (F y).f (n + 1) (Fin.cons (x_1, σ) x)
    exact continuous_of_dominated (bound := fun x => |f (x - y)| * C) (fun z => ((a.1.shift y).mul (V.good ..)).int.1)
      (fun z => .of_forall fun x => abs_mul_le le_rfl ((b y).le _ _)) ((a.1.shift y).int.abs.mul_const C) (.of_forall fun x => by fun_prop)
  --> z : Fin n → X;  hc : Continuous ((F y).f (n + 1))
  --> ⊢ HasDerivAt (fun t => ((W.ann (fun x => f (x - t)) σ) (F t)).f n z) (((W.ann (fun x => f (x - y)) σ) (F' y) - (W.ann (fun x => f' (x - y)) σ) (F y) - j • (W.psi y σ) (F y)).f n z) y
  · simp only [V.sub_f, V.smul_f, ann_f (a.1.shift _), ann_f (a.2.shift _), psi_f]
    --> ⊢ HasDerivAt (fun t => ∫ (x : ℝ), f (x - t) * (F t).f (n + 1) (Fin.cons (x, σ) z)) (((∫ (x : ℝ), f (x - y) * (F' y).f (n + 1) (Fin.cons (x, σ) z)) - ∫ (x : ℝ), f' (x - y) * (F y).f (n + 1) (Fin.cons (x, σ) z)) - j * (F y).f (n + 1) (Fin.cons (y, σ) z)) y
    exact a.leibniz (F := fun t x => (F t).f (n+1) (Fin.cons (x, σ) z)) (fun t => (V.good ..).1) (fun t x => (b t).le _ _)
      (fun t x => (b' t).le _ _) (fun t x => h.4 _ _ _) (Continuous.continuousAt (by fun_prop))
lemma Fam.ip {F F' G G'} (h : Fam F F') (k : Fam G G') (y) :
    HasDerivAt (fun t => ip (F t) (G t)) (ip (F' y) (G y) + ip (F y) (G' y)) y := by
  obtain ⟨N, C, a⟩ := h.1; obtain ⟨N', C', a'⟩ := h.2; obtain ⟨_, D, b⟩ := k.1; obtain ⟨_, D', b'⟩ := k.2
  --> N : ℕ;  C : ℝ;  a : ∀ (i : ℝ), Dom N C (F i).f;  N' : ℕ;  C' : ℝ;  a' : ∀ (i : ℝ), Dom N' C' (F' i).f
  --> w✝¹ : ℕ;  D : ℝ;  b : ∀ (i : ℝ), Dom w✝¹ D (G i).f;  w✝ : ℕ;  D' : ℝ
  --> b' : ∀ (i : ℝ), Dom w✝ D' (G' i).f
  have e (t G) := ip_eq (F := F t) (N := N + N') (C := C) (fun n z => ⟨(a t n z).1, fun _ => (a t n z).2 (by omega)⟩) G
  --> e : ∀ (t : ℝ) (G : V), (W.ip (F t)) G = ∑ n ∈ range (N + N'), lev n (F t) G / ↑n.factorial
  rw [ip_eq (F := F' y) (N := N + N') (C := C') fun n z => ⟨(a' y n z).1, fun _ => (a' y n z).2 (by omega)⟩]
  --> ⊢ HasDerivAt (fun t => (W.ip (F t)) (G t)) (∑ n ∈ range (N + N'), lev n (F' y) (G y) / ↑n.factorial + (W.ip (F y)) (G' y)) y
  simp only [e, ← sum_add_distrib, ← add_div]
  --> ⊢ HasDerivAt (fun t => ∑ n ∈ range (N + N'), lev n (F t) (G t) / ↑n.factorial) (∑ x ∈ range (N + N'), (lev x (F' y) (G y) + lev x (F y) (G' y)) / ↑x.factorial) y
  refine .fun_sum fun n _ => .div_const ?_ _
  --> n : ℕ;  x✝ : n ∈ range (N + N')
  --> ⊢ HasDerivAt (fun t => lev n (F t) (G t)) (lev n (F' y) (G y) + lev n (F y) (G' y)) y
  simp only [lev]; rw [← integral_add (V.int ..) (V.int ..)]
  --> ⊢ HasDerivAt (fun t => ∫ (z : Fin n → X), (F t).f n z * (G t).f n z) (∫ (a : Fin n → X), (F' y).f n a * (G y).f n a + (F y).f n a * (G' y).f n a) y
  exact (hasDerivAt_integral_of_dominated_loc_of_deriv_le (F' := fun t z => (F' t).f n z * (G t).f n z + (F t).f n z * (G' t).f n z)
    (bound := fun z => C' * wts z * D + C * wts z * D') univ_mem (.of_forall fun t => (V.int ..).1) (V.int ..) ((V.int ..).add (V.int ..)).1
    (.of_forall fun z t _ => (abs_add_le _ _).trans (add_le_add (abs_mul_le (a' t n z).1 ((b t).le n z)) (abs_mul_le (a t n z).1 ((b' t).le n z))))
    ((((wts_int n).const_mul _).mul_const _).add (((wts_int n).const_mul _).mul_const _)) (.of_forall fun z t _ => (h.4 t n z).mul (k.4 t n z))).2
lemma cont_density {F G : V} (h : ∀ n, Continuous (F.f n)) (k : ∀ n, Continuous (G.f n)) (σ) :
    Continuous fun x => ip (psi x σ F) (psi x σ G) := by
  obtain ⟨N, C, a⟩ := F.dom; obtain ⟨_, D, b⟩ := G.dom
  --> N : ℕ;  C : ℝ;  a : Dom N C F.f;  w✝ : ℕ;  D : ℝ;  b : Dom w✝ D G.f
  simp only [fun x => ip_eq (F := psi x σ F) (a.psi (x, σ))]
  --> ⊢ Continuous fun x => ∑ n ∈ range N, lev n ((psi x σ) F) ((psi x σ) G) / ↑n.factorial
  refine continuous_finset_sum _ fun n _ => .div_const ?_ _
  --> n : ℕ;  x✝ : n ∈ range N  ⊢ Continuous fun x => lev n ((psi x σ) F) ((psi x σ) G)
  have := h (n+1); have := k (n+1)
  --> this✝ : Continuous (F.f (n + 1));  this : Continuous (G.f (n + 1))
  exact continuous_of_dominated (fun x => (V.int ..).1) (fun x => .of_forall fun z => abs_mul_le (a.psi (x, σ) n z).1 (b.le _ _))
    (((wts_int n).const_mul _).mul_const _) (.of_forall fun z => by simp only [psi_f]; /-> z : Fin n → X  ⊢ Continuous fun x => F.f (n + 1) (Fin.cons (x, σ) z) * G.f (n + 1) (Fin.cons (x, σ) z) -/ fun_prop)
def dens (bg : ℝ → ℝ) (F G : V) (x : ℝ) : ℝ := ∑ σ, ip (psi x σ F) (psi x σ G) - bg x * ip F G
lemma ip_Phi_int {bg g} (hb : Good bg) (hg : Good g) (F G) :
    Integrable (fun x => g x * dens bg F G x) ∧ ip F (Phi bg g G) = ∫ x, g x * dens bg F G x := by
  obtain ⟨a, b⟩ := ip_dG hg F G
  --> a : ∀ (σ : Fin 2), Integrable (fun x => g x * (ip ((psi x σ) F)) ((psi x σ) G)) volume
  --> b : (ip F) ((dG g) G) = ∑ σ, ∫ (x : ℝ), g x * (ip ((psi x σ) F)) ((psi x σ) G)
  have c := integrable_finset_sum univ fun σ _ => a σ; have d := (hg.mul hb).int.mul_const (ip F G)
  --> c : Integrable (fun a => ∑ i, g a * (ip ((psi a i) F)) ((psi a i) G)) volume
  --> d : Integrable (fun x => g x * bg x * (ip F) G) volume
  simp only [dens, mul_sub, mul_sum, ← mul_assoc]; refine ⟨c.sub d, ?_⟩
  --> ⊢ (ip F) ((Phi bg g) G) = ∫ (x : ℝ), ∑ i, g x * (ip ((psi x i) F)) ((psi x i) G) - g x * bg x * (ip F) G
  rw [integral_sub c d, integral_finset_sum _ fun σ _ => a σ, ← b, integral_mul_const]; /-> ⊢ (ip F) ((Phi bg g) G) = (ip F) ((dG g) G) - (∫ (a : ℝ), g a * bg a ∂volume) * (ip F) G -/ simp [Phi]
lemma Bdd.dens {bg} {F G : ℝ → V} (a : Bdd F) (b : Bdd G) (hb : Good bg) : ∃ C, ∀ t x, |dens bg (F t) (G t) x| ≤ C := by
  obtain ⟨C, c⟩ := (a.psi (κ := ℝ × X) (·.1) (·.2.1) (·.2.2)).ip (b.psi (·.1) (·.2.1) (·.2.2))
  --> C : ℝ;  c : ∀ (i : ℝ × X), |(W.ip ((W.psi i.2.1 i.2.2) (F i.1))) ((W.psi i.2.1 i.2.2) (G i.1))| ≤ C
  obtain ⟨D, d⟩ := a.ip b; obtain ⟨E, e⟩ := hb.bdd
  --> D : ℝ;  d : ∀ (i : ℝ), |(W.ip (F i)) (G i)| ≤ D;  E : ℝ;  e : ∀ (x : ℝ), |bg x| ≤ E
  exact ⟨_, fun t x => (abs_sub _ _).trans (add_le_add (abs_sum_le fun σ _ => c (t, x, σ)) (abs_mul_le (e x) (d t)))⟩
lemma Fam.phi {F F' G G' g g' j bg y} (h : Fam F F') (k : Fam G G') (a : Jump g g' j) (hb : Good bg) (hy : ContinuousAt bg y) :
    HasDerivAt (fun t => W.ip (F t) (Phi bg (fun x => g (x - t)) (G t)))
      (W.ip (F' y) (Phi bg (fun x => g (x - y)) (G y)) + W.ip (F y) (Phi bg (fun x => g (x - y)) (G' y))
        - W.ip (F y) (Phi bg (fun x => g' (x - y)) (G y)) - j * dens bg (F y) (G y) y) y := by
  obtain ⟨_, b⟩ := h.1.dens k.1 hb; obtain ⟨_, c⟩ := h.2.dens k.1 hb; obtain ⟨_, d⟩ := h.1.dens k.2 hb
  --> b : ∀ (t x : ℝ), |dens bg (F t) (G t) x| ≤ w✝²;  c : ∀ (t x : ℝ), |dens bg (F' t) (G t) x| ≤ w✝¹
  --> d : ∀ (t x : ℝ), |dens bg (F t) (G' t) x| ≤ w✝
  have e (t) := ip_Phi_int hb (a.1.shift t)
  --> e : ∀ (t : ℝ) (F G : V), Integrable (fun x => g (x - t) * dens bg F G x) volume ∧ (W.ip F) ((Phi bg fun x => g (x - t)) G) = ∫ (x : ℝ), g (x - t) * dens bg F G x
  have hc (t) := continuous_finset_sum univ fun σ _ => cont_density (h.3 t) (k.3 t) σ
  --> hc : ∀ (t : ℝ), Continuous fun a => ∑ i, (W.ip ((W.psi a i) (F t))) ((W.psi a i) (G t))
  simp only [(e _ _ _).2, (ip_Phi_int hb (a.2.shift y) _ _).2]
  --> ⊢ HasDerivAt (fun t => ∫ (x : ℝ), g (x - t) * dens bg (F t) (G t) x) ((((∫ (x : ℝ), g (x - y) * dens bg (F' y) (G y) x) + ∫ (x : ℝ), g (x - y) * dens bg (F y) (G' y) x) - ∫ (x : ℝ), g' (x - y) * dens bg (F y) (G y) x) - j * dens bg (F y) (G y) y) y
  rw [← integral_add (e ..).1 (e ..).1]; simp only [← mul_add]
  --> ⊢ HasDerivAt … (((∫ (a : ℝ), g (a - y) * (dens bg (F' y) (G y) a + dens bg (F y) (G' y) a)) - …) - j * dens bg (F y) (G y) y) y
  refine a.leibniz (F := fun t => dens bg (F t) (G t)) (fun t => (hc t).measurable.sub (hb.1.mul_const _)) b
    (fun t x => (abs_add_le _ _).trans (add_le_add (c t x) (d t x))) (fun t x => ?_) ((hc y).continuousAt.sub (hy.mul_const _))
  --> t x : ℝ
  --> ⊢ HasDerivAt (fun x_1 => dens bg (F x_1) (G x_1) x) (dens bg (F' t) (G t) x + dens bg (F t) (G' t) x) t
  refine ((HasDerivAt.fun_sum fun σ _ => (h.psi x σ).ip (k.psi x σ) t).sub ((h.ip k t).const_mul _)).congr_deriv ?_
  --> ⊢ ∑ i, ((W.ip ((W.psi x i) (F' t))) ((W.psi x i) (G t)) + (W.ip ((W.psi x i) (F t))) ((W.psi x i) (G' t))) - bg x * ((W.ip (F' t)) (G t) + (W.ip (F t)) (G' t)) = dens bg (F' t) (G t) x + dens bg (F t) (G' t) x
  simp only [dens, sum_add_distrib]; /-> ⊢ ∑ x_1, (W.ip ((W.psi x x_1) (F' t))) ((W.psi x x_1) (G t)) + ∑ x_1, (W.ip ((W.psi x x_1) (F t))) ((W.psi x x_1) (G' t)) - … = ∑ σ, (W.ip ((W.psi x σ) (F' t))) ((W.psi x σ) (G t)) - bg x * (W.ip (F' t)) (G t) + (∑ σ, (W.ip ((W.psi x σ) (F t))) ((W.psi x σ) (G' t)) - bg x * (W.ip (F t)) (G' t)) -/ ring

end W
end

/-! ## Damped waves, and orthonormal bases of them that are closed under differentiation -/
noncomputable section
namespace W
open Finset Filter Topology

def cas (α β x : ℝ) : ℝ := Real.exp (-α * x) * (Real.cos (β * x) + Real.sin (β * x))
@[fun_prop] lemma cas_cont (α β) : Continuous (cas α β) := by unfold cas; /-> ⊢ Continuous fun x => Real.exp (-α * x) * (Real.cos (β * x) + Real.sin (β * x)) -/ fun_prop
lemma cas_le (α β x) : |cas α β x| ≤ Real.exp (-α * x) * 2 :=
  abs_mul_le (Real.abs_exp _).le (by linarith [abs_add_le (Real.cos (β * x)) (Real.sin (β * x)), Real.abs_cos_le_one (β * x), Real.abs_sin_le_one (β * x)])
lemma cas_der (α β x) : HasDerivAt (cas α β) (-α * cas α β x + β * cas α (-β) x) x := by
  have a := hasDerivAt_const_mul (x := x) (-α); have b := hasDerivAt_const_mul (x := x) β
  --> a : HasDerivAt (fun y => -α * y) (-α) x;  b : HasDerivAt (fun y => β * y) β x
  exact (a.exp.mul (b.cos.fun_add b.sin)).congr_deriv (by simp [cas]; /-> ⊢ -(Real.exp (-(α * x)) * α * (Real.cos (β * x) + Real.sin (β * x))) + Real.exp (-(α * x)) * (-(Real.sin (β * x) * β) + Real.cos (β * x) * β) = -(α * (Real.exp (-(α * x)) * (Real.cos (β * x) + Real.sin (β * x)))) + β * (Real.exp (-(α * x)) * (Real.cos (β * x) + -Real.sin (β * x))) -/ ring)
lemma cas_int {α} (h : 0 < α) (β y) : IntegrableOn (cas α β) (Set.Ioi y) :=
  int_of_le ((exp_neg_integrableOn_Ioi y h).mul_const 2) (cas_cont ..).measurable (cas_le α β)
def side (α β x : ℝ) : ℝ := if 0 < x then cas α β x else 0
lemma side_good {α} (h : 0 < α) (β) : Good (side α β) := by
  refine ⟨.ite measurableSet_Ioi (cas_cont ..).measurable measurable_const, 2 + 4 / α ^ 2, fun x => ?_⟩
  --> x : ℝ  ⊢ |side α β x| ≤ (2 + 4 / α ^ 2) * wt x
  have := wt_pos x
  --> this : 0 < wt x
  unfold side; split_ifs with hx; swap; simp only [abs_zero]; /-> hx : ¬0 < x  ⊢ 0 ≤ (2 + 4 / α ^ 2) * wt x -/ positivity
  --> hx : 0 < x  ⊢ |cas α β x| ≤ (2 + 4 / α ^ 2) * wt x
  refine (cas_le ..).trans ?_
  --> ⊢ Real.exp (-α * x) * 2 ≤ (2 + 4 / α ^ 2) * wt x
  have := Real.quadratic_le_exp_of_nonneg (mul_pos h hx).le
  --> this : 1 + α * x + (α * x) ^ 2 / 2 ≤ Real.exp (α * x)
  rw [neg_mul, Real.exp_neg, inv_mul_eq_div, wt, ← div_eq_mul_inv, div_le_div_iff₀ (by positivity) (by positivity)]
  --> ⊢ 2 * (1 + x ^ 2) ≤ (2 + 4 / α ^ 2) * Real.exp (α * x)
  have e : 4 / α ^ 2 * ((α * x) ^ 2 / 2) = 2 * x ^ 2 := by field_simp; /-> ⊢ 4 = 2 ^ 2 -/ ring
  have := mul_le_mul_of_nonneg_left (show (α * x) ^ 2 / 2 ≤ Real.exp (α * x) by nlinarith [mul_pos h hx]) (show 0 ≤ 4 / α ^ 2 by positivity)
  --> this : 4 / α ^ 2 * ((α * x) ^ 2 / 2) ≤ 4 / α ^ 2 * Real.exp (α * x)
  nlinarith [Real.one_le_exp (mul_pos h hx).le]
lemma side_jump {α} (ha : 0 < α) (β) : Jump (side α β) (fun x => -α * side α β x + β * side α (-β) x) 1 := by
  refine ⟨side_good ha β, ((side_good ha _).smul _).add ((side_good ha _).smul _), fun x hx => ?_, fun h C y m l c => ?_⟩
  --> x : ℝ;  hx : x ≠ 0  ⊢ ContinuousAt (side α β) x
  · rcases hx.lt_or_gt with hx | hx
    --> hx : x < 0
    · exact continuousAt_const.congr ((gt_mem_nhds hx).mono fun t ht => (if_neg ht.not_gt).symm)
    --> hx : 0 < x
    · exact (cas_cont α β).continuousAt.congr ((lt_mem_nhds hx).mono fun t ht => (if_pos ht).symm)
  --> h : ℝ → ℝ;  C y : ℝ;  m : Measurable h;  l : ∀ (x : ℝ), |h x| ≤ C;  c : ContinuousAt h y
  --> ⊢ HasDerivAt (fun y => ∫ (x : ℝ), side α β (x - y) * h x) ((-∫ (x : ℝ), (-α * side α β (x - y) + β * side α (-β) (x - y)) * h x) - 1 * h y) y
  have i (β y) : IntegrableOn (fun x => cas α β x * h x) (Set.Ioi y) := (cas_int ha β y).mul_bdd m.aestronglyMeasurable (.of_forall l)
  have d (β) : HasDerivAt (fun y => ∫ x in Set.Ioi y, cas α β x * h x) (-(cas α β y * h y)) y := by
    have := (intervalIntegral.integral_hasDerivAt_right (f := fun x => cas α β x * h x) (a := y) .refl
      ((cas_cont α β).measurable.mul m).stronglyMeasurable.stronglyMeasurableAtFilter ((cas_cont α β).continuousAt.mul c)).const_sub
      (∫ x in Set.Ioi y, cas α β x * h x)
    --> this : HasDerivAt (fun x => (∫ (x : ℝ) in Set.Ioi y, cas α β x * h x) - ∫ (x : ℝ) in y..x, cas α β x * h x) (-(cas α β y * h y)) y
    simpa only [← intervalIntegral.integral_Ioi_sub_Ioi' (i β y) (i β _), sub_sub_cancel] using this
  have e (β y) : ∫ x, side α β (x - y) * h x = Real.exp (α * y) * (Real.cos (β * y) * (∫ x in Set.Ioi y, cas α β x * h x)
      - Real.sin (β * y) * ∫ x in Set.Ioi y, cas α (-β) x * h x) := by
    rw [← integral_const_mul, ← integral_const_mul, ← integral_sub ((i _ _).const_mul _) ((i _ _).const_mul _), ← integral_const_mul,
      ← integral_indicator measurableSet_Ioi]
    --> ⊢ ∫ (x : ℝ), side α β (x - y) * h x = ∫ (x : ℝ), (Set.Ioi y).indicator (fun a => Real.exp (α * y) * (Real.cos (β * y) * (cas α β a * h a) - Real.sin (β * y) * (cas α (-β) a * h a))) x
    congr 1; ext x; simp only [side, Set.indicator, Set.mem_Ioi, sub_pos]; split_ifs; swap; /-> x : ℝ;  h✝ : ¬y < x  ⊢ 0 * h x = 0 -/ simp
    --> x : ℝ;  h✝ : y < x
    --> ⊢ cas α β (x - y) * h x = Real.exp (α * y) * (Real.cos (β * y) * (cas α β x * h x) - Real.sin (β * y) * (cas α (-β) x * h x))
    simp only [cas, mul_sub, neg_mul, sub_neg_eq_add, Real.exp_add, Real.cos_sub, Real.sin_sub, Real.cos_neg, Real.sin_neg]; ring
  have j (β) := (((side_good ha β).shift y).mul_bdd m l).int
  --> j : ∀ (β : ℝ), Integrable (fun x => side α β (x - y) * h x) volume
  simp only [add_mul, mul_assoc]; rw [integral_add ((j _).const_mul _) ((j _).const_mul _)]; simp only [integral_const_mul, e]
  have a := hasDerivAt_const_mul (x := y) α; have b := hasDerivAt_const_mul (x := y) β
  --> a : HasDerivAt (fun y => α * y) α y;  b : HasDerivAt (fun y => β * y) β y  ⊢ (long)
  refine (a.exp.mul ((b.cos.fun_mul (d β)).fun_sub (b.sin.fun_mul (d (-β))))).congr_deriv ?_
  have : Real.exp (α * y) * (Real.cos (β * y) * cas α β y - Real.sin (β * y) * cas α (-β) y) = 1 := by
    simp only [cas, neg_mul, Real.exp_neg, Real.cos_neg, Real.sin_neg]; field_simp; /-> ⊢ Real.cos (y * β) * (Real.cos (y * β) + Real.sin (y * β)) - Real.sin (y * β) * (Real.cos (y * β) + -Real.sin (y * β)) = 1 -/ nlinarith [Real.sin_sq_add_cos_sq (β * y), Real.sin_sq_add_cos_sq (y * β)]
  simp only [neg_neg, neg_mul, Real.cos_neg, Real.sin_neg]; linear_combination (-h y) * this

def wave (α β p x : ℝ) : ℝ := side α β x + p * side α β (-x)
lemma wave_jump {α} (h : 0 < α) (β p) : Jump (wave α β p) (fun x => -α * wave α β (-p) x + β * wave α (-β) (-p) x) (1 - p) :=
  ((side_jump h β).add ((side_jump h β).neg.smul p)).congr (fun _ => rfl) (fun _ => by unfold wave; ring) (by ring)
lemma wave_good {α} (h : 0 < α) (β p) : Good (wave α β p) := (wave_jump h β p).1
lemma wave_int {α} (h : 0 < α) (β p) : ∫ x, wave α β p x = (1 + p) * (α + β) / (α * α + β * β) := by
  have e (β) : -α * (∫ x, side α β x) + β * (∫ x, side α (-β) x) + 1 = 0 := by
    have := (side_jump h β).4 (fun _ => 1) 1 0 measurable_const (by simp) continuousAt_const
    --> this : HasDerivAt (fun y => ∫ (x : ℝ), side α β (x - y) * 1) ((-∫ (x : ℝ), (-α * side α β (x - 0) + β * side α (-β) (x - 0)) * 1) - 1 * 1) 0
    simp only [mul_one, sub_zero, integral_sub_right_eq_self (side α β)] at this
    --> this : HasDerivAt (fun y => ∫ (x : ℝ), side α β x ∂volume) ((-∫ (x : ℝ), -α * side α β x + β * side α (-β) x) - 1) 0
    have := this.unique (hasDerivAt_const _ _)
    --> this : (-∫ (x : ℝ), -α * side α β x + β * side α (-β) x) - 1 = 0
    rw [integral_add ((side_good h _).smul _).int ((side_good h _).smul _).int, integral_const_mul, integral_const_mul] at this; /-> this : -((-α * ∫ (a : ℝ), side α β a) + β * ∫ (a : ℝ), side α (-β) a) - 1 = 0 -/ linarith
  unfold wave; rw [integral_add (side_good h β).int ((side_good h β).neg.smul p).int, integral_const_mul, integral_neg_eq_self (side α β),
    eq_div_iff (by nlinarith [mul_self_nonneg β])]
  --> ⊢ ((∫ (a : ℝ), side α β a) + p * ∫ (x : ℝ), side α β x ∂volume) * (α * α + β * β) = (1 + p) * (α + β)
  have := e (-β); rw [neg_neg] at this; /-> this : ((-α * ∫ (x : ℝ), side α (-β) x) + -β * ∫ (x : ℝ), side α β x) + 1 = 0 -/ linear_combination (1 + p) * (-α * e β - β * this)
def mix (f : ℝ → ℝ) (a b : ℝ) : ℝ := (f (a + b) - f (-(a + b)) + f (a - b) + f (b - a)) / 2
lemma wave_mul (α β p α' β' p' x) : wave α β p x * wave α' β' p' x = mix (fun b => wave (α + α') b (p * p') x) β β' := by
  simp only [wave, side, mix]; split_ifs with a b; /-> a : 0 < x;  b : 0 < -x  ⊢ (cas α β x + p * cas α β (-x)) * (cas α' β' x + p' * cas α' β' (-x)) = (cas (α + α') (β + β') x + p * p' * cas (α + α') (β + β') (-x) - (cas (α + α') (-(β + β')) x + p * p' * cas (α + α') (-(β + β')) (-x)) + (cas (α + α') (β - β') x + p * p' * cas (α + α') (β - β') (-x)) + (cas (α + α') (β' - β) x + p * p' * cas (α + α') (β' - β) (-x))) / 2 -/ linarith
  --> a : 0 < x;  b : ¬0 < -x
  --> ⊢ (cas α β x + p * 0) * (cas α' β' x + p' * 0) = (cas (α + α') (β + β') x + p * p' * 0 - (cas (α + α') (-(β + β')) x + p * p' * 0) + (cas (α + α') (β - β') x + p * p' * 0) + (cas (α + α') (β' - β) x + p * p' * 0)) / 2
  all_goals simp only [cas, neg_add, add_mul, sub_mul, neg_mul, Real.exp_add, Real.cos_add, Real.sin_add, Real.cos_sub, Real.sin_sub, Real.cos_neg, Real.sin_neg, mul_zero]; ring
lemma wave_mul_int {α α' C} {f : ℝ → ℝ} (h : 0 < α + α') (m : Measurable f) (l : ∀ x, |f x| ≤ C) (β p β' p') :
    ∫ x, wave α β p x * wave α' β' p' x * f x = mix (fun b => ∫ x, wave (α + α') b (p * p') x * f x) β β' := by
  have i (b) := ((wave_good h b (p * p')).mul_bdd m l).int
  --> i : ∀ (b : ℝ), Integrable (fun x => wave (α + α') b (p * p') x * f x) volume
  simp only [wave_mul, mix, div_mul_eq_mul_div, integral_div, add_mul _ _ (f _), sub_mul _ _ (f _)]
  --> ⊢ (∫ (a : ℝ), wave (α + α') (β + β') (p * p') a * f a - wave (α + α') (-(β + β')) (p * p') a * f a + wave (α + α') (β - β') (p * p') a * f a + wave (α + α') (β' - β) (p * p') a * f a) / 2 = ((((∫ (x : ℝ), wave (α + α') (β + β') (p * p') x * f x) - ∫ (x : ℝ), wave (α + α') (-(β + β')) (p * p') x * f x) + ∫ (x : ℝ), wave (α + α') (β - β') (p * p') x * f x) + ∫ (x : ℝ), wave (α + α') (β' - β) (p * p') x * f x) / 2
  rw [integral_add, integral_add, integral_sub] <;> first | exact i _ | exact (i _).sub (i _) | exact ((i _).sub (i _)).add (i _)

/-- Gram and Schmidt, by way of the LDL factorisation of the overlaps. -/
lemma gram_schmidt {E} [AddCommGroup E] [Module ℝ E] (B : E →ₗ[ℝ] E →ₗ[ℝ] ℝ) (hB : ∀ x y, B x y = B y x) (n : ℕ) (e φ : ℕ → E) (u : ℕ → ℕ → ℝ)
    (hu : ∀ i < n, ∀ j ≤ i, u i j = B (e i) (e j) - ∑ k ∈ range j, u i k * u j k / u k k) (hp : ∀ i < n, 0 < u i i)
    (hφ : ∀ i < n, φ i = (√(u i i))⁻¹ • (e i - ∑ k ∈ range i, (u i k / √(u k k)) • φ k)) :
    ∀ i < n, ∀ j < n, B (φ i) (φ j) = if i = j then 1 else 0 := by
  have sq (i j) (h : j < n) : ∑ k ∈ range j, u j k / √(u k k) * (u i k / √(u k k)) = ∑ k ∈ range j, u i k * u j k / u k k :=
    sum_congr rfl fun k hk => by rw [div_mul_div_comm, Real.mul_self_sqrt (hp k (by grind)).le, mul_comm]
  have h1 (j) : ∀ i < n, j ≤ i → B (e i) (φ j) = u i j / √(u j j) := by
    induction j using Nat.strong_induction_on with | _ j ih
    --> ih : ∀ m < j, ∀ i < n, m ≤ i → (B (e i)) (φ m) = u i m / √(u m m)
    intro i hi hj; rw [hφ j (by omega)]; simp only [map_smul, map_sub, map_sum, smul_eq_mul]
    --> i : ℕ;  hi : i < n;  hj : j ≤ i
    --> ⊢ (√(u j j))⁻¹ * ((B (e i)) (e j) - ∑ x ∈ range j, u j x / √(u x x) * (B (e i)) (φ x)) = u i j / √(u j j)
    rw [sum_congr rfl fun k hk => by rw [ih k (by grind) i hi (by grind)], sq _ _ (by omega), ← hu i hi j hj]; /-> ⊢ (√(u j j))⁻¹ * u i j = u i j / √(u j j) -/ ring
  have h2 (i) : i < n → ∀ j ≤ i, B (φ j) (φ i) = if j = i then 1 else 0 := by
    induction i using Nat.strong_induction_on with | _ i ih
    --> ih : ∀ m < i, m < n → ∀ j ≤ m, (B (φ j)) (φ m) = if j = m then 1 else 0
    intro hi
    --> hi : i < n
    have h3 (j) (hj : j < i) : B (φ j) (φ i) = 0 := by
      have this (k) (hk : k ∈ range i) : B (φ j) (φ k) = if j = k then 1 else 0 := by
        rcases le_total j k with h | h
        --> h : j ≤ k
        · exact ih k (by grind) (by grind) j h
        --> h : k ≤ j
        · rw [hB, ih j hj (by omega) k h]; /-> ⊢ (if k = j then 1 else 0) = if j = k then 1 else 0 -/ simp only [eq_comm]
      rw [hφ i hi]; simp only [map_smul, map_sub, map_sum, smul_eq_mul]
      --> ⊢ (√(u i i))⁻¹ * ((B (φ j)) (e i) - ∑ x ∈ range i, u i x / √(u x x) * (B (φ j)) (φ x)) = 0
      rw [sum_congr rfl fun k hk => by rw [this k hk], hB, h1 j i hi hj.le]; /-> ⊢ (√(u i i))⁻¹ * (u i j / √(u j j) - ∑ k ∈ range i, u i k / √(u k k) * if j = k then 1 else 0) = 0 -/ simp [hj]
    intro j hj; split_ifs with h; swap; /-> j : ℕ;  hj : j ≤ i;  h : ¬j = i  ⊢ (B (φ j)) (φ i) = 0 -/ exact h3 j (by omega)
    --> j : ℕ;  hj : j ≤ i;  h : j = i  ⊢ (B (φ j)) (φ i) = 1
    subst h; nth_rw 2 [hφ j hi]; simp only [map_smul, map_sub, map_sum, smul_eq_mul]
    --> ih : ∀ m < j, m < n → ∀ j ≤ m, (B (φ j)) (φ m) = if j = m then 1 else 0;  hi : j < n
    --> h3 : ∀ j_1 < j, (B (φ j_1)) (φ j) = 0;  hj : j ≤ j
    --> ⊢ (√(u j j))⁻¹ * ((B (φ j)) (e j) - ∑ x ∈ range j, u j x / √(u x x) * (B (φ j)) (φ x)) = 1
    rw [sum_eq_zero fun k hk => by rw [hB, h3 k (by grind), mul_zero], hB, h1 j j hi le_rfl, sub_zero, Real.div_sqrt]
    --> ⊢ (√(u j j))⁻¹ * √(u j j) = 1
    exact inv_mul_cancel₀ (Real.sqrt_pos.2 (hp j hi)).ne'
  intro i hi j hj
  --> i : ℕ;  hi : i < n;  j : ℕ;  hj : j < n
  rcases le_total i j with h | h
  --> h : i ≤ j
  · exact h2 j hj i h
  --> h : j ≤ i
  · rw [hB, h2 i hi j h]; /-> ⊢ (if j = i then 1 else 0) = if i = j then 1 else 0 -/ simp only [eq_comm]
def formOf {ι κ} (s : Finset κ) (a b : κ → ι) (G : κ → ℝ) : (ι → ℝ) →ₗ[ℝ] (ι → ℝ) →ₗ[ℝ] ℝ :=
  ∑ k ∈ s, G k • (LinearMap.mul ℝ ℝ).compl₁₂ (LinearMap.proj (a k)) (LinearMap.proj (b k))
lemma formOf_apply {ι κ} (s : Finset κ) (a b : κ → ι) (G x y) : formOf s a b G x y = ∑ k ∈ s, x (a k) * (G k * y (b k)) := by
  simp [formOf, mul_left_comm]

/-- Orthonormal functions whose derivatives are `A φ + b δ`. -/
structure Sys (n : ℕ) (φ : ℕ → ℝ → ℝ) (A : ℕ → ℕ → ℝ) (b : ℕ → ℝ) : Prop where
  jump : ∀ a, Jump (φ a) (fun x => ∑ c ∈ range n, A a c * φ c x) (b a)
  orth : ∀ a < n, ∀ c < n, ∫ x, φ a x * φ c x = if a = c then 1 else 0
lemma sum_assoc {ι κ} (s : Finset ι) (t : Finset κ) (a : ι → ℝ) (b : ι → κ → ℝ) (c : κ → ℝ) :
    ∑ i ∈ s, a i * ∑ j ∈ t, b i j * c j = ∑ j ∈ t, (∑ i ∈ s, a i * b i j) * c j := by
  simp only [mul_sum, sum_mul, mul_assoc]; /-> ⊢ ∑ x ∈ s, ∑ i ∈ t, a x * (b x i * c i) = ∑ x ∈ t, ∑ x_1 ∈ s, a x_1 * (b x_1 x * c x) -/ exact sum_comm
lemma int_comm (f g : ℝ → ℝ) : ∫ x, f x * g x = ∫ x, g x * f x := by simp only [mul_comm]
lemma mkSys (n : ℕ) (e : ℕ → ℝ → ℝ) (α β j : ℕ → ℝ) (p q : ℕ → ℕ) (T C : ℕ → ℕ → ℝ)
    (he : ∀ i < n, p i < n ∧ q i < n ∧ Jump (e i) (fun x => -α i * e (p i) x + β i * e (q i) x) (j i))
    (hC : ∀ i < n, ∀ c < n, C i c = ∑ k ∈ range n, (∫ x, e i x * e k x) * T c k)
    (hT : ∀ a < n, ∀ c < n, ∑ i ∈ range n, T a i * C i c = if a = c then 1 else 0) :
    Sys n (fun a x => ∑ i ∈ range n, T a i * e i x) (fun a c => ∑ i ∈ range n, T a i * (-α i * C (p i) c + β i * C (q i) c))
      fun a => ∑ i ∈ range n, T a i * j i := by
  have g (i) (h : i ∈ range n) := (he i (mem_range.1 h)).2.2
  --> g : ∀ i ∈ range n, Jump (e i) (fun x => -α i * e (p i) x + β i * e (q i) x) (j i)
  have inv : (Matrix.of fun i c : Fin n => C i c) * (Matrix.of fun a i : Fin n => T a i) = 1 := by
    refine mul_eq_one_comm.1 ?_; ext a c; /-> a c : Fin n  ⊢ ((Matrix.of fun a i => T ↑a ↑i) * Matrix.of fun i c => C ↑i ↑c) a c = 1 a c -/ simpa [Matrix.mul_apply, Matrix.one_apply, sum_range, Fin.ext_iff] using hT a a.2 c c.2
  have span (i) (hi : i < n) (x) : ∑ c ∈ range n, C i c * ∑ k ∈ range n, T c k * e k x = e i x := by
    have this (k) (hk : k ∈ range n) : ∑ c ∈ range n, C i c * T c k = if i = k then 1 else 0 := by
      simpa [Matrix.mul_apply, Matrix.one_apply, sum_range] using congrFun₂ inv ⟨i, hi⟩ ⟨k, mem_range.1 hk⟩
    rw [sum_assoc, sum_congr rfl fun k hk => by rw [this k hk]]; /-> ⊢ ∑ k ∈ range n, (if i = k then 1 else 0) * e k x = e i x -/ simp [hi]
  refine ⟨fun a => (Jump.sum _ fun i h => (g i h).smul (T a i)).congr (fun _ => rfl) (fun x => ?_) rfl, fun a ha c hc => ?_⟩
  --> a : ℕ;  x : ℝ
  --> ⊢ ∑ i ∈ range n, T a i * (-α i * e (p i) x + β i * e (q i) x) = ∑ c ∈ range n, (∑ i ∈ range n, …) * ∑ i ∈ range n, T c i * e i x
  · rw [← sum_assoc]; refine sum_congr rfl fun i hi => ?_
    --> i : ℕ;  hi : i ∈ range n
    --> ⊢ … = T a i * ∑ j ∈ range n, (-α i * C (p i) j + β i * C (q i) j) * ∑ i ∈ range n, T j i * e i x
    obtain ⟨h1, h2, -⟩ := he i (mem_range.1 hi)
    --> h1 : p i < n;  h2 : q i < n
    simp only [add_mul, sum_add_distrib, mul_assoc, ← mul_sum, span _ h1, span _ h2]
  --> a : ℕ;  ha : a < n;  c : ℕ;  hc : c < n
  --> ⊢ ∫ (x : ℝ), (∑ i ∈ range n, T a i * e i x) * ∑ i ∈ range n, T c i * e i x = if a = c then 1 else 0
  · rw [← hT a ha c hc, int_comb _ (fun i h => (g i h).1) (.comb _ (fun i h => (g i h).1) _)]
    --> ⊢ ∑ i ∈ range n, T a i * ∫ (x : ℝ), e i x * ∑ i ∈ range n, T c i * e i x = ∑ i ∈ range n, T a i * C i c
    refine sum_congr rfl fun i hi => ?_
    --> i : ℕ;  hi : i ∈ range n  ⊢ T a i * ∫ (x : ℝ), e i x * ∑ i ∈ range n, T c i * e i x = T a i * C i c
    rw [int_comm, int_comb _ (fun i h => (g i h).1) (g i hi).1, hC i (mem_range.1 hi) c hc]; /-> ⊢ T a i * ∑ i_1 ∈ range n, T c i_1 * ∫ (x : ℝ), e i_1 x * e i x = T a i * ∑ k ∈ range n, (∫ (x : ℝ), e i x * e k x) * T c k -/ simp only [mul_comm]

end W
end

/-! ## Squares of collective modes and of the remainders, in terms of one- and two-body moments -/
noncomputable section
namespace W
open Finset

def D2 (n : ℕ) (x z : ℕ → ℕ → ℝ) : ℝ := ∑ i ∈ range n, ∑ j ∈ range n, x i j * z i j
def D4 (n : ℕ) (x z : ℕ → ℕ → ℕ → ℕ → ℝ) : ℝ := ∑ i ∈ range n, ∑ j ∈ range n, ∑ k ∈ range n, ∑ l ∈ range n, x i j k l * z i j k l
def kd (i j : ℕ) : ℝ := if i = j then 1 else 0
lemma kd_comm (i j) : kd i j = kd j i := by simp only [kd, eq_comm]
lemma sum_kd {n i} (h : i ∈ range n) (f : ℕ → ℝ) : ∑ j ∈ range n, kd i j * f j = f i := by simp [kd, mem_range.1 h]
macro "sums" n:num : tactic => `(tactic| iterate $n (refine Finset.sum_congr rfl fun _ _ => ?_))
section
variable {n : ℕ} (x y z w : ℕ → ℕ → ℕ → ℕ → ℝ) (g u v : ℕ → ℕ → ℝ)
lemma D2_add : D2 n (fun i j => u i j + v i j) g = D2 n u g + D2 n v g := by simp only [D2, add_mul, sum_add_distrib]
lemma D2_sub : D2 n (fun i j => u i j - v i j) g = D2 n u g - D2 n v g := by simp only [D2, sub_mul, sum_sub_distrib]
lemma D2_mul (c : ℝ) : D2 n (fun i j => c * u i j) g = c * D2 n u g := by simp only [D2, mul_sum, mul_assoc]
lemma D2_zero : D2 n (fun _ _ => 0) g = 0 := by simp [D2]
lemma D2_sum (m) (u : ℕ → ℕ → ℕ → ℝ) : D2 n (fun i j => ∑ r ∈ range m, u r i j) g = ∑ r ∈ range m, D2 n (fun i j => u r i j) g := by
  induction m <;> simp [sum_range_succ, D2_add, D2_zero, *]
lemma D2_swap : D2 n u (fun i j => g j i) = D2 n (fun i j => u j i) g := sum_comm
lemma D4_add : D4 n (fun i j k l => x i j k l + y i j k l) z = D4 n x z + D4 n y z := by simp only [D4, add_mul, sum_add_distrib]
lemma D4_sub : D4 n (fun i j k l => x i j k l - y i j k l) z = D4 n x z - D4 n y z := by simp only [D4, sub_mul, sum_sub_distrib]
lemma D4_mul (c : ℝ) : D4 n (fun i j k l => c * x i j k l) z = c * D4 n x z := by simp only [D4, mul_sum, mul_assoc]
lemma D4_zero : D4 n (fun _ _ _ _ => 0) z = 0 := by simp [D4]
lemma D4_sum (m) (u : ℕ → ℕ → ℕ → ℕ → ℕ → ℝ) :
    D4 n (fun i j k l => ∑ r ∈ range m, u r i j k l) z = ∑ r ∈ range m, D4 n (fun i j k l => u r i j k l) z := by
  induction m <;> simp [sum_range_succ, D4_add, D4_zero, *]
lemma D4_add' : D4 n z (fun i j k l => x i j k l + y i j k l) = D4 n z x + D4 n z y := by simp only [D4, mul_add, sum_add_distrib]
lemma D4_sub' : D4 n z (fun i j k l => x i j k l - y i j k l) = D4 n z x - D4 n z y := by simp only [D4, mul_sub, sum_sub_distrib]
lemma D4_mul' (c : ℝ) : D4 n z (fun i j k l => c * x i j k l) = c * D4 n z x := by simp only [D4, mul_sum, mul_left_comm]
lemma p12 : D4 n x z = D4 n (fun i j k l => x j i k l) fun i j k l => z j i k l := sum_comm
lemma p23 : D4 n x z = D4 n (fun i j k l => x i k j l) fun i j k l => z i k j l := by unfold D4; sums 1; exact sum_comm
lemma p34 : D4 n x z = D4 n (fun i j k l => x i j l k) fun i j k l => z i j l k := by unfold D4; sums 2; exact sum_comm
lemma pS : D4 n x (fun a b c d => z b c a d) = D4 n (fun i j k l => x k i j l) z := (p12 ..).trans (p23 ..)
lemma pX : D4 n x (fun a b c d => z b c d a) = D4 n (fun i j k l => x l i j k) z := (p12 ..).trans ((p23 ..).trans (p34 ..))
lemma c14 : D4 n x (fun a b c d => kd a d * g b c) = D2 n (fun i j => ∑ t ∈ range n, x t i j t) g := by
  rw [D2_sum]; unfold D4 D2; refine sum_congr rfl fun a ha => ?_; sums 2; /-> a : ℕ;  ha : a ∈ range n;  x✝² : x✝³ ∈ range n;  x✝ : x✝¹ ∈ range n  ⊢ ∑ l ∈ range n, x a x✝³ x✝¹ l * (fun a b c d => kd a d * g b c) a x✝³ x✝¹ l = (fun i j => x a i j a) x✝³ x✝¹ * g x✝³ x✝¹ -/ simp only [mul_left_comm _ (kd _ _), sum_kd ha]
lemma c13 : D4 n x (fun a b c d => kd a c * g b d) = D2 n (fun i j => ∑ t ∈ range n, x t i t j) g := (p34 ..).trans (c14 ..)
lemma c24 : D4 n x (fun a b c d => kd b d * g a c) = D2 n (fun i j => ∑ t ∈ range n, x i t j t) g := (p12 ..).trans (c14 ..)
lemma c23 : D4 n x (fun a b c d => kd b c * g a d) = D2 n (fun i j => ∑ t ∈ range n, x i t t j) g := (p12 ..).trans (c13 ..)
end

def T3 (n : ℕ) (f z : ℕ → ℕ → ℕ → ℝ) : ℝ := ∑ a ∈ range n, ∑ b ∈ range n, ∑ c ∈ range n, f a b c * z a b c
section
variable {n : ℕ} (f g y z : ℕ → ℕ → ℕ → ℝ)
lemma T3_add : T3 n f (fun a b c => y a b c + z a b c) = T3 n f y + T3 n f z := by simp only [T3, mul_add, sum_add_distrib]
lemma t2 : T3 n f z = T3 n (fun x a c => f a x c) fun x a c => z a x c := sum_comm
lemma t3 : T3 n f z = T3 n (fun x a b => f a b x) fun x a b => z a b x := (sum_congr rfl fun _ _ => sum_comm).trans sum_comm
lemma tt (Z : ℕ → ℕ → ℕ → ℕ → ℝ) : T3 n f (fun x a b => T3 n g fun y c d => kd x y * Z a b c d)
    = D4 n (fun a b c d => ∑ x ∈ range n, f x a b * g x c d) Z := by
  rw [D4_sum]; unfold T3 D4; refine sum_congr rfl fun x hx => ?_; sums 2
  --> x : ℕ;  hx : x ∈ range n;  x✝² : x✝³ ∈ range n;  x✝ : x✝¹ ∈ range n
  --> ⊢ f x x✝³ x✝¹ * (fun x a b => ∑ a_1 ∈ range n, ∑ b_1 ∈ range n, ∑ c ∈ range n, g a_1 b_1 c * (fun y c d => kd x y * Z a b c d) a_1 b_1 c) x x✝³ x✝¹ = ∑ k ∈ range n, ∑ l ∈ range n, (fun i j k l => f x i j * g x k l) x✝³ x✝¹ k l * Z x✝³ x✝¹ k l
  simp only [mul_left_comm _ (kd _ _), ← mul_sum, sum_kd hx, mul_assoc]
lemma five (Z1 Z2 Z3 Z5 : ℕ → ℕ → ℕ → ℕ → ℝ) :
    T3 n f (fun a b c => T3 n f fun d e h => kd a d * Z1 b c e h + kd c h * Z2 a b d e + kd c e * Z3 a b d h + kd b h * Z3 a c d e + kd b e * Z5 a c d h)
    = D4 n (fun a b c d => ∑ x ∈ range n, f x a b * f x c d) Z1 + D4 n (fun a b c d => ∑ x ∈ range n, f a b x * f c d x) Z2
      + D4 n (fun a b c d => ∑ x ∈ range n, f a b x * f c x d) Z3 + D4 n (fun a b c d => ∑ x ∈ range n, f a x b * f c d x) Z3
      + D4 n (fun a b c d => ∑ x ∈ range n, f a x b * f c x d) Z5 := by
  simp only [T3_add]
  --> ⊢ (((((T3 n f fun a b c => T3 n f fun a_1 b_1 c_1 => kd a a_1 * Z1 b c b_1 c_1) + T3 n f fun a b c => T3 n f fun a_1 b_1 c_1 => kd c c_1 * Z2 a b a_1 b_1) + T3 n f fun a b c => T3 n f fun a_1 b_1 c_1 => kd c b_1 * Z3 a b a_1 c_1) + T3 n f fun a b c => T3 n f fun a_1 b_1 c_1 => kd b c_1 * Z3 a c a_1 b_1) + T3 n f fun a b c => T3 n f fun a_1 b_1 c_1 => kd b b_1 * Z5 a c a_1 c_1) = …
  have k {F G : ℕ → ℕ → ℕ → ℝ} (h : ∀ a b c, F a b c = G a b c) : T3 n f F = T3 n f G := by simp only [T3, h]
  refine congrArg₂ _ (congrArg₂ _ (congrArg₂ _ (congrArg₂ _ (tt ..) ?_) ?_) ?_) ?_
  --> ⊢ (T3 n f fun a b c => T3 n f fun a_1 b_1 c_1 => kd c c_1 * Z2 a b a_1 b_1) = D4 n (fun a b c d => ∑ x ∈ range n, f a b x * f c d x) Z2
  · exact (k fun _ _ _ => t3 ..).trans ((t3 ..).trans (tt ..))
  --> ⊢ (T3 n f fun a b c => T3 n f fun a_1 b_1 c_1 => kd c b_1 * Z3 a b a_1 c_1) = D4 n (fun a b c d => ∑ x ∈ range n, f a b x * f c x d) Z3
  · exact (k fun _ _ _ => t2 ..).trans ((t3 ..).trans (tt ..))
  --> ⊢ (T3 n f fun a b c => T3 n f fun a_1 b_1 c_1 => kd b c_1 * Z3 a c a_1 b_1) = D4 n (fun a b c d => ∑ x ∈ range n, f a x b * f c d x) Z3
  · exact (k fun _ _ _ => t3 ..).trans ((t2 ..).trans (tt ..))
  --> ⊢ (T3 n f fun a b c => T3 n f fun a_1 b_1 c_1 => kd b b_1 * Z5 a c a_1 c_1) = D4 n (fun a b c d => ∑ x ∈ range n, f a x b * f c x d) Z5
  · exact (k fun _ _ _ => t2 ..).trans ((t2 ..).trans (tt ..))
end

/-- The inner product of two spin multiplets. -/
def ipk {κ} [Fintype κ] : (κ → V) →ₗ[ℝ] (κ → V) →ₗ[ℝ] ℝ := ∑ k, ip.compl₁₂ (LinearMap.proj k) (LinearMap.proj k)
section
variable {κ : Type} [Fintype κ] (U U' : κ → V)
lemma ipk_def : ipk U U' = ∑ k, ip (U k) (U' k) := by simp [ipk]
lemma ipk_comm : ipk U U' = ipk U' U := by simp only [ipk_def, ip_comm]
lemma ipk_nonneg : 0 ≤ ipk U U := by rw [ipk_def]; /-> ⊢ 0 ≤ ∑ k, (ip (U k)) (U k) -/ exact sum_nonneg fun _ _ => ip_nonneg _
lemma ipk_le {c} (h : ipk U U ≤ c) (k : ipk U' U' ≤ c) : |ipk U U'| ≤ c := by
  have a := ipk_nonneg (U + U'); have b := ipk_nonneg (U - U')
  --> a : 0 ≤ (ipk (U + U')) (U + U');  b : 0 ≤ (ipk (U - U')) (U - U')
  simp only [map_add, map_sub, LinearMap.add_apply, LinearMap.sub_apply, ipk_comm U' U] at a b
  --> a : 0 ≤ (ipk U) U + (ipk U) U' + ((ipk U) U' + (ipk U') U')
  --> b : 0 ≤ (ipk U) U - (ipk U) U' - ((ipk U) U' - (ipk U') U')
  exact abs_le.2 ⟨by linarith, by linarith⟩
def v1 (n : ℕ) (f : ℕ → ℝ) (O : ℕ → κ → V) := ∑ a ∈ range n, f a • O a
def v2 (n : ℕ) (f : ℕ → ℕ → ℝ) (O : ℕ → ℕ → κ → V) := ∑ a ∈ range n, ∑ b ∈ range n, f a b • O a b
def v3 (n : ℕ) (f : ℕ → ℕ → ℕ → ℝ) (O : ℕ → ℕ → ℕ → κ → V) := ∑ a ∈ range n, ∑ b ∈ range n, ∑ c ∈ range n, f a b c • O a b c
lemma v1_l (n f O) : ipk (v1 n f O) U = ∑ a ∈ range n, f a * ipk (O a) U := by simp [v1]
lemma v1_r (n f O) : ipk U (v1 n f O) = ∑ a ∈ range n, f a * ipk U (O a) := by simp [v1]
lemma v2_l (n f O) : ipk (v2 n f O) U = D2 n f fun a b => ipk (O a b) U := by simp [v2, D2]
lemma v2_r (n f O) : ipk U (v2 n f O) = D2 n f fun a b => ipk U (O a b) := by simp [v2, D2]
lemma v3_l (n f O) : ipk (v3 n f O) U = T3 n f fun a b c => ipk (O a b c) U := by simp [v3, T3]
lemma v3_r (n f O) : ipk U (v3 n f O) = T3 n f fun a b c => ipk U (O a b c) := by simp [v3, T3]
lemma mul_congr_ne {a b c : ℝ} (h : a ≠ 0 → b = c) : a * b = a * c := by by_cases e : a = 0 <;> simp [*]
lemma v11 (n f g) (O : ℕ → κ → V) : ipk (v1 n f O) (v1 n g O) = D2 n (fun a b => f a * g b) fun a b => ipk (O a) (O b) := by
  rw [v1_l]; /-> ⊢ ∑ a ∈ range n, f a * (ipk (O a)) (v1 n g O) = D2 n (fun a b => f a * g b) fun a b => (ipk (O a)) (O b) -/ simp only [v1_r, D2, mul_sum, mul_assoc]
lemma sq2_pos (n) (f : ℕ → ℕ → ℝ) (O : ℕ → ℕ → κ → V) (Z : ℕ → ℕ → ℕ → ℕ → ℝ)
    (h : ∀ a < n, ∀ b < n, ∀ c < n, ∀ d < n, f a b ≠ 0 → f c d ≠ 0 → ipk (O a b) (O c d) = Z a b c d) :
    0 ≤ D4 n (fun a b c d => f a b * f c d) Z := by
  refine (ipk_nonneg (v2 n f O)).trans_eq ?_
  --> ⊢ (ipk (v2 n f O)) (v2 n f O) = D4 n (fun a b c d => f a b * f c d) Z
  rw [v2_l]; simp only [v2_r, D2, D4, mul_sum, ← mul_assoc]; sums 4
  --> x✝⁶ : x✝⁷ ∈ range n;  x✝⁴ : x✝⁵ ∈ range n;  x✝² : x✝³ ∈ range n;  x✝ : x✝¹ ∈ range n
  --> ⊢ f x✝⁷ x✝⁵ * f x✝³ x✝¹ * (ipk (O x✝⁷ x✝⁵)) (O x✝³ x✝¹) = f x✝⁷ x✝⁵ * f x✝³ x✝¹ * Z x✝⁷ x✝⁵ x✝³ x✝¹
  exact mul_congr_ne fun e => h _ (by grind) _ (by grind) _ (by grind) _ (by grind) (left_ne_zero_of_mul e) (right_ne_zero_of_mul e)
end

/-- A state, with the operators near one point. Mode 0 is the field there, and modes `1` to `n` are orthonormal orbitals. -/
structure Loc (n : ℕ) where
  Ψ : V
  A : ℕ → Fin 2 → V →ₗ[ℝ] V
  C : ℕ → Fin 2 → V →ₗ[ℝ] V
  norm : ip Ψ Ψ = 1
  aa : ∀ {i j}, i ≤ n → j ≤ n → ∀ σ τ F, A i σ (A j τ F) = -A j τ (A i σ F)
  ac : ∀ {i j}, (i ≠ 0 ∧ i ≤ n) → (j ≠ 0 ∧ j ≤ n) → ∀ σ τ F, A i σ (C j τ F) = (kd i j * if σ = τ then 1 else 0) • F - C j τ (A i σ F)
  adj : ∀ {i}, (i ≠ 0 ∧ i ≤ n) → ∀ σ F G, ip (C i σ F) G = ip F (A i σ G)
namespace Loc
variable {n : ℕ} (L : Loc n)
lemma adj' {i} (h : i ≠ 0 ∧ i ≤ n) (σ F G) : ip F (L.C i σ G) = ip (L.A i σ F) G := by rw [ip_comm, L.adj h, ip_comm]
def u (i : ℕ) (σ : Fin 2) : V := L.A i σ L.Ψ
def w (i j : ℕ) (s : Fin 2 × Fin 2) : V := L.A j s.2 (L.A i s.1 L.Ψ)
def γ (i j : ℕ) : ℝ := ipk (L.u i) (L.u j)
def Γ (i j k l : ℕ) : ℝ := ipk (L.w i j) (L.w k l)
def g1 (i : ℕ) (σ : Fin 2) (j : ℕ) (τ : Fin 2) : ℝ := ip (L.A i σ L.Ψ) (L.A j τ L.Ψ)
def g2 (i : ℕ) (σ : Fin 2) (j : ℕ) (τ : Fin 2) (k : ℕ) (σ' : Fin 2) (l : ℕ) (τ' : Fin 2) : ℝ := ip (L.A j τ (L.A i σ L.Ψ)) (L.A l τ' (L.A k σ' L.Ψ))
lemma γ_eq (i j) : L.γ i j = ∑ σ, L.g1 i σ j σ := ipk_def ..
lemma Γ_eq (i j k l) : L.Γ i j k l = ∑ σ, ∑ τ, L.g2 i σ j τ k σ l τ := (ipk_def ..).trans (Fintype.sum_prod_type _)
lemma Γ_ex {k l} (hk : k ≤ n) (hl : l ≤ n) (i j) : L.Γ i j l k = -∑ σ, ∑ τ, L.g2 i σ j τ k τ l σ := by
  simp only [Γ_eq, g2, L.aa hk hl, map_neg, sum_neg_distrib]
lemma γ_comm (i j) : L.γ i j = L.γ j i := ipk_comm ..
lemma Γ_comm (i j k l) : L.Γ i j k l = L.Γ k l i j := ipk_comm ..
lemma Γ_swap {i j k l} (hi : i ≤ n) (hj : j ≤ n) (hk : k ≤ n) (hl : l ≤ n) : L.Γ j i l k = L.Γ i j k l := by
  simp only [Γ_eq, g2, L.aa hk hl, L.aa hi hj, map_neg, LinearMap.neg_apply, neg_neg]; /-> ⊢ ∑ x, ∑ τ, (ip ((L.A j x) ((L.A i τ) L.Ψ))) ((L.A l x) ((L.A k τ) L.Ψ)) = ∑ σ, ∑ τ, (ip ((L.A j τ) ((L.A i σ) L.Ψ))) ((L.A l τ) ((L.A k σ) L.Ψ)) -/ exact sum_comm
lemma cc {i j} (hi : i ≠ 0 ∧ i ≤ n) (hj : j ≠ 0 ∧ j ≤ n) (σ τ F G) :
    ip (L.C i σ F) (L.C j τ G) = (kd i j * if σ = τ then 1 else 0) * ip F G - ip (L.A j τ F) (L.A i σ G) := by
  rw [L.adj hi, L.ac hi hj, map_sub, map_smul, L.adj' hj]; /-> ⊢ (kd i j * if σ = τ then 1 else 0) • (ip F) G - (ip ((L.A j τ) F)) ((L.A i σ) G) = … -/ rfl
lemma ph {a c} (ha : a ≠ 0 ∧ a ≤ n) (hc : c ≠ 0 ∧ c ≤ n) (b d σ τ σ' τ') : ip (L.C a σ (L.A b τ L.Ψ)) (L.C c σ' (L.A d τ' L.Ψ))
    = (kd a c * if σ = σ' then 1 else 0) * L.g1 b τ d τ' - L.g2 b τ c σ' d τ' a σ := L.cc ha hc ..
/-- A particle-hole pair of spin 0. -/
def E (a b : ℕ) (_ : Unit) : V := ∑ σ, L.C a σ (L.A b σ L.Ψ)
lemma EE {a c d} (ha : a ≠ 0 ∧ a ≤ n) (hc : c ≠ 0 ∧ c ≤ n) (hd : d ≤ n) (b) : ipk (L.E a b) (L.E c d) = kd a c * L.γ b d + L.Γ b c a d := by
  rw [L.Γ_ex hd ha.2]; simp [ipk_def, E, L.ph ha hc, γ_eq]; /-> ⊢ kd a c * L.g1 b 0 d 0 - L.g2 b 0 c 0 d 0 a 0 + -L.g2 b 0 c 1 d 1 a 0 + (-L.g2 b 1 c 0 d 0 a 1 + (kd a c * L.g1 b 1 d 1 - L.g2 b 1 c 1 d 1 a 1)) = kd a c * (L.g1 b 0 d 0 + L.g1 b 1 d 1) + (-L.g2 b 1 c 1 d 1 a 1 + -L.g2 b 1 c 0 d 0 a 1 + (-L.g2 b 0 c 1 d 1 a 0 + -L.g2 b 0 c 0 d 0 a 0)) -/ ring

variable {m : ℕ} (hm : m ≤ n + 1)
include hm
lemma sq_charge (K) (Φ : ℕ → Unit → V) (N : ℕ → ℕ → ℕ → ℝ) (f : ℕ → ℕ → ℝ) (h : ℕ → ℝ) (c : ℝ) (hf : ∀ b < m, f 0 b = 0)
    (hN : ∀ k a b, (a ≠ 0 ∧ a ≤ n) → ipk (Φ k) (L.E a b) = N k a b) :
    0 ≤ c * c + D2 m (fun i j => ∑ x ∈ range m, f x i * f x j + 2 * (c * f i j)) L.γ + D4 m (fun i j k l => f k i * f j l) L.Γ
      + ∑ k ∈ range K, D2 m (fun a b => 2 * (h k * f a b)) (N k) + D2 K (fun k l => h k * h l) (fun k l => ipk (Φ k) (Φ l))
      + ∑ k ∈ range K, 2 * (c * h k) * ipk (Φ k) fun _ => L.Ψ := by
  have e1 : ipk (v2 m f L.E) (v2 m f L.E) = D4 m (fun a b c d => f a b * f c d) fun a b c d => kd a c * L.γ b d + L.Γ b c a d := by
    rw [v2_l]; simp only [v2_r, D2, D4, mul_sum, ← mul_assoc]; sums 4
    --> x✝⁶ : x✝⁷ ∈ range m;  x✝⁴ : x✝⁵ ∈ range m;  x✝² : x✝³ ∈ range m;  x✝ : x✝¹ ∈ range m
    --> ⊢ f x✝⁷ x✝⁵ * f x✝³ x✝¹ * (ipk (L.E x✝⁷ x✝⁵)) (L.E x✝³ x✝¹) = f x✝⁷ x✝⁵ * f x✝³ x✝¹ * (kd x✝⁷ x✝³ * L.γ x✝⁵ x✝¹ + L.Γ x✝⁵ x✝³ x✝⁷ x✝¹)
    exact mul_congr_ne fun e => L.EE (by grind) (by grind) (by grind) _
  have e2 (k) : ipk (Φ k) (v2 m f L.E) = D2 m f (N k) := by
    rw [v2_r]; unfold D2; sums 2; /-> x✝² : x✝³ ∈ range m;  x✝ : x✝¹ ∈ range m  ⊢ f x✝³ x✝¹ * (fun a b => (ipk (Φ k)) (L.E a b)) x✝³ x✝¹ = f x✝³ x✝¹ * N k x✝³ x✝¹ -/ exact mul_congr_ne fun e => hN _ _ _ (by grind)
  have e3 : ipk (fun _ => L.Ψ) (v2 m f L.E) = D2 m f L.γ := by
    rw [v2_r]; refine sum_congr rfl fun a _ => sum_congr rfl fun b _ => mul_congr_ne fun e => ?_
    --> a : ℕ;  x✝¹ : a ∈ range m;  b : ℕ;  x✝ : b ∈ range m;  e : f a b ≠ 0
    --> ⊢ (fun a b => (ipk fun x => L.Ψ) (L.E a b)) a b = L.γ a b
    simp [ipk_def, E, L.adj' (i := a) (by grind), γ, u]
  --> e3 : (ipk fun x => L.Ψ) (v2 m f L.E) = D2 m f L.γ
  have e4 : ipk (fun _ : Unit => L.Ψ) (fun _ => L.Ψ) = 1 := by simp [ipk_def, L.norm]
  --> e4 : ((ipk fun x => L.Ψ) fun x => L.Ψ) = 1
  have := ipk_nonneg (v2 m f L.E + v1 K h Φ + c • fun _ => L.Ψ)
  --> this : 0 ≤ (ipk (v2 m f L.E + v1 K h Φ + c • fun x => L.Ψ)) (v2 m f L.E + v1 K h Φ + c • fun x => L.Ψ)
  simp only [map_add, map_smul, LinearMap.add_apply, LinearMap.smul_apply, smul_eq_mul, v11, e1, e4, ipk_comm (v2 m f L.E) (v1 K h Φ),
    ipk_comm (v2 m f L.E) fun _ => L.Ψ, ipk_comm (fun _ => L.Ψ) (v1 K h Φ)] at this
  --> this : 0 ≤ (D4 m (fun a b c d => f a b * f c d) fun a b c d => kd a c * L.γ b d + L.Γ b c a d) + (ipk (v1 K h Φ)) (v2 m f L.E) + c * (ipk fun x => L.Ψ) (v2 m f L.E) + (((ipk (v1 K h Φ)) (v2 m f L.E) + D2 K (fun a b => h a * h b) fun a b => (ipk (Φ a)) (Φ b)) + c * (ipk (v1 K h Φ)) fun x => L.Ψ) + c * (((ipk fun x => L.Ψ) (v2 m f L.E) + (ipk (v1 K h Φ)) fun x => L.Ψ) + c * 1)
  simp only [v1_l, e2, e3] at this
  --> this : 0 ≤ … + ∑ x ∈ range K, h x * D2 m f (N x) + c * D2 m f L.γ + ((∑ x ∈ range K, h x * D2 m f (N x) + …) + c * ∑ a ∈ range K, h a * (ipk (Φ a)) fun x => L.Ψ) + c * ((D2 m f L.γ + ∑ a ∈ range K, h a * (ipk (Φ a)) fun x => L.Ψ) + c * 1)
  rw [D4_add', c13, pS _ L.Γ] at this
  --> this : 0 ≤ D2 m (fun i j => ∑ t ∈ range m, f t i * f t j) L.γ + D4 m (fun i j k l => f k i * f j l) L.Γ + ∑ x ∈ range K, h x * D2 m f (N x) + c * D2 m f L.γ + … + …
  simp only [D2_add, D2_mul, mul_assoc, ← mul_sum]; /-> ⊢ 0 ≤ (c * c + (D2 m (fun i j => ∑ x ∈ range m, f x i * f x j) L.γ + 2 * (c * D2 m f L.γ)) + … + 2 * ∑ i ∈ range K, h i * D2 m f (N i) + …) + 2 * (c * ∑ i ∈ range K, h i * (ipk (Φ i)) fun x => L.Ψ) -/ linarith
lemma sq_spin (f : ℕ → ℕ → ℝ) (hf : ∀ b < m, f 0 b = 0) :
    0 ≤ D2 m (fun i j => 3 / 2 * ∑ x ∈ range m, f x i * f x j) L.γ + D4 m (fun i j k l => -1 * (f l i * f j k) - 1 / 2 * (f k i * f j l)) L.Γ := by
  have := sq2_pos m f (fun a b (s : Fin 2 × Fin 2) => L.C a s.1 (L.A b s.2 L.Ψ) - (if s.1 = s.2 then 1 / 2 else 0 : ℝ) • L.E a b ())
    (fun a b c d => 3 / 2 * (kd a c * L.γ b d) - L.Γ b c d a - 1 / 2 * L.Γ b c a d) fun a _ b _ c _ d _ _ _ => by
    --> a : ℕ;  x✝⁵ : a < m;  b : ℕ;  x✝⁴ : b < m;  c : ℕ;  x✝³ : c < m;  d : ℕ;  x✝² : d < m
    --> x✝¹ : f a b ≠ 0;  x✝ : f c d ≠ 0
    --> ⊢ ((ipk fun s => (L.C a s.1) ((L.A b s.2) L.Ψ) - (if s.1 = s.2 then 1 / 2 else 0) • L.E a b ()) fun s => (L.C c s.1) ((L.A d s.2) L.Ψ) - (if s.1 = s.2 then 1 / 2 else 0) • L.E c d ()) = 3 / 2 * (kd a c * L.γ b d) - L.Γ b c d a - 1 / 2 * L.Γ b c a d
    rw [L.Γ_ex (k := d) (l := a) (by omega) (by omega)]
    --> ⊢ … = … - 1 / 2 * -∑ σ, ∑ τ, L.g2 b σ c τ d τ a σ
    simp [ipk_def, Fintype.sum_prod_type, E, L.ph (a := a) (c := c) (by grind) (by grind), γ_eq, Γ_eq]; ring
  --> this : 0 ≤ D4 m (fun a b c d => f a b * f c d) fun a b c d => 3 / 2 * (kd a c * L.γ b d) - L.Γ b c d a - 1 / 2 * L.Γ b c a d
  rw [D4_sub', D4_sub', D4_mul', D4_mul', c13, pS _ L.Γ, pX _ L.Γ] at this
  --> this : 0 ≤ 3 / 2 * D2 m (fun i j => ∑ t ∈ range m, f t i * f t j) L.γ - D4 m (fun i j k l => f l i * f j k) L.Γ - 1 / 2 * D4 m (fun i j k l => f k i * f j l) L.Γ
  simp only [D2_mul, D4_sub, D4_mul]; /-> ⊢ 0 ≤ 3 / 2 * D2 m (fun i j => ∑ x ∈ range m, f x i * f x j) L.γ + (-1 * D4 m (fun i j k l => f l i * f j k) L.Γ - 1 / 2 * D4 m (fun i j k l => f k i * f j l) L.Γ) -/ linarith
omit hm in
lemma sq_pair (f : ℕ → ℕ → ℝ) : 0 ≤ D4 m (fun i j k l => f i j * f k l) L.Γ := sq2_pos m f L.w _ fun _ _ _ _ _ _ _ _ _ _ => rfl
lemma sq_hole (f : ℕ → ℕ → ℝ) (hf : ∀ b < m, f 0 b = 0 ∧ f b 0 = 0) :
    0 ≤ (4 * ∑ x ∈ range m, ∑ i ∈ range m, f x i * f x i - 2 * ∑ x ∈ range m, ∑ i ∈ range m, f x i * f i x)
      + D2 m (fun i j => ∑ x ∈ range m, f x i * f j x + ∑ x ∈ range m, f i x * f x j - 2 * ∑ x ∈ range m, f x i * f x j - 2 * ∑ x ∈ range m, f i x * f j x) L.γ
      + D4 m (fun i j k l => f i j * f k l) L.Γ := by
  have := sq2_pos m f (fun a b (s : Fin 2 × Fin 2) => L.C a s.1 (L.C b s.2 L.Ψ))
    (fun a b c d => 4 * (kd a c * kd b d) - 2 * (kd a d * kd b c) + kd a d * L.γ b c + kd b c * L.γ a d - 2 * (kd a c * L.γ b d) - 2 * (kd b d * L.γ a c) + L.Γ a b c d)
    fun a _ b _ c _ d _ _ _ => by
    --> a : ℕ;  x✝⁵ : a < m;  b : ℕ;  x✝⁴ : b < m;  c : ℕ;  x✝³ : c < m;  d : ℕ;  x✝² : d < m
    --> x✝¹ : f a b ≠ 0;  x✝ : f c d ≠ 0
    --> ⊢ ((ipk fun s => (L.C a s.1) ((L.C b s.2) L.Ψ)) fun s => (L.C c s.1) ((L.C d s.2) L.Ψ)) = 4 * (kd a c * kd b d) - 2 * (kd a d * kd b c) + kd a d * L.γ b c + kd b c * L.γ a d - 2 * (kd a c * L.γ b d) - 2 * (kd b d * L.γ a c) + L.Γ a b c d
    have ha : a ≠ 0 ∧ a ≤ n := by grind
    have hb : b ≠ 0 ∧ b ≤ n := by grind
    have hc : c ≠ 0 ∧ c ≤ n := by grind
    have hd : d ≠ 0 ∧ d ≤ n := by grind
    rw [Γ_comm, L.γ_comm b, L.γ_comm b, L.γ_comm a, L.γ_comm a]
    --> ⊢ … = … + kd a d * L.γ c b + kd b c * L.γ d a - 2 * (kd a c * L.γ d b) - 2 * (kd b d * L.γ c a) + L.Γ c d a b
    simp only [ipk_def, L.adj ha, L.adj hb]
    --> ⊢ ∑ x, (ip L.Ψ) ((L.A b x.2) ((L.A a x.1) ((L.C c x.1) ((L.C d x.2) L.Ψ)))) = …
    simp [Fintype.sum_prod_type, L.ac ha hc, L.ac ha hd, L.ac hb hc, L.ac hb hd, L.adj' hc, L.adj' hd, γ_eq, Γ_eq, g1, g2, L.norm]; ring
  --> this : 0 ≤ D4 m (fun a b c d => f a b * f c d) fun a b c d => 4 * (kd a c * kd b d) - 2 * (kd a d * kd b c) + kd a d * L.γ b c + kd b c * L.γ a d - 2 * (kd a c * L.γ b d) - 2 * (kd b d * L.γ a c) + L.Γ a b c d
  simp only [D4_add', D4_sub', D4_mul'] at this
  rw [c13, c13, c14, c14, c23, c24] at this
  --> this : 0 ≤ 4 * D2 m (fun i j => ∑ t ∈ range m, f t i * f t j) kd - 2 * D2 m (fun i j => ∑ t ∈ range m, f t i * f j t) kd + D2 m (fun i j => ∑ t ∈ range m, f t i * f j t) L.γ + D2 m (fun i j => ∑ t ∈ range m, f i t * f t j) L.γ - 2 * D2 m (fun i j => ∑ t ∈ range m, f t i * f t j) L.γ - 2 * D2 m (fun i j => ∑ t ∈ range m, f i t * f j t) L.γ + D4 m (fun a b c d => f a b * f c d) L.Γ
  have e (u : ℕ → ℕ → ℝ) : D2 m u kd = ∑ i ∈ range m, u i i := sum_congr rfl fun i hi => by simp only [mul_comm _ (kd _ _), sum_kd hi]
  simp only [D2_add, D2_sub, D2_mul, D2_sum] at this ⊢; simp only [e] at this; linarith
omit hm
lemma sq_one (k) (f : ℕ → ℝ) : 0 ≤ D2 k (fun p q => f p * f q) L.γ := (ipk_nonneg _).trans_eq (v11 k f f L.u)
def h (i : ℕ) (σ : Fin 2) : V := L.C i σ L.Ψ
lemma hh (f : ℕ → ℝ) (hf : f 0 = 0 ∧ f (n + 1) = 0) :
    ipk (v1 (n + 2) f L.h) (v1 (n + 2) f L.h) = 2 * ∑ p ∈ range (n + 2), f p * f p + D2 (n + 2) (fun p q => -1 * (f p * f q)) L.γ := by
  rw [v11, mul_sum, D2, D2, ← sum_add_distrib]; refine sum_congr rfl fun p hp => ?_
  --> p : ℕ;  hp : p ∈ range (n + 2)
  --> ⊢ ∑ j ∈ range (n + 2), f p * f j * (ipk (L.h p)) (L.h j) = 2 * (f p * f p) + ∑ j ∈ range (n + 2), -1 * (f p * f j) * L.γ p j
  rw [← sum_kd hp fun q => 2 * (f p * f q), ← sum_add_distrib]; refine sum_congr rfl fun q hq => ?_
  --> q : ℕ;  hq : q ∈ range (n + 2)
  --> ⊢ f p * f q * (ipk (L.h p)) (L.h q) = kd p q * (2 * (f p * f q)) + -1 * (f p * f q) * L.γ p q
  refine (mul_congr_ne (c := 2 * kd p q - L.γ q p) fun e => ?_).trans (by rw [γ_comm]; /-> ⊢ f p * f q * (2 * kd p q - L.γ p q) = kd p q * (2 * (f p * f q)) + -1 * (f p * f q) * L.γ p q -/ ring)
  --> e : f p * f q ≠ 0  ⊢ (ipk (L.h p)) (L.h q) = 2 * kd p q - L.γ q p
  simp [ipk_def, h, L.cc (i := p) (j := q) (by grind) (by grind), γ_eq, g1, L.norm]

def t (a : ℕ) (ρ : Fin 2) (b : ℕ) (s : Fin 2) (c : ℕ) (σ : Fin 2) : V := L.C a ρ (L.A b s (L.A c σ L.Ψ))
def t' (a : ℕ) (ρ : Fin 2) (b : ℕ) (s : Fin 2) (c : ℕ) (σ : Fin 2) : V := L.C c σ (L.C b s (L.A a ρ L.Ψ))
/-- In the anticommutator of two cubic operators, the three-body terms cancel. -/
lemma anticomm {a b c d e f} (ha : a ≠ 0 ∧ a ≤ n) (hb : b ≠ 0 ∧ b ≤ n) (hc : c ≠ 0 ∧ c ≤ n) (hd : d ≠ 0 ∧ d ≤ n) (he : e ≠ 0 ∧ e ≤ n) (hf : f ≠ 0 ∧ f ≤ n)
    (ρ s σ ρ' s' σ') : ip (L.t' a ρ b s c σ) (L.t' d ρ' e s' f σ') = -ip (L.t a ρ b s c σ) (L.t d ρ' e s' f σ')
      + (kd a d * if ρ = ρ' then 1 else 0) * L.g2 c σ b s f σ' e s'
      + ((kd c f * if σ = σ' then 1 else 0) * (kd b e * if s = s' then 1 else 0) - (kd c e * if σ = s' then 1 else 0) * (kd b f * if s = σ' then 1 else 0)) * L.g1 a ρ d ρ'
      - (kd c f * if σ = σ' then 1 else 0) * L.g2 a ρ e s' d ρ' b s + (kd c e * if σ = s' then 1 else 0) * L.g2 a ρ f σ' d ρ' b s
      + (kd b f * if s = σ' then 1 else 0) * L.g2 a ρ e s' d ρ' c σ - (kd b e * if s = s' then 1 else 0) * L.g2 a ρ f σ' d ρ' c σ := by
  have rev {a e f} (ha : a ≤ n) (he : e ≤ n) (hf : f ≤ n) (ρ s σ) : L.A a ρ (L.A e s (L.A f σ L.Ψ)) = L.A e s (L.A f σ (L.A a ρ L.Ψ)) := by
    rw [L.aa ha he, L.aa ha hf, map_neg, neg_neg]
  rw [t, t, L.cc ha hd, rev ha.2 he.2 hf.2, rev hd.2 hb.2 hc.2, ip_comm (L.A b s (L.A c σ (L.A d ρ' L.Ψ))), t', L.adj hc, L.adj hb]
  --> ⊢ (ip ((L.A a ρ) L.Ψ)) ((L.A b s) ((L.A c σ) (L.t' d ρ' e s' f σ'))) = -((kd a d * if ρ = ρ' then 1 else 0) * (ip ((L.A b s) ((L.A c σ) L.Ψ))) ((L.A e s') ((L.A f σ') L.Ψ)) - (ip ((L.A e s') ((L.A f σ') ((L.A a ρ) L.Ψ)))) ((L.A b s) ((L.A c σ) ((L.A d ρ') L.Ψ)))) + … + … - … + … + … - …
  simp only [t', L.ac hc hf, L.ac hc he, L.ac hb hf, L.ac hb he, map_sub, map_smul, L.adj' hf, L.adj' he, smul_eq_mul, g1, g2]; ring
def Zs (a b c d : ℕ) : ℝ := L.Γ b c a d + 1 / 2 * (kd b d * L.γ a c)
def Zt (a b c d : ℕ) : ℝ := 3 / 4 * (kd b d * L.γ a c) - L.Γ b c d a - 1 / 2 * L.Γ b c a d
lemma Z_eq {a b c d} (ha : a ≤ n) (hb : b ≤ n) (hc : c ≤ n) (hd : d ≤ n) :
    L.Γ b c a d = -∑ σ, ∑ τ, L.g2 a σ d τ c τ b σ ∧ L.Γ b c d a = ∑ σ, ∑ τ, L.g2 a σ d τ c σ b τ :=
  ⟨by rw [Γ_comm, L.Γ_ex hc hb], by rw [Γ_comm, L.Γ_swap ha hd hc hb, Γ_eq]⟩
lemma Zs_eq (x) : D4 m x L.Zs = D4 m (fun i j k l => x k i j l) L.Γ + 1 / 2 * D2 m (fun i j => ∑ t ∈ range m, x i t j t) L.γ := by
  unfold Zs; /-> ⊢ (D4 m x fun a b c d => L.Γ b c a d + 1 / 2 * (kd b d * L.γ a c)) = … -/ rw [D4_add', D4_mul', c24, pS _ L.Γ]
lemma Zt_eq (x) : D4 m x L.Zt = 3 / 4 * D2 m (fun i j => ∑ t ∈ range m, x i t j t) L.γ - D4 m (fun i j k l => x l i j k) L.Γ
    - 1 / 2 * D4 m (fun i j k l => x k i j l) L.Γ := by
  unfold Zt; /-> ⊢ (D4 m x fun a b c d => 3 / 4 * (kd b d * L.γ a c) - L.Γ b c d a - 1 / 2 * L.Γ b c a d) = … -/ rw [D4_sub', D4_sub', D4_mul', D4_mul', c24, pS _ L.Γ, pX _ L.Γ]
variable (f : ℕ → ℕ → ℕ → ℝ) (hf : ∀ a b, f 0 a b = 0 ∧ f a 0 b = 0 ∧ f a b 0 = 0)
include hm hf
lemma T3_congr {y z : ℕ → ℕ → ℕ → ℝ} (h : ∀ a b c, (a ≠ 0 ∧ a ≤ n) → (b ≠ 0 ∧ b ≤ n) → (c ≠ 0 ∧ c ≤ n) → y a b c = z a b c) : T3 m f y = T3 m f z :=
  sum_congr rfl fun a _ => sum_congr rfl fun b _ => sum_congr rfl fun c _ => mul_congr_ne fun e =>
    h a b c (by grind [(hf b c).1]) (by have := (hf a c).2.1; grind) (by have := (hf a b).2.2; /-> this : f a b 0 = 0  ⊢ c ≠ 0 ∧ c ≤ n -/ grind)
lemma sq_doublet (l k : ℕ → ℝ) (hk : k 0 = 0 ∧ k (n + 1) = 0) (hl : ∀ p < n + 2, p < m ∨ l p = 0) :
    0 ≤ 2 * ∑ p ∈ range (n + 2), k p * k p + D2 m (fun i j => ∑ x ∈ range m, k x * (4 * f i j x - 2 * f i x j)) L.γ
      + D2 (n + 2) (fun p q => l p * l q + 2 * (l p * k q)) L.γ
      + D4 m (fun i j a b => ∑ x ∈ range m, f x i j * f x a b + 2 * (l i * f j b a)) L.Γ
      + D4 m (fun a b c d => 2 * ∑ x ∈ range m, (f a b x - f a x b / 2) * (f c d x - f c x d / 2)) L.Zs
      + D4 m (fun a b c d => ∑ x ∈ range m, f a x b * f c x d) L.Zt := by
  let O (a b c σ) := ∑ s, L.t a s b s c σ
  let O' (a b c σ) := ∑ s, L.t' a s b s c σ
  have e1 : ipk (v3 m f O) (v3 m f O) + ipk (v3 m f O') (v3 m f O') = _ := Eq.trans (by
    --> ⊢ (ipk (v3 m f O)) (v3 m f O) + (ipk (v3 m f O')) (v3 m f O') = T3 m f fun a b c => T3 m f fun d e h => kd a d * L.Γ b c e h + kd c h * (2 * L.Zs a b d e) + kd c e * (-1 * L.Zs a b d h) + kd b h * (-1 * L.Zs a c d e) + kd b e * (L.Zt a c d h + 1 / 2 * L.Zs a c d h)
    rw [v3_l, v3_l]; simp only [v3_r, ← T3_add]
    --> ⊢ (T3 m f fun a b c => T3 m f fun a_1 b_1 c_1 => (ipk (O a b c)) (O a_1 b_1 c_1) + (ipk (O' a b c)) (O' a_1 b_1 c_1)) = …
    refine T3_congr hm f hf fun a b c ha hb hc => T3_congr hm f hf fun d e h hd he hh => ?_
    --> a b c : ℕ;  ha : a ≠ 0 ∧ a ≤ n;  hb : b ≠ 0 ∧ b ≤ n;  hc : c ≠ 0 ∧ c ≤ n;  d e h : ℕ
    --> hd : d ≠ 0 ∧ d ≤ n;  he : e ≠ 0 ∧ e ≤ n;  hh : h ≠ 0 ∧ h ≤ n
    --> ⊢ (ipk (O a b c)) (O d e h) + (ipk (O' a b c)) (O' d e h) = …
    simp only [Zs, Zt, L.Z_eq ha.2 hb.2 hd.2 he.2, L.Z_eq ha.2 hb.2 hd.2 hh.2, L.Z_eq ha.2 hc.2 hd.2 he.2, L.Z_eq ha.2 hc.2 hd.2 hh.2, L.Γ_swap hc.2 hb.2 hh.2 he.2]
    simp [ipk_def, O, O', L.anticomm ha hb hc hd he hh, Γ_eq, γ_eq]; ring)
    (five (n := m) f L.Γ (fun a b c d => 2 * L.Zs a b c d) (fun a b c d => -1 * L.Zs a b c d) fun a b c d => L.Zt a b c d + 1 / 2 * L.Zs a b c d)
  have e2 : ipk (v3 m f O) (v1 (n + 2) k L.u) + ipk (v3 m f O') (v1 (n + 2) k L.h)
      = 2 * D2 m (fun i j => ∑ x ∈ range m, k x * f i j x) L.γ - D2 m (fun i j => ∑ x ∈ range m, k x * f i x j) L.γ := by
    rw [v3_l, v3_l, ← T3_add, T3_congr hm f hf (z := fun a b c => 2 * (k c * L.γ a b) - k b * L.γ a c)]
    --> ⊢ (T3 m f fun a b c => 2 * (k c * L.γ a b) - k b * L.γ a c) = …
    · simp only [T3, D2, mul_sub, sum_sub_distrib, mul_sum, sum_mul]; congr 1
      --> ⊢ ∑ x ∈ range m, ∑ x_1 ∈ range m, ∑ x_2 ∈ range m, f x x_1 x_2 * (2 * (k x_2 * L.γ x x_1)) = ∑ x ∈ range m, ∑ x_1 ∈ range m, ∑ i ∈ range m, 2 * (k i * f x x_1 i * L.γ x x_1)
      · sums 3; /-> x✝⁴ : x✝⁵ ∈ range m;  x✝² : x✝³ ∈ range m;  x✝ : x✝¹ ∈ range m  ⊢ f x✝⁵ x✝³ x✝¹ * (2 * (k x✝¹ * L.γ x✝⁵ x✝³)) = 2 * (k x✝¹ * f x✝⁵ x✝³ x✝¹ * L.γ x✝⁵ x✝³) -/ ring
      --> ⊢ ∑ x ∈ range m, ∑ x_1 ∈ range m, ∑ x_2 ∈ range m, f x x_1 x_2 * (k x_1 * L.γ x x_2) = ∑ x ∈ range m, ∑ x_1 ∈ range m, ∑ i ∈ range m, k i * f x i x_1 * L.γ x x_1
      · sums 1; rw [sum_comm]; sums 2; /-> x✝⁴ : x✝⁵ ∈ range m;  x✝² : x✝³ ∈ range m;  x✝ : x✝¹ ∈ range m  ⊢ f x✝⁵ x✝¹ x✝³ * (k x✝¹ * L.γ x✝⁵ x✝³) = k x✝¹ * f x✝⁵ x✝¹ x✝³ * L.γ x✝⁵ x✝³ -/ ring
    --> ⊢ ∀ (a b c : ℕ), a ≠ 0 ∧ a ≤ n → b ≠ 0 ∧ b ≤ n → c ≠ 0 ∧ c ≤ n → (ipk (O a b c)) (v1 (n + 2) k L.u) + (ipk (O' a b c)) (v1 (n + 2) k L.h) = 2 * (k c * L.γ a b) - k b * L.γ a c
    intro a b c ha hb hc
    --> a b c : ℕ;  ha : a ≠ 0 ∧ a ≤ n;  hb : b ≠ 0 ∧ b ≤ n;  hc : c ≠ 0 ∧ c ≤ n
    rw [v1_r, v1_r, ← sum_add_distrib, ← sum_kd (n := n + 2) (i := c) (by grind) fun p => 2 * (k p * L.γ a b),
      ← sum_kd (n := n + 2) (i := b) (by grind) fun p => k p * L.γ a c, ← sum_sub_distrib]
    --> ⊢ ∑ x ∈ range (n + 2), (k x * (ipk (O a b c)) (L.u x) + k x * (ipk (O' a b c)) (L.h x)) = ∑ x ∈ range (n + 2), (kd c x * (2 * (k x * L.γ a b)) - kd b x * (k x * L.γ a c))
    refine sum_congr rfl fun p _ => ?_
    --> p : ℕ;  x✝ : p ∈ range (n + 2)
    --> ⊢ k p * (ipk (O a b c)) (L.u p) + k p * (ipk (O' a b c)) (L.h p) = kd c p * (2 * (k p * L.γ a b)) - kd b p * (k p * L.γ a c)
    by_cases e : k p = 0; /-> e : k p = 0 -/ simp [e]
    --> e : ¬k p = 0
    have hp : p ≠ 0 ∧ p ≤ n := by grind
    simp only [ipk_def, O, O', t, t', map_sum, LinearMap.sum_apply, L.adj ha, L.adj hb, L.adj hc, u, h, L.ac hc hp, L.ac hb hp, map_sub, map_smul, L.adj' hp, L.aa ha.2 hp.2,
      ip_comm (L.A p _ _)]
    --> ⊢ k p * ∑ k, ∑ x, (ip ((L.A b x) ((L.A c k) L.Ψ))) (-(L.A p k) ((L.A a x) L.Ψ)) + k p * ∑ k, ∑ x, ((kd c p * if True then 1 else 0) • (ip ((L.A a x) L.Ψ)) ((L.A b x) L.Ψ) - ((kd b p * if x = k then 1 else 0) • (ip ((L.A a x) L.Ψ)) ((L.A c k) L.Ψ) - (ip ((L.A b x) ((L.A c k) L.Ψ))) ((L.A p k) ((L.A a x) L.Ψ)))) = …
    simp [γ_eq, g1]; ring
  have e3 : ipk (v1 (n + 2) l L.u) (v3 m f O) = D4 m (fun i j a b => l i * f j b a) L.Γ := by
    rw [p34, v1_l, ← sum_subset (s₁ := range m) (by grind) fun p hp _ => by rw [show l p = 0 by grind, zero_mul]]
    --> ⊢ ∑ x ∈ range m, l x * (ipk (L.u x)) (v3 m f O) = D4 m (fun i j k l_1 => l i * f j k l_1) fun i j k l => L.Γ i j l k
    refine sum_congr rfl fun i _ => ?_
    --> i : ℕ;  x✝ : i ∈ range m
    --> ⊢ l i * (ipk (L.u i)) (v3 m f O) = ∑ j ∈ range m, ∑ k ∈ range m, ∑ l_1 ∈ range m, (fun i j k l_2 => l i * f j k l_2) i j k l_1 * (fun i j k l => L.Γ i j l k) i j k l_1
    rw [v3_r, T3_congr hm f hf (z := fun a b c => L.Γ i a c b)]; /-> ⊢ (l i * T3 m f fun a b c => L.Γ i a c b) = … -/ simp only [T3, mul_sum, mul_assoc]
    --> ⊢ ∀ (a b c : ℕ), a ≠ 0 ∧ a ≤ n → b ≠ 0 ∧ b ≤ n → c ≠ 0 ∧ c ≤ n → (ipk (L.u i)) (O a b c) = L.Γ i a c b
    intro a b c ha hb hc; /-> a b c : ℕ;  ha : a ≠ 0 ∧ a ≤ n;  hb : b ≠ 0 ∧ b ≤ n;  hc : c ≠ 0 ∧ c ≤ n -/ simp [ipk_def, O, t, u, L.adj' ha, Γ_eq, g2]
  have h1 := ipk_nonneg (v3 m f O + v1 (n + 2) k L.u + v1 (n + 2) l L.u)
  --> h1 : 0 ≤ (ipk (v3 m f O + v1 (n + 2) k L.u + v1 (n + 2) l L.u)) (v3 m f O + v1 (n + 2) k L.u + v1 (n + 2) l L.u)
  have h2 := ipk_nonneg (v3 m f O' + v1 (n + 2) k L.h)
  --> h2 : 0 ≤ (ipk (v3 m f O' + v1 (n + 2) k L.h)) (v3 m f O' + v1 (n + 2) k L.h)
  simp only [map_add, LinearMap.add_apply, L.hh k hk, ipk_comm (v1 _ k _) (v3 _ _ _), ipk_comm (v3 _ _ _) (v1 _ l _), ipk_comm (v1 _ k _) (v1 _ l _), e3, D2_mul] at h1 h2
  --> h1 : 0 ≤ (ipk (v3 m f O)) (v3 m f O) + (ipk (v3 m f O)) (v1 (n + 2) k L.u) + D4 m (fun i j a b => l i * f j b a) L.Γ + ((ipk (v3 m f O)) (v1 (n + 2) k L.u) + (ipk (v1 (n + 2) k L.u)) (v1 (n + 2) k L.u) + (ipk (v1 (n + 2) l L.u)) (v1 (n + 2) k L.u)) + (D4 m (fun i j a b => l i * f j b a) L.Γ + (ipk (v1 (n + 2) l L.u)) (v1 (n + 2) k L.u) + (ipk (v1 (n + 2) l L.u)) (v1 (n + 2) l L.u))
  --> h2 : 0 ≤ (ipk (v3 m f O')) (v3 m f O') + (ipk (v3 m f O')) (v1 (n + 2) k L.h) + ((ipk (v3 m f O')) (v1 (n + 2) k L.h) + (2 * ∑ p ∈ range (n + 2), k p * k p + -1 * D2 (n + 2) (fun i j => k i * k j) L.γ))
  simp only [v11] at h1; rw [show (fun a b => ipk (L.u a) (L.u b)) = L.γ from rfl] at h1
  --> h1 : 0 ≤ … + ((ipk (v3 m f O)) (v1 (n + 2) k L.u) + D2 (n + 2) (fun a b => k a * k b) L.γ + D2 (n + 2) (fun a b => l a * k b) L.γ) + (… + D2 (n + 2) (fun a b => l a * k b) L.γ + D2 (n + 2) (fun a b => l a * l b) L.γ)
  have r1 (p q r s : ℝ) : (p - q / 2) * (r - s / 2) = p * r - 1 / 2 * (p * s) - 1 / 2 * (q * r) + 1 / 4 * (q * s) := by ring
  have r2 (p q r : ℝ) : p * (4 * q - 2 * r) = 4 * (p * q) - 2 * (p * r) := by ring
  simp only [r1, r2, sum_add_distrib, sum_sub_distrib, ← mul_sum, D2_add, D2_sub, D2_mul, D4_add, D4_sub, D4_mul, D4_add', D4_mul'] at e1 ⊢
  linarith
lemma sq_quartet : 0 ≤ D4 m (fun i j a b => 2 * ∑ x ∈ range m, f x i j * (f x a b - f x b a)) L.Γ
    + D4 m (fun a b c d => 4 * ∑ x ∈ range m, (f a b x - f a x b) * (f c d x - f c x d)) L.Zt := by
  let O (t : ℕ → Fin 2 → ℕ → Fin 2 → ℕ → Fin 2 → V) (a b c) (s : Fin 2 × Fin 4) :=
    if s.2 = 0 then t a s.1 b s.1 c s.1 - t a s.1.rev b s.1.rev c s.1 - t a s.1.rev b s.1 c s.1.rev else t a s.1.rev b s.1 c s.1
  have e1 : ipk (v3 m f (O L.t)) (v3 m f (O L.t)) + ipk (v3 m f (O L.t')) (v3 m f (O L.t')) = _ := Eq.trans (by
    --> ⊢ (ipk (v3 m f (O L.t))) (v3 m f (O L.t)) + (ipk (v3 m f (O L.t'))) (v3 m f (O L.t')) = T3 m f fun a b c => T3 m f fun d e h => kd a d * (2 * (L.Γ b c e h - L.Γ b c h e)) + kd c h * (4 * L.Zt a b d e) + kd c e * (-4 * L.Zt a b d h) + kd b h * (-4 * L.Zt a c d e) + kd b e * (4 * L.Zt a c d h)
    rw [v3_l, v3_l]; simp only [v3_r, ← T3_add]
    --> ⊢ (T3 m f fun a b c => T3 m f fun a_1 b_1 c_1 => (ipk (O L.t a b c)) (O L.t a_1 b_1 c_1) + (ipk (O L.t' a b c)) (O L.t' a_1 b_1 c_1)) = …
    refine T3_congr hm f hf fun a b c ha hb hc => T3_congr hm f hf fun d e h hd he hh => ?_
    --> a b c : ℕ;  ha : a ≠ 0 ∧ a ≤ n;  hb : b ≠ 0 ∧ b ≤ n;  hc : c ≠ 0 ∧ c ≤ n;  d e h : ℕ
    --> hd : d ≠ 0 ∧ d ≤ n;  he : e ≠ 0 ∧ e ≤ n;  hh : h ≠ 0 ∧ h ≤ n
    --> ⊢ (ipk (O L.t a b c)) (O L.t d e h) + (ipk (O L.t' a b c)) (O L.t' d e h) = …
    simp only [Zt, L.Z_eq ha.2 hb.2 hd.2 he.2, L.Z_eq ha.2 hb.2 hd.2 hh.2, L.Z_eq ha.2 hc.2 hd.2 he.2, L.Z_eq ha.2 hc.2 hd.2 hh.2,
      L.Γ_swap hc.2 hb.2 hh.2 he.2, L.Γ_swap hc.2 hb.2 he.2 hh.2, L.Γ_ex hh.2 he.2 c]
    simp [ipk_def, O, Fintype.sum_prod_type, Fin.sum_univ_four, L.anticomm ha hb hc hd he hh, Γ_eq, γ_eq]; ring)
    (five (n := m) f (fun a b c d => 2 * (L.Γ a b c d - L.Γ a b d c)) (fun a b c d => 4 * L.Zt a b c d) (fun a b c d => -4 * L.Zt a b c d) fun a b c d => 4 * L.Zt a b c d)
  have h1 := ipk_nonneg (v3 m f (O L.t)); have h2 := ipk_nonneg (v3 m f (O L.t'))
  --> h1 : 0 ≤ (ipk (v3 m f (O L.t))) (v3 m f (O L.t));  h2 : 0 ≤ (ipk (v3 m f (O L.t'))) (v3 m f (O L.t'))
  simp only [D4_sub', D4_mul'] at e1
  rw [p34 _ fun a b c d => L.Γ a b d c] at e1
  simp only [D4_mul]; simp only [mul_sub, sub_mul, sum_sub_distrib, D4_sub]
  --> ⊢ 0 ≤ 2 * D4 m (fun i j k l => ∑ x ∈ range m, f x i j * f x k l) L.Γ - 2 * D4 m (fun i j k l => ∑ x ∈ range m, f x i j * f x l k) L.Γ + (4 * D4 m (fun i j k l => ∑ x ∈ range m, f i j x * f k l x) L.Zt - 4 * D4 m (fun i j k l => ∑ x ∈ range m, f i x j * f k l x) L.Zt - (4 * D4 m (fun i j k l => ∑ x ∈ range m, f i j x * f k x l) L.Zt - 4 * D4 m (fun i j k l => ∑ x ∈ range m, f i x j * f k x l) L.Zt))
  linarith
end Loc

end W
end

/-! ## The two bases of numerics.py -/
noncomputable section
namespace W
open Finset

lemma cas_eq : Numerics.cas = cas := rfl
lemma int2_eq {α α'} (h : 0 < α + α') (β p β' p') : ∫ x, wave α β p x * wave α' β' p' x = Numerics.int2 (α + α') (p * p') β β' := by
  have := wave_mul_int (f := fun _ => 1) h measurable_const (fun _ => le_rfl) β p β' p'
  --> this : ∫ (x : ℝ), wave α β p x * wave α' β' p' x * 1 = mix (fun b => ∫ (x : ℝ), wave (α + α') b (p * p') x * 1) β β'
  simp only [mul_one, wave_int h] at this; /-> this : ∫ (x : ℝ), wave α β p x * wave α' β' p' x = mix (fun b => (1 + p * p') * (α + α' + b) / ((α + α') * (α + α') + b * b)) β β' -/ exact this
lemma int3_eq {α α' a} (h : 0 < α + α') (k : 0 < a) (β p β' p' b q) :
    ∫ x, wave α β p x * wave α' β' p' x * wave a b q x = Numerics.int3 (α + α' + a) (p * p' * q) β β' b := by
  obtain ⟨_, l⟩ := (wave_good k b q).bdd
  --> l : ∀ (x : ℝ), |wave a b q x| ≤ w✝
  rw [wave_mul_int h (wave_good k b q).1 l]; simp only [int2_eq (add_pos h k)]; /-> ⊢ mix (fun b_1 => Numerics.int2 (α + α' + a) (p * p' * q) b_1 b) β β' = … -/ rfl
lemma int4_eq {α α' a a'} (h : 0 < α + α') (k : 0 < a) (k' : 0 < a') (β p β' p' b q b' q') :
    ∫ x, wave α β p x * wave α' β' p' x * (wave a b q x * wave a' b' q' x) = Numerics.int4 (α + α' + a + a') (p * p' * q * q') β β' b b' := by
  have g := (wave_good k b q).mul (wave_good k' b' q'); obtain ⟨_, l⟩ := g.bdd
  --> g : Good fun x => wave a b q x * wave a' b' q' x
  --> l : ∀ (x : ℝ), |wave a b q x * wave a' b' q' x| ≤ w✝
  rw [wave_mul_int h g.1 l]; simp only [← mul_assoc, int3_eq (add_pos h k) k']; /-> ⊢ mix (fun b_1 => Numerics.int3 (α + α' + a + a') (p * p' * q * q') b_1 b b') β β' = … -/ rfl

def ew (s i : ℕ) : ℝ → ℝ := wave (Numerics.al s i) (Numerics.be s i) (Numerics.pa i)
def bf (s a : ℕ) (x : ℝ) : ℝ := ∑ i ∈ range (Numerics.size s), Numerics.basis s a i * ew s i x
variable (H : LowerFacts)
include H
lemma al_pos {s i} (hs : s < 2) (hi : i < Numerics.size s) : 0 < Numerics.al s i := (H.h1 s hs i hi).1
lemma ew_good {s i} (hs : s < 2) (hi : i < Numerics.size s) : Good (ew s i) := wave_good (al_pos H hs hi) ..
lemma bf_good (s a) (hs : s < 2 := by omega) : Good (bf s a) := .comb _ (fun _ h => ew_good H hs (mem_range.1 h)) _
lemma basis_orth {s} (hs : s < 2) : ∀ a < Numerics.size s, ∀ c < Numerics.size s, ∑ i ∈ range (Numerics.size s), Numerics.basis s a i * Numerics.dual s i c = if a = c then 1 else 0 := by
  have e (x y) : formOf (range (Numerics.size s) ×ˢ range (Numerics.size s)) (·.1) (·.2) (fun k => Numerics.gram s k.1 k.2) x y
      = ∑ i ∈ range (Numerics.size s), x i * ∑ j ∈ range (Numerics.size s), Numerics.gram s i j * y j := by simp only [formOf_apply, sum_product, mul_sum]
  intro a ha c hc
  --> a : ℕ;  ha : a < Numerics.size s;  c : ℕ;  hc : c < Numerics.size s
  refine (e (Numerics.basis s a) (Numerics.basis s c)).symm.trans (gram_schmidt _ (fun x y => ?_) _ (Numerics.guess s) (Numerics.basis s) (fun i j => Numerics.ldl s j i)
    (fun i hi j hj => ?_) (H.h2 s hs) (fun i hi => ?_) a ha c hc)
  --> x y : ℕ → ℝ
  --> ⊢ ((formOf (range (Numerics.size s) ×ˢ range (Numerics.size s)) (fun x => x.1) (fun x => x.2) fun k => Numerics.gram s k.1 k.2) x) y = ((formOf (range (Numerics.size s) ×ˢ range (Numerics.size s)) (fun x => x.1) (fun x => x.2) fun k => Numerics.gram s k.1 k.2) y) x
  · simp only [e, mul_sum]; rw [sum_comm]; refine sum_congr rfl fun i _ => sum_congr rfl fun j _ => ?_
    --> i : ℕ;  x✝¹ : i ∈ range (Numerics.size s);  j : ℕ;  x✝ : j ∈ range (Numerics.size s)
    --> ⊢ x j * (Numerics.gram s j i * y i) = y i * (Numerics.gram s i j * x j)
    simp only [Numerics.gram, Numerics.int2, add_comm, mul_comm (Numerics.pa i)]; ring
  --> i : ℕ;  hi : i < Numerics.size s;  j : ℕ;  hj : j ≤ i
  --> ⊢ Numerics.ldl s j i = ((formOf (range (Numerics.size s) ×ˢ range (Numerics.size s)) (fun x => x.1) (fun x => x.2) fun k => Numerics.gram s k.1 k.2) (Numerics.guess s i)) (Numerics.guess s j) - ∑ k ∈ range j, Numerics.ldl s k i * Numerics.ldl s k j / Numerics.ldl s k k
  · rw [e, Numerics.ldl, if_pos ⟨hj, hi⟩]; /-> ⊢ ∑ i_1 ∈ range (Numerics.size s), Numerics.guess s i i_1 * Numerics.gram1 s i_1 j - … = ∑ i_1 ∈ range (Numerics.size s), Numerics.guess s i i_1 * ∑ j_1 ∈ range (Numerics.size s), Numerics.gram s i_1 j_1 * Numerics.guess s j j_1 - ∑ k ∈ range j, Numerics.ldl s k i * Numerics.ldl s k j / Numerics.ldl s k k -/ rfl
  --> i : ℕ;  hi : i < Numerics.size s
  --> ⊢ Numerics.basis s i = (√(Numerics.ldl s i i))⁻¹ • (Numerics.guess s i - ∑ k ∈ range i, (Numerics.ldl s k i / √(Numerics.ldl s k k)) • Numerics.basis s k)
  · ext k; rw [Numerics.basis, if_pos hi]; /-> k : ℕ  ⊢ (Numerics.guess s i k - ∑ k_1 ∈ range i, Numerics.ldl s k_1 i / √(Numerics.ldl s k_1 k_1) * Numerics.basis s k_1 k) / √(Numerics.ldl s i i) = ((√(Numerics.ldl s i i))⁻¹ • …) k -/ simp [div_eq_inv_mul]
lemma bf_sys {s n} (hs : s < 2) (hn : n ≤ Numerics.size s) (hc : ∀ i < n, Numerics.flip i < n ∧ Numerics.mate s i < n)
    (hz : ∀ a < n, ∀ i < Numerics.size s, i < n ∨ Numerics.basis s a i = 0) {a} (ha : a < n) :
    Jump (bf s a) (fun x => ∑ c ∈ range n, Numerics.slope s a c * bf s c x) (Numerics.jump s a) ∧ ∀ c < n, ∫ x, bf s a x * bf s c x = if a = c then 1 else 0 := by
  have cut {a} (ha : a < n) (f : ℕ → ℝ) : ∑ i ∈ range n, Numerics.basis s a i * f i = ∑ i ∈ range (Numerics.size s), Numerics.basis s a i * f i :=
    sum_subset (by grind) fun i _ _ => by rw [show Numerics.basis s a i = 0 by grind, zero_mul]
  have := mkSys n (ew s) (Numerics.al s) (Numerics.be s) (fun i => 1 - Numerics.pa i) Numerics.flip (Numerics.mate s) (Numerics.basis s) (Numerics.dual s) (fun i hi => ⟨(hc i hi).1, (hc i hi).2, by
      --> i : ℕ;  hi : i < n
      --> ⊢ Jump (ew s i) (fun x => -Numerics.al s i * ew s (Numerics.flip i) x + Numerics.be s i * ew s (Numerics.mate s i) x) (1 - Numerics.pa i)
      obtain ⟨h, -, -, e⟩ := H.h1 s hs i (by omega); simp only [ew, e]; exact wave_jump h ..⟩)
    (fun i hi c hc => by
      --> i : ℕ;  hi : i < n;  c : ℕ;  hc : c < n
      --> ⊢ Numerics.dual s i c = ∑ k ∈ range n, (∫ (x : ℝ), ew s i x * ew s k x) * Numerics.basis s c k
      simp only [Numerics.dual, mul_comm _ (Numerics.basis _ _ _), cut hc]
      --> ⊢ ∑ x ∈ range (Numerics.size s), Numerics.basis s c x * Numerics.gram s i x = ∑ i_1 ∈ range (Numerics.size s), Numerics.basis s c i_1 * ∫ (x : ℝ), ew s i x * ew s i_1 x
      exact sum_congr rfl fun k hk => congrArg _ (int2_eq (add_pos (al_pos H hs (by omega)) (al_pos H hs (by grind))) ..).symm)
    fun a ha c hc => (cut ha _).trans (basis_orth H hs a (by omega) c (by omega))
  --> this : Sys n (fun a x => ∑ i ∈ range n, Numerics.basis s a i * ew s i x) (fun a c => ∑ i ∈ range n, Numerics.basis s a i * (-Numerics.al s i * Numerics.dual s (Numerics.flip i) c + Numerics.be s i * Numerics.dual s (Numerics.mate s i) c)) fun a => ∑ i ∈ range n, Numerics.basis s a i * (1 - Numerics.pa i)
  refine ⟨(this.1 a).congr (fun x => cut ha _) (fun x => sum_congr rfl fun c hc => ?_) (cut ha _), fun c hc => ?_⟩
  --> x : ℝ;  c : ℕ;  hc : c ∈ range n
  --> ⊢ (∑ i ∈ range n, Numerics.basis s a i * (-Numerics.al s i * Numerics.dual s (Numerics.flip i) c + Numerics.be s i * Numerics.dual s (Numerics.mate s i) c)) * ∑ i ∈ range n, Numerics.basis s c i * ew s i x = Numerics.slope s a c * bf s c x
  · rw [cut ha, cut (mem_range.1 hc)]; /-> ⊢ (∑ i ∈ range (Numerics.size s), …) * ∑ i ∈ range (Numerics.size s), Numerics.basis s c i * ew s i x = Numerics.slope s a c * bf s c x -/ rfl
  --> c : ℕ;  hc : c < n
  · simpa only [cut ha, cut hc, bf] using this.2 a ha c hc
lemma bf_full (s) {a} (ha : a < Numerics.size s) (hs : s < 2 := by omega) :
    Jump (bf s a) (fun x => ∑ c ∈ range (Numerics.size s), Numerics.slope s a c * bf s c x) (Numerics.jump s a) ∧ ∀ c < Numerics.size s, ∫ x, bf s a x * bf s c x = if a = c then 1 else 0 :=
  bf_sys H hs le_rfl (fun i hi => ⟨(H.h1 s hs i hi).2.1, (H.h1 s hs i hi).2.2.1⟩) (fun _ _ _ h => .inl h) ha

/-- The orbital in the commutators of the smeared densities with the modes. -/
def prodF (b : ℕ) (x : ℝ) : ℝ := ∑ k ∈ range (Numerics.size 1) ×ˢ range Numerics.window, Numerics.derN k.1 (k.2 + 1) b * (bf 1 k.1 x * bf 0 k.2 x)
def restF (b : ℕ) (x : ℝ) : ℝ := prodF b x + -1 * ∑ p ∈ range (Numerics.size 0), Numerics.proj b p * bf 0 p x
lemma prodF_good (b) : Good (prodF b) := .comb _ (fun _ _ => (bf_good H 1 _).mul (bf_good H 0 _)) _
lemma restF_good (b) : Good (restF b) := (prodF_good H b).add ((Good.comb _ (fun _ _ => bf_good H 0 _) _).smul _)
lemma restF_small {b} (hb : b < Numerics.ne) : ∫ x, restF b x * restF b x ≤ Numerics.tiny * Numerics.tiny := by
  have hM := H.h3
  --> hM : Numerics.window ≤ Numerics.size 0
  have a0 {j} (h : j < Numerics.size 0) := al_pos H (s := 0) (by omega) h
  --> a0 : ∀ {j : ℕ}, j < Numerics.size 0 → 0 < Numerics.al 0 j
  have a1 {j} (h : j < Numerics.size 1) := al_pos H (s := 1) (by omega) h
  --> a1 : ∀ {j : ℕ}, j < Numerics.size 1 → 0 < Numerics.al 1 j
  have e (x) : prodF b x = ∑ k ∈ range (Numerics.size 1) ×ˢ range Numerics.window, Numerics.prod2 b k.1 k.2 * (ew 1 k.1 x * ew 0 k.2 x) := by
    trans ∑ m ∈ range (Numerics.size 1), ∑ j ∈ range Numerics.window, Numerics.prod1 b m j * (bf 1 m x * ew 0 j x)
    --> ⊢ prodF b x = ∑ m ∈ range (Numerics.size 1), ∑ j ∈ range Numerics.window, Numerics.prod1 b m j * (bf 1 m x * ew 0 j x)
    · rw [prodF, sum_product]; refine sum_congr rfl fun m _ => ?_
      --> m : ℕ;  x✝ : m ∈ range (Numerics.size 1)
      --> ⊢ ∑ y ∈ range Numerics.window, Numerics.derN (m, y).1 ((m, y).2 + 1) b * (bf 1 (m, y).1 x * bf 0 (m, y).2 x) = …
      simp only [Numerics.prod1]; rw [← sum_assoc]; refine sum_congr rfl fun a ha => ?_
      --> a : ℕ;  ha : a ∈ range Numerics.window
      --> ⊢ Numerics.derN m (a + 1) b * (bf 1 m x * bf 0 a x) = Numerics.derN m (a + 1) b * ∑ j ∈ range Numerics.window, Numerics.basis 0 a j * (bf 1 m x * ew 0 j x)
      simp only [mul_left_comm (Numerics.basis 0 _ _), ← mul_sum]; congr 2
      --> ⊢ bf 0 a x = ∑ i ∈ range Numerics.window, Numerics.basis 0 a i * ew 0 i x
      exact (sum_subset (by grind) fun i _ _ => by rw [(H.h4 a (by grind) i (by grind)).resolve_left (by grind), zero_mul]).symm
    --> ⊢ ∑ m ∈ range (Numerics.size 1), ∑ j ∈ range Numerics.window, Numerics.prod1 b m j * (bf 1 m x * ew 0 j x) = …
    · rw [sum_product_right, sum_comm]; refine sum_congr rfl fun j _ => ?_
      --> j : ℕ;  x✝ : j ∈ range Numerics.window
      --> ⊢ ∑ x_1 ∈ range (Numerics.size 1), Numerics.prod1 b x_1 j * (bf 1 x_1 x * ew 0 j x) = ∑ x_1 ∈ range (Numerics.size 1), Numerics.prod2 b (x_1, j).1 (x_1, j).2 * (ew 1 (x_1, j).1 x * ew 0 (x_1, j).2 x)
      simp only [Numerics.prod2]; rw [← sum_assoc]; /-> ⊢ … = ∑ i ∈ range (Numerics.size 1), Numerics.prod1 b i j * ∑ j_1 ∈ range (Numerics.size 1), Numerics.basis 1 i j_1 * (ew 1 j_1 x * ew 0 j x) -/ simp only [bf, sum_mul, mul_assoc]
  have g : ∀ k ∈ range (Numerics.size 1) ×ˢ range Numerics.window, Good fun x => ew 1 k.1 x * ew 0 k.2 x := fun k _ =>
    (ew_good H (by omega) (by grind)).mul (ew_good H (by omega) (by grind))
  have g0 : ∀ k ∈ range (Numerics.size 0), Good (ew 0 k) := fun k _ => ew_good H (by omega) (by grind)
  have gb : ∀ k ∈ range (Numerics.size 0), Good (bf 0 k) := fun k _ => bf_good H 0 k
  have gF := prodF_good H b
  --> gF : Good (prodF b)
  have ex {h} (hh : Good h) := (congrArg _ (funext fun x => congrArg (· * h x) (e x))).trans (int_comb _ g hh _)
  --> ex : ∀ {h : ℝ → ℝ}, Good h → ∫ (x : ℝ), prodF b x * h x = ∑ i ∈ range (Numerics.size 1) ×ˢ range Numerics.window, Numerics.prod2 b i.1 i.2 * ∫ (x : ℝ), ew 1 i.1 x * ew 0 i.2 x * h x
  have h1 (p) : ∫ x, bf 0 p x * prodF b x = Numerics.proj b p := by
    refine (int_comb _ g0 gF _).trans (sum_congr rfl fun k hk => congrArg _ ?_)
    --> k : ℕ;  hk : k ∈ range (Numerics.size 0)  ⊢ ∫ (x : ℝ), ew 0 k x * prodF b x = Numerics.proj1 b k
    rw [int_comm]; refine (ex (g0 k hk)).trans ?_
    --> ⊢ ∑ i ∈ range (Numerics.size 1) ×ˢ range Numerics.window, Numerics.prod2 b i.1 i.2 * ∫ (x : ℝ), ew 1 i.1 x * ew 0 i.2 x * ew 0 k x = Numerics.proj1 b k
    rw [sum_product]; /-> ⊢ ∑ x ∈ range (Numerics.size 1), ∑ y ∈ range Numerics.window, Numerics.prod2 b (x, y).1 (x, y).2 * ∫ (x_1 : ℝ), ew 1 (x, y).1 x_1 * ew 0 (x, y).2 x_1 * ew 0 k x_1 = Numerics.proj1 b k -/ exact sum_congr rfl fun i _ => sum_congr rfl fun j _ => congrArg _ (int3_eq (add_pos (a1 (by grind)) (a0 (by grind))) (a0 (by grind)) ..)
  have sp {h} (hh : Good h) : ∫ x, restF b x * h x = (∫ x, prodF b x * h x) - ∑ p ∈ range (Numerics.size 0), Numerics.proj b p * ∫ x, bf 0 p x * h x := by
    simp only [restF, neg_one_mul, ← sub_eq_add_neg, sub_mul]
    --> ⊢ ∫ (x : ℝ), prodF b x * h x - (∑ p ∈ range (Numerics.size 0), Numerics.proj b p * bf 0 p x) * h x = …
    rw [integral_sub (gF.mul hh).int ((Good.comb _ gb _).mul hh).int, int_comb _ gb hh]
  have h2 (p) (hp : p ∈ range (Numerics.size 0)) : ∫ x, bf 0 p x * restF b x = 0 := by
    rw [int_comm, sp (gb p hp), int_comm, h1, sum_congr rfl fun q hq => by rw [(bf_full H 0 (mem_range.1 hq)).2 p (mem_range.1 hp)]]
    --> ⊢ (Numerics.proj b p - ∑ q ∈ range (Numerics.size 0), Numerics.proj b q * if q = p then 1 else 0) = 0
    simp [mem_range.1 hp]
  rw [sp (restF_good H b), sum_eq_zero fun p hp => by rw [h2 p hp, mul_zero], sub_zero, int_comm, sp gF]
  --> ⊢ (∫ (x : ℝ), prodF b x * prodF b x) - ∑ p ∈ range (Numerics.size 0), Numerics.proj b p * ∫ (x : ℝ), bf 0 p x * prodF b x ≤ Numerics.tiny * Numerics.tiny
  simp only [h1]; refine le_trans (le_of_eq ?_) (H.h16 b hb); congr 1
  --> ⊢ ∫ (x : ℝ), prodF b x * prodF b x = ∑ k ∈ range (Numerics.size 1), ∑ l ∈ range Numerics.window, Numerics.prod2 b k l * ∑ i ∈ range (Numerics.size 1), ∑ j ∈ range Numerics.window, Numerics.prod2 b i j * Numerics.gram4 i j k l
  refine (ex gF).trans ?_; rw [sum_product]
  --> ⊢ ∑ x ∈ range (Numerics.size 1), ∑ y ∈ range Numerics.window, Numerics.prod2 b (x, y).1 (x, y).2 * ∫ (x_1 : ℝ), ew 1 (x, y).1 x_1 * ew 0 (x, y).2 x_1 * prodF b x_1 = …
  refine sum_congr rfl fun k _ => sum_congr rfl fun l _ => congrArg _ ((int_comm ..).trans ((ex (g (k, l) (by grind))).trans ?_))
  --> k : ℕ;  x✝¹ : k ∈ range (Numerics.size 1);  l : ℕ;  x✝ : l ∈ range Numerics.window
  --> ⊢ ∑ i ∈ range (Numerics.size 1) ×ˢ range Numerics.window, Numerics.prod2 b i.1 i.2 * ∫ (x : ℝ), ew 1 i.1 x * ew 0 i.2 x * (ew 1 (k, l).1 x * ew 0 (k, l).2 x) = …
  rw [sum_product]
  --> ⊢ ∑ x ∈ range (Numerics.size 1), ∑ y ∈ range Numerics.window, Numerics.prod2 b (x, y).1 (x, y).2 * ∫ (x_1 : ℝ), ew 1 (x, y).1 x_1 * ew 0 (x, y).2 x_1 * (ew 1 (k, l).1 x_1 * ew 0 (k, l).2 x_1) = …
  exact sum_congr rfl fun i _ => sum_congr rfl fun j _ => congrArg _ (int4_eq (add_pos (a1 (by grind)) (a0 (by grind))) (a1 (by grind)) (a0 (by grind)) ..)

end W
end

/-! ## The local inequality: energy density = squares + a total derivative + a constant -/
noncomputable section
namespace W
open Finset

/-- A smooth normalised state, and a background. -/
structure St where
  Ψ : V
  D : ℝ → Fin 2 → V
  bg : ℝ → ℝ
  H : LowerFacts
  norm : ip Ψ Ψ = 1
  cont : ∀ n, Continuous (Ψ.f n)
  der : ∀ σ, Fam (fun y => psi y σ Ψ) fun y => D y σ
  good : Good bg
lemma ne_eq : Numerics.ne = Numerics.window + 1 := rfl
lemma nl_eq : Numerics.nl = Numerics.size 0 + 2 := rfl
lemma ann_le {f} (hf : Good f) (σ F) : ip (ann f σ F) (ann f σ F) ≤ (∫ x, f x * f x) * ip F F := by
  have := ip_nonneg (cre f σ F)
  --> this : 0 ≤ (ip ((cre f σ) F)) ((cre f σ) F)
  rw [ip_cre, ann_cre hf hf] at this; /-> this : 0 ≤ (ip F) ((if σ = σ then ∫ (x : ℝ), f x * f x else 0) • F - (cre f σ) ((ann f σ) F)) -/ simpa [ip_cre'] using this
lemma der_sum {n y} {c g : ℕ → ℝ} {f : ℕ → ℝ → ℝ} (h : ∀ i < n, c i ≠ 0 → HasDerivAt (f i) (g i) y) :
    HasDerivAt (fun t => ∑ i ∈ range n, c i * f i t) (∑ i ∈ range n, c i * g i) y := .fun_sum fun i hi => by
  --> ⊢ HasDerivAt (fun t => c i * f i t) (c i * g i) y
  by_cases e : c i = 0; simp [e, hasDerivAt_const]; /-> e : ¬c i = 0 -/ exact (h i (mem_range.1 hi) e).const_mul _
lemma pad {n a b} (ha : a ≤ n) (hb : b ≤ n) (u g : ℕ → ℕ → ℝ) :
    D2 n (fun p q => if p < a ∧ q < b then u p q else 0) g = ∑ p ∈ range a, ∑ q ∈ range b, u p q * g p q := by
  simp only [D2, ← sum_product']; simp only [ite_mul, zero_mul, ← sum_filter]; congr 1; /-> ⊢ {a_1 ∈ range n ×ˢ range n | a_1.1 < a ∧ a_1.2 < b} = range a ×ˢ range b -/ grind
section
variable {n : ℕ} (Y z : ℕ → ℕ → ℕ → ℕ → ℝ) (A u g : ℕ → ℕ → ℝ)
lemma adj4 : D4 n Y (fun i j k l => ∑ x ∈ range n, A l x * z i j k x) = D4 n (fun i j k l => ∑ x ∈ range n, Y i j k x * A x l) z := by
  unfold D4; sums 3; /-> x✝⁴ : x✝⁵ ∈ range n;  x✝² : x✝³ ∈ range n;  x✝ : x✝¹ ∈ range n  ⊢ ∑ l ∈ range n, Y x✝⁵ x✝³ x✝¹ l * (fun i j k l => ∑ x ∈ range n, A l x * z i j k x) x✝⁵ x✝³ x✝¹ l = ∑ l ∈ range n, … x✝⁵ x✝³ x✝¹ l * z x✝⁵ x✝³ x✝¹ l -/ exact sum_assoc ..
lemma adj3 : D4 n Y (fun i j k l => ∑ x ∈ range n, A k x * z i j x l) = D4 n (fun i j k l => ∑ x ∈ range n, Y i j x l * A x k) z := by
  rw [p34, adj4 _ (fun i j k l => z i j l k), p34]
lemma adj2 : D4 n Y (fun i j k l => ∑ x ∈ range n, A j x * z i x k l) = D4 n (fun i j k l => ∑ x ∈ range n, Y i x k l * A x j) z := by
  rw [p23, adj3 _ (fun i j k l => z i k j l), p23]
lemma adj1 : D4 n Y (fun i j k l => ∑ x ∈ range n, A i x * z x j k l) = D4 n (fun i j k l => ∑ x ∈ range n, Y x j k l * A x i) z := by
  rw [p12, adj2 _ (fun i j k l => z j i k l), p12]
lemma adjR : D2 n u (fun i j => ∑ x ∈ range n, A j x * g i x) = D2 n (fun i j => ∑ x ∈ range n, u i x * A x j) g := by
  unfold D2; sums 1; /-> x✝ : x✝¹ ∈ range n  ⊢ ∑ j ∈ range n, u x✝¹ j * (fun i j => ∑ x ∈ range n, A j x * g i x) x✝¹ j = ∑ j ∈ range n, … x✝¹ j * g x✝¹ j -/ exact sum_assoc ..
lemma adjT : D2 n u (fun i j => ∑ x ∈ range n, A i x * g j x) = D2 n (fun i j => ∑ x ∈ range n, u x i * A x j) g :=
  (D2_swap ..).trans (adjR ..)
lemma adjL : D2 n u (fun i j => ∑ x ∈ range n, A i x * g x j) = D2 n (fun i j => ∑ x ∈ range n, u x j * A x i) g :=
  (adjT A u fun i j => g j i).trans (D2_swap ..)
lemma D2_comm : D2 n u g = D2 n g u := by simp only [D2, mul_comm]
lemma D2_add' : D2 n g (fun i j => u i j + A i j) = D2 n g u + D2 n g A := by simp only [D2_comm g, D2_add]
lemma D2_sub' : D2 n g (fun i j => u i j - A i j) = D2 n g u - D2 n g A := by simp only [D2_comm g, D2_sub]
lemma D2_mul' (c : ℝ) : D2 n g (fun i j => c * u i j) = c * D2 n g u := by simp only [D2_comm g, D2_mul]
lemma D2_sum' (m) (u : ℕ → ℕ → ℕ → ℝ) : D2 n g (fun i j => ∑ r ∈ range m, u r i j) = ∑ r ∈ range m, D2 n g fun i j => u r i j := by
  simp only [D2_comm g, D2_sum]
end

namespace St
variable (s : St) (y : ℝ)
def op (p : ℕ) (σ : Fin 2) : V →ₗ[ℝ] V :=
  if p = 0 then psi y σ else if p ≤ Numerics.size 0 then ann (fun x => bf 0 (p - 1) (x - y)) σ else (ip s.Ψ).smulRight (s.D y σ)
lemma op_ok {p} (h : p ≠ 0 ∧ p ≤ Numerics.size 0) (σ) : s.op y p σ = ann (fun x => bf 0 (p - 1) (x - y)) σ := by simp [op, h]
def L : Loc (Numerics.size 0) where
  Ψ := s.Ψ
  A := s.op y
  C p := cre fun x => bf 0 (p - 1) (x - y)
  norm := s.norm
  aa := fun {i j} hi hj σ τ F => by
    --> ⊢ (s.op y i σ) ((s.op y j τ) F) = -(s.op y j τ) ((s.op y i σ) F)
    simp only [op, hi, hj, if_true]; split_ifs
    --> h✝¹ : i = 0;  h✝ : j = 0  ⊢ (psi y σ) ((psi y τ) F) = -(psi y τ) ((psi y σ) F)
    exacts [psi_psi .., psi_ann .., by rw [psi_ann, neg_neg], ann_ann ..]
  ac := fun {i j} hi hj σ τ F => by
    --> ⊢ (s.op y i σ) ((cre (fun x => bf 0 (j - 1) (x - y)) τ) F) = (kd i j * if σ = τ then 1 else 0) • F - (cre (fun x => bf 0 (j - 1) (x - y)) τ) ((s.op y i σ) F)
    rw [s.op_ok y hi, ann_cre ((bf_good s.H 0 _).shift y) ((bf_good s.H 0 _).shift y),
      integral_sub_right_eq_self (fun x => bf 0 (i - 1) x * bf 0 (j - 1) x), (bf_full s.H 0 (by omega)).2 _ (by omega)]
    --> ⊢ (if σ = τ then if i - 1 = j - 1 then 1 else 0 else 0) • F - … ((ann (fun x => bf 0 (i - 1) (x - y)) σ) F) = … - … ((ann (fun x => bf 0 (i - 1) (x - y)) σ) F)
    congr 2; unfold kd; /-> ⊢ (if σ = τ then if i - 1 = j - 1 then 1 else 0 else 0) = (if i = j then 1 else 0) * if σ = τ then 1 else 0 -/ grind
  adj := fun hi σ F G => by rw [s.op_ok y hi, ip_cre]
def P (m : ℕ) : V →ₗ[ℝ] V := Phi s.bg fun x => bf 1 m (x - y)
def Φ (m : ℕ) (_ : Unit) : V := s.P y m s.Ψ
def FF (k l : ℕ) : ℝ := ipk (s.Φ y k) (s.Φ y l)
def φ (k : ℕ) : ℝ := ipk (s.Φ y k) fun _ => s.Ψ
def nm (m a b : ℕ) : ℝ := ∑ σ, ip ((s.L y).u a σ) (s.P y m ((s.L y).u b σ))
def cu (f : ℝ → ℝ) (b : ℕ) : ℝ := ipk (fun σ => ann (fun x => f (x - y)) σ s.Ψ) ((s.L y).u b)
def xm (m a b : ℕ) : ℝ := s.cu y (fun x => bf 1 m x * bf 0 (a - 1) x) b
def Nm (m a b : ℕ) : ℝ := s.xm y m a b + s.nm y m a b
def ρ : ℝ := (s.L y).γ 0 0
def τ : ℝ := (s.L y).γ (Numerics.size 0 + 1) (Numerics.size 0 + 1)
/-- This bounds the one- and two-body moments. -/
def ω0 : ℝ := 4 + 2 * s.ρ y + s.τ y
/-- This bounds every moment. -/
def ω : ℝ := 4 + 2 * s.ρ y + s.τ y + ∑ m ∈ range (Numerics.size 1), s.FF y m m
lemma u_zero (σ) : (s.L y).u 0 σ = psi y σ s.Ψ := rfl
lemma u_last (σ) : (s.L y).u (Numerics.size 0 + 1) σ = s.D y σ := by simp [Loc.u, L, op, s.norm]
lemma ip_P (m F G) : ip (s.P y m F) G = ip F (s.P y m G) := ip_Phi ((bf_good s.H 1 m).shift y) ..
lemma Nm_eq (k a b) (h : a ≠ 0 ∧ a ≤ Numerics.size 0) : ipk (s.Φ y k) ((s.L y).E a b) = s.Nm y k a b := by
  simp only [Nm, xm, cu, nm, ipk_def, Loc.E, map_sum, (s.L y).adj' h, ← ip_P, ← sum_add_distrib, Finset.univ_unique, sum_singleton]
  --> ⊢ ∑ x, (ip (((s.L y).A a x) (s.Φ y k default))) (((s.L y).A b x) (s.L y).Ψ) = ∑ x, ((ip ((ann (fun x => bf 1 k (x - y) * bf 0 (a - 1) (x - y)) x) s.Ψ)) ((s.L y).u b x) + (ip ((s.P y k) ((s.L y).u a x))) ((s.L y).u b x))
  simp only [L, Loc.u, s.op_ok y h, Φ, P, ann_Phi ((bf_good s.H 0 _).shift y) ((bf_good s.H 1 k).shift y), map_add, LinearMap.add_apply]

lemma ω_ge : 0 ≤ s.ρ y ∧ 0 ≤ s.τ y ∧ 4 + 2 * s.ρ y + s.τ y ≤ s.ω y :=
  ⟨ipk_nonneg _, ipk_nonneg _, le_add_of_nonneg_right (sum_nonneg fun _ _ => ipk_nonneg _)⟩
lemma ω0_ge : 0 ≤ s.ρ y ∧ 0 ≤ s.τ y ∧ 4 + 2 * s.ρ y + s.τ y ≤ s.ω0 y := ⟨ipk_nonneg _, ipk_nonneg _, le_rfl⟩
lemma ω0_le : s.ω0 y ≤ s.ω y := (s.ω_ge y).2.2
lemma FF_le {m} (h : m < Numerics.size 1) : s.FF y m m ≤ s.ω y := by
  have := s.ω_ge y; have := single_le_sum (f := fun m => s.FF y m m) (fun _ _ => ipk_nonneg _) (mem_range.2 h); unfold ω; /-> this✝ : 0 ≤ s.ρ y ∧ 0 ≤ s.τ y ∧ 4 + 2 * s.ρ y + s.τ y ≤ s.ω y;  this : s.FF y m m ≤ ∑ x ∈ range (Numerics.size 1), s.FF y x x  ⊢ s.FF y m m ≤ 4 + 2 * s.ρ y + s.τ y + ∑ m ∈ range (Numerics.size 1), s.FF y m m -/ linarith
lemma A_le {p} (h : p ≠ 0 ∧ p ≤ Numerics.size 0) (σ F) : ip ((s.L y).A p σ F) ((s.L y).A p σ F) ≤ ip F F := by
  simpa [(s.L y).cc h h, kd] using ip_nonneg ((s.L y).C p σ F)
lemma γ_le {p} (h : p ≤ Numerics.size 0) : 2 * (s.L y).γ p p ≤ s.ω0 y := by
  have := s.ω0_ge y
  --> this : 0 ≤ s.ρ y ∧ 0 ≤ s.τ y ∧ 4 + 2 * s.ρ y + s.τ y ≤ s.ω0 y
  by_cases e : p = 0
  --> e : p = 0
  · subst e; unfold ρ at this; /-> this : 0 ≤ (s.L y).γ 0 0 ∧ 0 ≤ s.τ y ∧ 4 + 2 * (s.L y).γ 0 0 + s.τ y ≤ s.ω0 y;  h : 0 ≤ Numerics.size 0  ⊢ 2 * (s.L y).γ 0 0 ≤ s.ω0 y -/ linarith
  --> e : ¬p = 0
  have k (σ) := (s.A_le y ⟨e, h⟩ σ (s.L y).Ψ).trans_eq (s.L y).norm
  --> k : ∀ (σ : Fin 2), (ip (((s.L y).A p σ) (s.L y).Ψ)) (((s.L y).A p σ) (s.L y).Ψ) ≤ 1
  simp only [Loc.γ_eq, Fin.sum_univ_two, Loc.g1]; /-> ⊢ 2 * ((ip (((s.L y).A p 0) (s.L y).Ψ)) (((s.L y).A p 0) (s.L y).Ψ) + (ip (((s.L y).A p 1) (s.L y).Ψ)) (((s.L y).A p 1) (s.L y).Ψ)) ≤ s.ω0 y -/ linarith [k 0, k 1]
lemma γ_le' {p} (h : p < Numerics.nl) : (s.L y).γ p p ≤ s.ω0 y := by
  have := s.ω0_ge y
  --> this : 0 ≤ s.ρ y ∧ 0 ≤ s.τ y ∧ 4 + 2 * s.ρ y + s.τ y ≤ s.ω0 y
  by_cases e : p = Numerics.size 0 + 1
  --> e : p = Numerics.size 0 + 1
  · subst e; unfold τ at this; /-> this : 0 ≤ s.ρ y ∧ 0 ≤ (s.L y).γ (Numerics.size 0 + 1) (Numerics.size 0 + 1) ∧ 4 + 2 * s.ρ y + (s.L y).γ (Numerics.size 0 + 1) (Numerics.size 0 + 1) ≤ s.ω0 y;  h : Numerics.size 0 + 1 < Numerics.nl  ⊢ (s.L y).γ (Numerics.size 0 + 1) (Numerics.size 0 + 1) ≤ s.ω0 y -/ linarith
  --> e : ¬p = Numerics.size 0 + 1
  · linarith [s.γ_le y (p := p) (by have := nl_eq; /-> this : Numerics.nl = Numerics.size 0 + 2  ⊢ p ≤ Numerics.size 0 -/ omega)]
lemma γ_abs {p q} (h : p < Numerics.nl) (k : q < Numerics.nl) : |(s.L y).γ p q| ≤ s.ω0 y := ipk_le _ _ (s.γ_le' y h) (s.γ_le' y k)
include s in
lemma ne_le {p} (h : p < Numerics.ne) : p ≤ Numerics.size 0 := by have := s.H.h3; have := ne_eq; /-> this✝ : Numerics.window ≤ Numerics.size 0;  this : Numerics.ne = Numerics.window + 1 -/ omega
lemma Γ_le {i j} (hi : i ≤ Numerics.size 0) (hj : j ≤ Numerics.size 0) (h : ¬(i = 0 ∧ j = 0)) : (s.L y).Γ i j i j ≤ s.ω0 y := by
  wlog e : j ≠ 0 generalizing i j
  --> this : ∀ {i j : ℕ}, i ≤ Numerics.size 0 → j ≤ Numerics.size 0 → ¬(i = 0 ∧ j = 0) → j ≠ 0 → (s.L y).Γ i j i j ≤ s.ω0 y
  --> e : ¬j ≠ 0
  · rw [← (s.L y).Γ_swap hi hj hi hj]; /-> ⊢ (s.L y).Γ j i j i ≤ s.ω0 y -/ exact this hj hi (by omega) (by omega)
  --> e : j ≠ 0
  refine le_trans ?_ (s.γ_le y hi)
  --> ⊢ (s.L y).Γ i j i j ≤ 2 * (s.L y).γ i i
  rw [Loc.Γ_eq, Loc.γ_eq, mul_sum]; refine sum_le_sum fun σ _ => ?_
  --> σ : Fin 2;  x✝ : σ ∈ univ  ⊢ ∑ τ, (s.L y).g2 i σ j τ i σ j τ ≤ 2 * (s.L y).g1 i σ i σ
  rw [Fin.sum_univ_two, two_mul]; /-> ⊢ (s.L y).g2 i σ j 0 i σ j 0 + (s.L y).g2 i σ j 1 i σ j 1 ≤ (s.L y).g1 i σ i σ + (s.L y).g1 i σ i σ -/ exact add_le_add (s.A_le y ⟨e, hj⟩ ..) (s.A_le y ⟨e, hj⟩ ..)
lemma Γ_abs {i j k l} (hi : i < Numerics.ne) (hj : j < Numerics.ne) (hk : k < Numerics.ne) (hl : l < Numerics.ne) (a : ¬(i = 0 ∧ j = 0)) (b : ¬(k = 0 ∧ l = 0)) :
    |(s.L y).Γ i j k l| ≤ s.ω0 y := ipk_le _ _ (s.Γ_le y (s.ne_le hi) (s.ne_le hj) a) (s.Γ_le y (s.ne_le hk) (s.ne_le hl) b)
lemma Nm_abs {m a b} (hm : m < Numerics.size 1) (ha : a < Numerics.ne) (hb : b < Numerics.ne) (e : a ≠ 0) : |s.Nm y m a b| ≤ s.ω y := by
  have h := And.intro e (s.ne_le ha)
  --> h : a ≠ 0 ∧ a ≤ Numerics.size 0
  rw [← s.Nm_eq y m a b h]; refine ipk_le _ _ (s.FF_le y hm) (le_trans ?_ ((s.γ_le y (s.ne_le hb)).trans (s.ω0_le y)))
  --> ⊢ (ipk ((s.L y).E a b)) ((s.L y).E a b) ≤ 2 * (s.L y).γ b b
  have k (σ F) : ip ((s.L y).C a σ F) ((s.L y).C a σ F) ≤ ip F F := by simp [(s.L y).cc h h, kd, ip_nonneg]
  have := ip_nonneg ((s.L y).C a 0 ((s.L y).A b 0 (s.L y).Ψ) - (s.L y).C a 1 ((s.L y).A b 1 (s.L y).Ψ))
  --> this : 0 ≤ (ip (((s.L y).C a 0) (((s.L y).A b 0) (s.L y).Ψ) - ((s.L y).C a 1) (((s.L y).A b 1) (s.L y).Ψ))) (((s.L y).C a 0) (((s.L y).A b 0) (s.L y).Ψ) - ((s.L y).C a 1) (((s.L y).A b 1) (s.L y).Ψ))
  simp only [ipk_def, Loc.E, Fin.sum_univ_two, Finset.univ_unique, sum_singleton, map_add, map_sub, LinearMap.add_apply, LinearMap.sub_apply, Loc.γ_eq, Loc.g1] at this ⊢
  --> this : 0 ≤ (ip (((s.L y).C a 0) (((s.L y).A b 0) (s.L y).Ψ))) (((s.L y).C a 0) (((s.L y).A b 0) (s.L y).Ψ)) - (ip (((s.L y).C a 1) (((s.L y).A b 1) (s.L y).Ψ))) (((s.L y).C a 0) (((s.L y).A b 0) (s.L y).Ψ)) - ((ip (((s.L y).C a 0) (((s.L y).A b 0) (s.L y).Ψ))) (((s.L y).C a 1) (((s.L y).A b 1) (s.L y).Ψ)) - (ip (((s.L y).C a 1) (((s.L y).A b 1) (s.L y).Ψ))) (((s.L y).C a 1) (((s.L y).A b 1) (s.L y).Ψ)))
  --> ⊢ (long)
  linarith [k 0 ((s.L y).A b 0 (s.L y).Ψ), k 1 ((s.L y).A b 1 (s.L y).Ψ)]
lemma φ_abs {m} (hm : m < Numerics.size 1) : |s.φ y m| ≤ s.ω y :=
  ipk_le _ _ (s.FF_le y hm) (by have := s.ω_ge y; simp [ipk_def, s.norm]; /-> this : 0 ≤ s.ρ y ∧ 0 ≤ s.τ y ∧ 4 + 2 * s.ρ y + s.τ y ≤ s.ω y  ⊢ 1 ≤ s.ω y -/ linarith)
lemma cu_abs {f b ε} (hf : Good f) (hb : b < Numerics.ne) (h0 : 0 < ε) (h : ∫ x, f x * f x ≤ ε * ε) : |s.cu y f b| ≤ ε * s.ω0 y := by
  have := ipk_le (ε⁻¹ • fun σ => ann (fun x => f (x - y)) σ s.Ψ) _ (c := s.ω0 y) ?_ (s.γ_le' y (p := b) (by have := s.ne_le hb; have := nl_eq; /-> this✝ : b ≤ Numerics.size 0;  this : Numerics.nl = Numerics.size 0 + 2  ⊢ b < Numerics.nl -/ omega))
  --> this : |(ipk (ε⁻¹ • fun σ => (ann (fun x => f (x - y)) σ) s.Ψ)) ((s.L y).u b)| ≤ s.ω0 y
  · rwa [map_smul, LinearMap.smul_apply, smul_eq_mul, abs_mul, abs_inv, abs_of_pos h0, inv_mul_le_iff₀ h0] at this
  --> ⊢ (ipk (ε⁻¹ • fun σ => (ann (fun x => f (x - y)) σ) s.Ψ)) (ε⁻¹ • fun σ => (ann (fun x => f (x - y)) σ) s.Ψ) ≤ s.ω0 y
  have k (σ) := ann_le (hf.shift y) σ s.Ψ
  --> k : ∀ (σ : Fin 2), (ip ((ann (fun x => f (x - y)) σ) s.Ψ)) ((ann (fun x => f (x - y)) σ) s.Ψ) ≤ (∫ (x : ℝ), f (x - y) * f (x - y)) * (ip s.Ψ) s.Ψ
  simp only [s.norm, integral_sub_right_eq_self fun x => f x * f x] at k
  --> k : ∀ (σ : Fin 2), … ≤ (∫ (x : ℝ), f x * f x ∂volume) * 1
  simp only [map_smul, LinearMap.smul_apply, smul_eq_mul, inv_mul_le_iff₀ h0]; simp only [ipk_def, Fin.sum_univ_two]
  --> ⊢ (ip ((ann (fun x => f (x - y)) 0) s.Ψ)) ((ann (fun x => f (x - y)) 0) s.Ψ) + (ip ((ann (fun x => f (x - y)) 1) s.Ψ)) ((ann (fun x => f (x - y)) 1) s.Ψ) ≤ ε * (ε * s.ω0 y)
  have := s.ω0_ge y; /-> this : 0 ≤ s.ρ y ∧ 0 ≤ s.τ y ∧ 4 + 2 * s.ρ y + s.τ y ≤ s.ω0 y -/ nlinarith [k 0, k 1, mul_pos h0 h0]
lemma cu_comb {ι} (t : Finset ι) {f : ι → ℝ → ℝ} (hf : ∀ i, Good (f i)) (c : ι → ℝ) (b) :
    s.cu y (fun x => ∑ i ∈ t, c i * f i x) b = ∑ i ∈ t, c i * s.cu y (f i) b := by
  simp [cu, ipk_def, ann_comb t fun i _ => (hf i).shift y, mul_add, sum_add_distrib]
lemma xm_eq : ∑ m ∈ range (Numerics.size 1), D2 Numerics.ne (Numerics.derN m) (s.xm y m) =
    ∑ b ∈ range Numerics.ne, s.cu y (restF b) b + ∑ b ∈ range Numerics.ne, ∑ q ∈ range (Numerics.size 0 + 1), (if q = 0 then 0 else Numerics.proj b (q - 1)) * (s.L y).γ b q := by
  unfold D2; rw [sum_congr rfl fun _ _ => sum_comm, sum_comm, ← sum_add_distrib]; refine sum_congr rfl fun b hb => ?_
  --> b : ℕ;  hb : b ∈ range Numerics.ne
  --> ⊢ ∑ x ∈ range (Numerics.size 1), ∑ x_1 ∈ range Numerics.ne, Numerics.derN x x_1 b * s.xm y x x_1 b = s.cu y (restF b) b + …
  have := s.cu_comb y univ (f := ![prodF b, fun x => ∑ p ∈ range (Numerics.size 0), Numerics.proj b p * bf 0 p x])
    (Fin.forall_fin_two.2 ⟨prodF_good s.H b, .comb (range _) (fun p _ => bf_good s.H 0 p) (Numerics.proj b)⟩) ![1, -1] b
  --> this : s.cu y (fun x => ∑ i, ![1, -1] i * ![prodF b, fun x => ∑ p ∈ range (Numerics.size 0), Numerics.proj b p * bf 0 p x] i x) b = ∑ i, ![1, -1] i * s.cu y (![prodF b, fun x => ∑ p ∈ range (Numerics.size 0), Numerics.proj b p * bf 0 p x] i) b
  simp only [Fin.sum_univ_two, Matrix.cons_val_zero, Matrix.cons_val_one, one_mul] at this
  --> this : s.cu y (fun x => prodF b x + -1 * …) b = s.cu y (prodF b) b + -1 * s.cu y (fun x => …) b
  unfold restF; rw [this]; unfold prodF
  --> ⊢ … = s.cu y (fun x => ∑ k ∈ range (Numerics.size 1) ×ˢ range Numerics.window, Numerics.derN k.1 (k.2 + 1) b * (bf 1 k.1 x * bf 0 k.2 x)) b + -1 * s.cu y (fun x => ∑ p ∈ range (Numerics.size 0), Numerics.proj b p * bf 0 p x) b + …
  rw [s.cu_comb y _ fun _ => (bf_good s.H 1 _).mul (bf_good s.H 0 _), s.cu_comb y _ fun _ => bf_good s.H 0 _, sum_product, sum_range_succ', add_assoc]
  refine Eq.trans (sum_congr rfl fun m hm => ?_) (add_eq_left.2 ?_).symm
  --> m : ℕ;  hm : m ∈ range (Numerics.size 1)
  --> ⊢ ∑ x ∈ range Numerics.ne, Numerics.derN m x b * s.xm y m x b = ∑ y_1 ∈ range Numerics.window, Numerics.derN (m, y_1).1 ((m, y_1).2 + 1) b * s.cu y (fun x => bf 1 (m, y_1).1 x * bf 0 (m, y_1).2 x) b
  · rw [ne_eq, sum_range_succ', (s.H.h18 m (by grind) b (by grind)).2]; /-> ⊢ ∑ k ∈ range Numerics.window, Numerics.derN m (k + 1) b * s.xm y m (k + 1) b + 0 * s.xm y m 0 b = … -/ simp [xm]
  --> ⊢ -1 * ∑ i ∈ range (Numerics.size 0), Numerics.proj b i * s.cu y (bf 0 i) b + (∑ k ∈ range (Numerics.size 0), (if k + 1 = 0 then 0 else Numerics.proj b (k + 1 - 1)) * (s.L y).γ b (k + 1) + (if 0 = 0 then 0 else Numerics.proj b (0 - 1)) * (s.L y).γ b 0) = 0
  · simp only [if_true, zero_mul, add_zero, neg_one_mul, neg_add_eq_zero]; refine sum_congr rfl fun p hp => ?_
    --> p : ℕ;  hp : p ∈ range (Numerics.size 0)
    --> ⊢ Numerics.proj b p * s.cu y (bf 0 p) b = (if p + 1 = 0 then 0 else Numerics.proj b (p + 1 - 1)) * (s.L y).γ b (p + 1)
    rw [Loc.γ_comm]; /-> ⊢ … = … * (s.L y).γ (p + 1) b -/ simp [cu, Loc.γ, ipk_def, Loc.u, L, s.op_ok y (p := p + 1) (by grind)]

lemma fam_op {m p F F'} (hm : m ≤ Numerics.size 0) (hp : p ≠ 0 ∧ p ≤ m)
    (j : Jump (bf 0 (p - 1)) (fun x => ∑ c ∈ range m, Numerics.slope 0 (p - 1) c * bf 0 c x) (Numerics.jump 0 (p - 1))) (h : Fam F F') (σ) :
    Fam (fun y => s.op y p σ (F y)) fun y => s.op y p σ (F' y) - ∑ q ∈ range (m + 1), Numerics.move p q • s.op y q σ (F y) := by
  simp only [s.op_ok _ (p := p) (by omega)]
  --> ⊢ Fam (fun y => (ann (fun x => bf 0 (p - 1) (x - y)) σ) (F y)) fun y => (ann (fun x => bf 0 (p - 1) (x - y)) σ) (F' y) - …
  convert h.ann j σ using 2 with y
  --> y : ℝ
  --> ⊢ … = (ann (fun x => bf 0 (p - 1) (x - y)) σ) (F' y) - (ann (fun x => ∑ c ∈ range m, Numerics.slope 0 (p - 1) c * bf 0 c (x - y)) σ) (F y) - Numerics.jump 0 (p - 1) • (psi y σ) (F y)
  rw [sum_range_succ', ann_comb _ fun i _ => (bf_good s.H 0 i).shift y, sub_sub]; congr 2
  --> ⊢ ∑ k ∈ range m, Numerics.move p (k + 1) • (s.op y (k + 1) σ) (F y) = ∑ i ∈ range m, Numerics.slope 0 (p - 1) i • (ann (fun x => bf 0 i (x - y)) σ) (F y)
  · refine sum_congr rfl fun q hq => ?_
    --> q : ℕ;  hq : q ∈ range m
    --> ⊢ Numerics.move p (q + 1) • (s.op y (q + 1) σ) (F y) = Numerics.slope 0 (p - 1) q • (ann (fun x => bf 0 q (x - y)) σ) (F y)
    have : q + 1 ≤ Numerics.size 0 := by grind
    simp [Numerics.move, op, hp.1, this]
  --> ⊢ Numerics.move p 0 • (s.op y 0 σ) (F y) = Numerics.jump 0 (p - 1) • (psi y σ) (F y)
  · simp [Numerics.move, op, hp.1]
lemma fam_win {p F F'} (hp : p < Numerics.ne) (e : p ≠ 0) (h : Fam F F') (σ) :
    Fam (fun y => s.op y p σ (F y)) fun y => s.op y p σ (F' y) - ∑ q ∈ range Numerics.ne, Numerics.move p q • s.op y q σ (F y) :=
  have := ne_eq; s.fam_op s.H.h3 (by omega) (bf_sys s.H (by omega) s.H.h3 s.H.h5 s.H.h4 (by omega)).1 h σ
lemma fam_u {p} (hp : p ≤ Numerics.size 0) (σ) : Fam (fun y => (s.L y).u p σ) fun y => -∑ q ∈ range Numerics.nl, Numerics.move p q • (s.L y).u q σ := by
  by_cases e : p = 0
  --> e : p = 0
  · subst e; /-> hp : 0 ≤ Numerics.size 0  ⊢ Fam (fun y => (s.L y).u 0 σ) fun y => -∑ q ∈ range Numerics.nl, Numerics.move 0 q • (s.L y).u q σ -/ simpa [Numerics.move, nl_eq, u_zero, u_last] using s.der σ
  --> e : ¬p = 0
  have k : Numerics.move p (Numerics.size 0 + 1) = 0 := by simp [Numerics.move, e]
  simpa [nl_eq, sum_range_succ _ (Numerics.size 0 + 1), k, Loc.u, L] using s.fam_op le_rfl ⟨e, hp⟩ (bf_full s.H 0 (by omega)).1 (.const s.cont) σ
lemma der_γ {p q} (hp : p ≤ Numerics.size 0) (hq : q ≤ Numerics.size 0) : HasDerivAt (fun t => (s.L t).γ p q)
    (-1 * (∑ x ∈ range Numerics.nl, Numerics.move p x * (s.L y).γ x q + ∑ x ∈ range Numerics.nl, Numerics.move q x * (s.L y).γ p x)) y := by
  simp only [Loc.γ, ipk_def]
  --> ⊢ HasDerivAt (fun t => ∑ k, (ip ((s.L t).u p k)) ((s.L t).u q k)) (-1 * (∑ x ∈ range Numerics.nl, Numerics.move p x * ∑ k, (ip ((s.L y).u x k)) ((s.L y).u q k) + ∑ x ∈ range Numerics.nl, Numerics.move q x * ∑ k, (ip ((s.L y).u p k)) ((s.L y).u x k))) y
  refine (HasDerivAt.fun_sum fun σ _ => (s.fam_u hp σ).ip (s.fam_u hq σ) y).congr_deriv ?_
  --> ⊢ ∑ i, ((ip (-∑ q ∈ range Numerics.nl, Numerics.move p q • (s.L y).u q i)) ((s.L y).u q i) + (ip ((s.L y).u p i)) (-∑ q_1 ∈ range Numerics.nl, Numerics.move q q_1 • (s.L y).u q_1 i)) = -1 * …
  simp [mul_add, sum_add_distrib]; ring
lemma der_Γ {i j k l} (hi : i < Numerics.ne) (hj : j < Numerics.ne) (hk : k < Numerics.ne) (hl : l < Numerics.ne) (e : i ≠ 0 ∧ j ≠ 0 ∧ k ≠ 0 ∧ l ≠ 0) :
    HasDerivAt (fun t => (s.L t).Γ i j k l) (-1 * (∑ x ∈ range Numerics.ne, Numerics.move i x * (s.L y).Γ x j k l + ∑ x ∈ range Numerics.ne, Numerics.move j x * (s.L y).Γ i x k l
      + ∑ x ∈ range Numerics.ne, Numerics.move k x * (s.L y).Γ i j x l + ∑ x ∈ range Numerics.ne, Numerics.move l x * (s.L y).Γ i j k x)) y := by
  simp only [Loc.Γ_eq, Loc.g2, L]
  refine (HasDerivAt.fun_sum fun σ _ => .fun_sum fun τ _ => (s.fam_win hj e.2.1 (s.fam_win hi e.1 (.const s.cont) σ) τ).ip
    (s.fam_win hl e.2.2.2 (s.fam_win hk e.2.2.1 (.const s.cont) σ) τ) y).congr_deriv ?_
  simp [mul_add, sum_add_distrib]; ring
lemma der_P {m F F' G G'} (hm : m < Numerics.size 1) (h : Fam F F') (k : Fam G G') (hy : ContinuousAt s.bg y) :
    HasDerivAt (fun t => ip (F t) (s.P t m (G t))) (ip (G y) (s.P y m (F' y)) + ip (F y) (s.P y m (G' y))
      - ∑ n ∈ range (Numerics.size 1), Numerics.slope 1 m n * ip (F y) (s.P y n (G y)) - Numerics.jump 1 m * dens s.bg (F y) (G y) y) y := by
  refine (h.phi k (bf_full s.H 1 hm).1 s.good hy).congr_deriv ?_
  --> ⊢ (ip (F' y)) ((Phi s.bg fun x => bf 1 m (x - y)) (G y)) + (ip (F y)) ((Phi s.bg fun x => bf 1 m (x - y)) (G' y)) - (ip (F y)) ((Phi s.bg fun x => ∑ c ∈ range (Numerics.size 1), Numerics.slope 1 m c * bf 1 c (x - y)) (G y)) - … = (ip (G y)) ((s.P y m) (F' y)) + (ip (F y)) ((s.P y m) (G' y)) - ∑ n ∈ range (Numerics.size 1), Numerics.slope 1 m n * (ip (F y)) ((s.P y n) (G y)) - Numerics.jump 1 m * dens s.bg (F y) (G y) y
  rw [Phi_comb s.good _ fun i _ => (bf_good s.H 1 i).shift y, ip_comm (G y), ip_P]; /-> ⊢ … - (ip (F y)) (∑ i ∈ range (Numerics.size 1), Numerics.slope 1 m i • (Phi s.bg fun x => bf 1 i (x - y)) (G y)) - … = (ip (F' y)) ((s.P y m) (G y)) + (ip (F y)) ((s.P y m) (G' y)) - … - … -/ simp [P]
lemma der_nm {m a b} (hm : m < Numerics.size 1) (ha : a < Numerics.ne) (hb : b < Numerics.ne) (e : a ≠ 0 ∧ b ≠ 0) (hy : ContinuousAt s.bg y) :
    HasDerivAt (fun t => s.nm t m a b) (-1 * (∑ x ∈ range Numerics.ne, Numerics.move a x * s.nm y m b x + ∑ x ∈ range Numerics.ne, Numerics.move b x * s.nm y m a x
      + ∑ n ∈ range (Numerics.size 1), Numerics.slope 1 m n * s.nm y n a b + Numerics.jump 1 m * ((s.L y).Γ a 0 b 0 - s.bg y * (s.L y).γ a b))) y := by
  simp only [nm, Loc.Γ_eq, Loc.g2, Loc.γ_eq, Loc.g1, Loc.u, L]
  refine (HasDerivAt.fun_sum fun σ _ => s.der_P y hm (s.fam_win ha e.1 (.const s.cont) σ) (s.fam_win hb e.2 (.const s.cont) σ) hy).congr_deriv ?_
  simp [mul_add, sum_add_distrib, dens, show ∀ σ, s.op y 0 σ = psi y σ from fun _ => rfl]; ring
lemma der_φ {m} (hm : m < Numerics.size 1) (hy : ContinuousAt s.bg y) :
    HasDerivAt (fun t => s.φ t m) (-(∑ n ∈ range (Numerics.size 1), Numerics.slope 1 m n * s.φ y n) - Numerics.jump 1 m * (s.ρ y - s.bg y)) y := by
  simpa [φ, ρ, Loc.γ, u_zero, Φ, ipk_def, ip_P, dens, s.norm] using s.der_P y hm (.const s.cont) (.const s.cont) hy

/-- The quantity whose derivative along the wire is added to the energy density. -/
def S : ℝ := D4 Numerics.ne Numerics.store4 (s.L y).Γ + D2 Numerics.nl Numerics.store2 (s.L y).γ + ∑ m ∈ range (Numerics.size 1), D2 Numerics.ne (Numerics.store3 m) (s.nm y m)
  + ∑ m ∈ range (Numerics.size 1), Numerics.store1 m * s.φ y m
include s in
lemma store4_ne {i j k l} (hi : i < Numerics.ne) (hj : j < Numerics.ne) (hk : k < Numerics.ne) (hl : l < Numerics.ne) (e : Numerics.store4 i j k l ≠ 0) : i ≠ 0 ∧ j ≠ 0 ∧ k ≠ 0 ∧ l ≠ 0 := by
  refine ⟨?_, ?_, ?_, ?_⟩ <;> rintro rfl <;> simp [s.H.h14, *] at e

/-- The sum of all the squares is nonnegative. -/
lemma squares : 0 ≤ Numerics.sq0 + D2 Numerics.ne Numerics.sq2 (s.L y).γ + D2 Numerics.nl Numerics.sqLong (s.L y).γ + D4 Numerics.ne Numerics.sq4 (s.L y).Γ + D4 Numerics.ne Numerics.sqS (s.L y).Zs + D4 Numerics.ne Numerics.sqT (s.L y).Zt
    + ∑ m ∈ range (Numerics.size 1), D2 Numerics.ne (Numerics.sqN m) (s.Nm y m) + D2 (Numerics.size 1) Numerics.sqF (s.FF y) + ∑ m ∈ range (Numerics.size 1), Numerics.sq1 m * s.φ y m := by
  have H := s.H
  --> H : LowerFacts
  have hm : Numerics.ne ≤ Numerics.size 0 + 1 := Nat.succ_le_succ H.h3
  have sm {k} {f : ℕ → ℝ} (h : ∀ r < Numerics.rank k, 0 ≤ f r) : 0 ≤ ∑ r ∈ range (Numerics.rank k), f r := sum_nonneg fun r hr => h r (mem_range.1 hr)
  have hc (t r a b) : Numerics.cube t r 0 a b = 0 ∧ Numerics.cube t r a 0 b = 0 ∧ Numerics.cube t r a b 0 = 0 := by
    have z (f : ℕ → ℝ) : ∑ x ∈ range Numerics.core, Numerics.turn x 0 * f x = 0 := sum_eq_zero fun x hx => by rw [H.h6 x (mem_range.1 hx), zero_mul]
    simp [Numerics.cube, Numerics.cube2, Numerics.cube1, z]
  have h0 := sm fun r hr => (s.L y).sq_charge hm (Numerics.size 1) (s.Φ y) (s.Nm y) (Numerics.chargeF r) (Numerics.chargeH r) (Numerics.chargeC r) (H.h7 r hr) (s.Nm_eq y)
  have h1 := sm fun r hr => (s.L y).sq_spin hm (Numerics.spinF r) (H.h8 r hr)
  --> h1 : 0 ≤ ∑ r ∈ range (Numerics.rank 1), (D2 Numerics.ne (fun i j => 3 / 2 * ∑ x ∈ range Numerics.ne, Numerics.spinF r x i * Numerics.spinF r x j) (s.L y).γ + D4 Numerics.ne (fun i j k l => -1 * (Numerics.spinF r l i * Numerics.spinF r j k) - 1 / 2 * (Numerics.spinF r k i * Numerics.spinF r j l)) (s.L y).Γ)
  have h2 := sm (k := 2) fun r _ => (s.L y).sq_pair (m := Numerics.ne) (Numerics.pairF r)
  --> h2 : 0 ≤ ∑ r ∈ range (Numerics.rank 2), D4 Numerics.ne (fun i j k l => Numerics.pairF r i j * Numerics.pairF r k l) (s.L y).Γ
  have h3 := sm fun r hr => (s.L y).sq_hole hm (Numerics.holeF r) (H.h9 r hr)
  have h4 := sm (k := 4) fun r _ => (s.L y).sq_one Numerics.nl (Numerics.oneF r)
  --> h4 : 0 ≤ ∑ r ∈ range (Numerics.rank 4), D2 Numerics.nl (fun p q => Numerics.oneF r p * Numerics.oneF r q) (s.L y).γ
  have h5 := sm fun r hr => (ipk_nonneg _).trans_eq ((s.L y).hh (Numerics.oneH r) (H.h10 r hr))
  --> h5 : 0 ≤ ∑ r ∈ range (Numerics.rank 5), (2 * ∑ p ∈ range (Numerics.size 0 + 2), Numerics.oneH r p * Numerics.oneH r p + D2 (Numerics.size 0 + 2) (fun p q => -1 * (Numerics.oneH r p * Numerics.oneH r q)) (s.L y).γ)
  have h6 := sm fun r hr => (s.L y).sq_doublet hm (Numerics.cube 0 r) (hc 0 r) (Numerics.cubeL r) (Numerics.cubeM r) ⟨(H.h11 r hr).1, (H.h11 r hr).2.1⟩ (H.h11 r hr).2.2
  have h7 := sm (k := 7) fun r _ => (s.L y).sq_quartet hm (Numerics.cube 1 r) (hc 1 r)
  --> h7 : 0 ≤ ∑ r ∈ range (Numerics.rank 7), (D4 Numerics.ne (fun i j a b => 2 * ∑ x ∈ range Numerics.ne, Numerics.cube 1 r x i j * (Numerics.cube 1 r x a b - Numerics.cube 1 r x b a)) (s.L y).Γ + D4 Numerics.ne (fun a b c d => 4 * ∑ x ∈ range Numerics.ne, (Numerics.cube 1 r a b x - Numerics.cube 1 r a x b) * (Numerics.cube 1 r c d x - Numerics.cube 1 r c x d)) (s.L y).Zt)
  unfold Numerics.sq0 Numerics.sq2 Numerics.sqLong Numerics.sq4 Numerics.sqS Numerics.sqT Numerics.sqN Numerics.sqF Numerics.sq1 Numerics.cubeS Numerics.cubeA FF φ
  simp only [D2_add, D2_sum, D4_add, D4_sum, sum_add_distrib, ← nl_eq, show (s.L y).Ψ = s.Ψ from rfl, sum_mul,
    sum_comm (s := range (Numerics.size 1)) (t := range (Numerics.rank 0))] at h0 h1 h2 h3 h4 h5 h6 h7 ⊢
  --> h1 : 0 ≤ ∑ x ∈ range (Numerics.rank 1), D2 Numerics.ne (fun i j => 3 / 2 * ∑ x_1 ∈ range Numerics.ne, Numerics.spinF x x_1 i * Numerics.spinF x x_1 j) (s.L y).γ + ∑ x ∈ range (Numerics.rank 1), D4 Numerics.ne (fun i j k l => -1 * (Numerics.spinF x l i * Numerics.spinF x j k) - 1 / 2 * (Numerics.spinF x k i * Numerics.spinF x j l)) (s.L y).Γ
  --> h5 : 0 ≤ ∑ x ∈ range (Numerics.rank 5), 2 * ∑ p ∈ range Numerics.nl, Numerics.oneH x p * Numerics.oneH x p + ∑ x ∈ range (Numerics.rank 5), D2 Numerics.nl (fun p q => -1 * (Numerics.oneH x p * Numerics.oneH x q)) (s.L y).γ
  --> h7 : 0 ≤ ∑ x ∈ range (Numerics.rank 7), D4 Numerics.ne (fun i j a b => 2 * ∑ x_1 ∈ range Numerics.ne, Numerics.cube 1 x x_1 i j * (Numerics.cube 1 x x_1 a b - Numerics.cube 1 x x_1 b a)) (s.L y).Γ + ∑ x ∈ range (Numerics.rank 7), D4 Numerics.ne (fun a b c d => 4 * ∑ x_1 ∈ range Numerics.ne, (Numerics.cube 1 x a b x_1 - Numerics.cube 1 x a x_1 b) * (Numerics.cube 1 x c d x_1 - Numerics.cube 1 x c x_1 d)) (s.L y).Zt
  --> ⊢ (long)
  linarith

/-- What is left over is tiny. -/
lemma leftover : D4 Numerics.ne Numerics.left4 (s.L y).Γ + D2 Numerics.nl Numerics.leftLong (s.L y).γ + ∑ m ∈ range (Numerics.size 1), D2 Numerics.ne (fun a b => Numerics.sqN m a b + Numerics.derN m a b) (s.Nm y m)
    + ∑ m ∈ range (Numerics.size 1), (Numerics.sq1 m - ∑ n ∈ range (Numerics.size 1), Numerics.store1 n * Numerics.slope 1 n m) * s.φ y m + -∑ b ∈ range Numerics.ne, s.cu y (restF b) b
    ≤ (Numerics.slack - Numerics.slackF) * s.ω0 y + Numerics.slackF * s.ω y := by
  have H := s.H
  --> H : LowerFacts
  have le {c x w : ℝ} (h : c ≠ 0 → |x| ≤ w) : c * x ≤ |c| * w := by
    by_cases e : c = 0; simp [e]; /-> e : ¬c = 0 -/ exact (le_abs_self _).trans (abs_mul_le le_rfl (h e))
  refine le_trans ?_ (add_le_add (mul_le_mul_of_nonneg_right H.h20.1 (by have := s.ω0_ge y; linarith)) (mul_le_mul_of_nonneg_right H.h20.2 (by have := s.ω_ge y; /-> this : 0 ≤ s.ρ y ∧ 0 ≤ s.τ y ∧ 4 + 2 * s.ρ y + s.τ y ≤ s.ω y  ⊢ 0 ≤ s.ω y -/ linarith)))
  simp only [add_mul _ _ (s.ω y), sum_mul _ _ (s.ω y), add_mul _ _ (s.ω0 y), sum_mul _ _ (s.ω0 y)]
  have five {a b c d e a' b' c' d' e' : ℝ} (_ : a ≤ a') (_ : b ≤ b') (_ : c ≤ c') (_ : d ≤ d') (_ : e ≤ e') : a + b + c + d + e ≤ a' + b' + e' + (c' + d') := by linarith
  refine five ?_ ?_ ?_ ?_ ?_ <;> clear five
  --> ⊢ … ≤ ∑ x ∈ range Numerics.ne, ∑ x_1 ∈ range Numerics.ne, ∑ x_2 ∈ range Numerics.ne, ∑ i ∈ range Numerics.ne, |Numerics.sym4 x x_1 x_2 i| * s.ω0 y
  · have a (x) : D4 Numerics.ne (fun i j k l => x j i l k) (s.L y).Γ = D4 Numerics.ne x (s.L y).Γ := by
      rw [p12, p34]; unfold D4; sums 4; /-> x✝⁷ : ℕ;  x✝⁶ : x✝⁷ ∈ range Numerics.ne;  x✝⁵ : ℕ;  x✝⁴ : x✝⁵ ∈ range Numerics.ne;  x✝³ : ℕ;  x✝² : x✝³ ∈ range Numerics.ne;  x✝¹ : ℕ;  x✝ : x✝¹ ∈ range Numerics.ne  ⊢ (fun i j k l => x i j k l) x✝⁷ x✝⁵ x✝³ x✝¹ * (fun i j k l => (s.L y).Γ j i l k) x✝⁷ x✝⁵ x✝³ x✝¹ = x x✝⁷ x✝⁵ x✝³ x✝¹ * (s.L y).Γ x✝⁷ x✝⁵ x✝³ x✝¹ -/ exact congrArg _ (Loc.Γ_swap _ (s.ne_le (by grind)) (s.ne_le (by grind)) (s.ne_le (by grind)) (s.ne_le (by grind)))
    have b (x) : D4 Numerics.ne (fun i j k l => x k l i j) (s.L y).Γ = D4 Numerics.ne x (s.L y).Γ := by
      rw [p23, p12, p34, p23]; unfold D4; sums 4; /-> x✝⁷ : ℕ;  x✝⁶ : x✝⁷ ∈ range Numerics.ne;  x✝⁵ : ℕ;  x✝⁴ : x✝⁵ ∈ range Numerics.ne;  x✝³ : ℕ;  x✝² : x✝³ ∈ range Numerics.ne;  x✝¹ : ℕ;  x✝ : x✝¹ ∈ range Numerics.ne  ⊢ (fun i j k l => x i j k l) x✝⁷ x✝⁵ x✝³ x✝¹ * (fun i j k l => (s.L y).Γ k l i j) x✝⁷ x✝⁵ x✝³ x✝¹ = x x✝⁷ x✝⁵ x✝³ x✝¹ * (s.L y).Γ x✝⁷ x✝⁵ x✝³ x✝¹ -/ exact congrArg _ (Loc.Γ_comm ..)
    have : D4 Numerics.ne Numerics.left4 (s.L y).Γ = D4 Numerics.ne Numerics.sym4 (s.L y).Γ := by
      unfold Numerics.sym4; simp only [D4_mul, D4_add]; /-> ⊢ … = 1 / 4 * (D4 Numerics.ne Numerics.left4 (s.L y).Γ + D4 Numerics.ne (fun i j k l => Numerics.left4 j i l k) (s.L y).Γ + D4 Numerics.ne (fun i j k l => Numerics.left4 k l i j) (s.L y).Γ + D4 Numerics.ne (fun i j k l => Numerics.left4 l k j i) (s.L y).Γ) -/ linarith [a Numerics.left4, b Numerics.left4, b fun i j k l => Numerics.left4 j i l k]
    rw [this]
    --> ⊢ D4 Numerics.ne Numerics.sym4 (s.L y).Γ ≤ …
    refine sum_le_sum fun i hi => sum_le_sum fun j hj => sum_le_sum fun k hk => sum_le_sum fun l hl => le fun e => ?_
    --> i : ℕ;  hi : i ∈ range Numerics.ne;  j : ℕ;  hj : j ∈ range Numerics.ne;  k : ℕ
    --> hk : k ∈ range Numerics.ne;  l : ℕ;  hl : l ∈ range Numerics.ne;  e : Numerics.sym4 i j k l ≠ 0
    --> ⊢ |(s.L y).Γ i j k l| ≤ s.ω0 y
    rw [mem_range] at hi hj hk hl
    --> hi : i < Numerics.ne;  hj : j < Numerics.ne;  hk : k < Numerics.ne;  hl : l < Numerics.ne
    refine s.Γ_abs y hi hj hk hl ?_ ?_ <;> rintro ⟨rfl, rfl⟩
    --> hi hj : 0 < Numerics.ne;  e : Numerics.sym4 0 0 k l ≠ 0  ⊢ False
    exacts [e (H.h17 k hk l hl).1, e (H.h17 i hi j hj).2]
  --> ⊢ … ≤ ∑ x ∈ range Numerics.nl, ∑ i ∈ range Numerics.nl, |1 / 2 * (Numerics.leftLong x i + Numerics.leftLong i x)| * s.ω0 y
  · have : D2 Numerics.nl Numerics.leftLong (s.L y).γ = D2 Numerics.nl (fun p q => 1 / 2 * (Numerics.leftLong p q + Numerics.leftLong q p)) (s.L y).γ := by
      rw [D2_mul, D2_add, ← D2_swap _ Numerics.leftLong, funext₂ fun i j => (s.L y).γ_comm j i]; /-> ⊢ … = 1 / 2 * (D2 Numerics.nl Numerics.leftLong (s.L y).γ + D2 Numerics.nl Numerics.leftLong (s.L y).γ) -/ ring
    rw [this]; /-> ⊢ D2 Numerics.nl (fun p q => 1 / 2 * (Numerics.leftLong p q + Numerics.leftLong q p)) (s.L y).γ ≤ … -/ exact sum_le_sum fun p _ => sum_le_sum fun q _ => le fun _ => s.γ_abs y (by grind) (by grind)
  --> ⊢ … ≤ ∑ x ∈ range (Numerics.size 1), ∑ x_1 ∈ range Numerics.ne, ∑ i ∈ range Numerics.ne, |Numerics.sqN x x_1 i + Numerics.derN x x_1 i| * s.ω y
  · refine sum_le_sum fun m hm => sum_le_sum fun a ha => sum_le_sum fun b hb => le fun e => ?_
    --> m : ℕ;  hm : m ∈ range (Numerics.size 1);  a : ℕ;  ha : a ∈ range Numerics.ne;  b : ℕ
    --> hb : b ∈ range Numerics.ne;  e : (fun a b => Numerics.sqN m a b + Numerics.derN m a b) a b ≠ 0
    --> ⊢ |s.Nm y m a b| ≤ s.ω y
    rw [mem_range] at hm ha hb; refine s.Nm_abs y hm ha hb ?_; rintro rfl; /-> hm : m < Numerics.size 1;  hb : b < Numerics.ne;  ha : 0 < Numerics.ne;  e : (fun a b => Numerics.sqN m a b + Numerics.derN m a b) 0 b ≠ 0  ⊢ False -/ simp [H.h18 m hm b hb] at e
  --> ⊢ … ≤ ∑ i ∈ range (Numerics.size 1), |Numerics.sq1 i - ∑ n ∈ range (Numerics.size 1), Numerics.store1 n * Numerics.slope 1 n i| * s.ω y
  · exact sum_le_sum fun m hm => le fun _ => s.φ_abs y (mem_range.1 hm)
  --> ⊢ -∑ b ∈ range Numerics.ne, s.cu y (restF b) b ≤ ↑Numerics.ne * Numerics.tiny * s.ω0 y
  · refine (neg_le_abs _).trans ((abs_sum_le fun b hb => s.cu_abs y (restF_good H b) (mem_range.1 hb) H.h15 (restF_small H (mem_range.1 hb))).trans ?_)
    --> ⊢ ∑ i ∈ range Numerics.ne, Numerics.tiny * s.ω0 y ≤ ↑Numerics.ne * Numerics.tiny * s.ω0 y
    simp [mul_assoc]

lemma psd_FF {M} (h : Numerics.psd (Numerics.size 1) M) : 0 ≤ D2 (Numerics.size 1) M (s.FF y) := by
  obtain ⟨N, C, d⟩ := s.Ψ.dom
  --> N : ℕ;  C : ℝ;  d : Dom N C s.Ψ.f
  simp only [D2, FF, ipk_def, Finset.univ_unique, sum_singleton, Φ, ip_P, ip_eq d, mul_sum, ← sum_product' (range (Numerics.size 1)) (range (Numerics.size 1))]
  --> ⊢ 0 ≤ ∑ x ∈ range (Numerics.size 1) ×ˢ range (Numerics.size 1), ∑ i ∈ range N, M x.1 x.2 * (lev i s.Ψ ((s.P y x.1) ((s.P y x.2) s.Ψ)) / ↑i.factorial)
  rw [sum_comm]; refine sum_nonneg fun n _ => ?_
  --> n : ℕ;  x✝ : n ∈ range N
  --> ⊢ 0 ≤ ∑ x ∈ …, M x.1 x.2 * (lev n s.Ψ ((s.P y x.1) ((s.P y x.2) s.Ψ)) / ↑n.factorial)
  simp only [← mul_div_assoc, ← sum_div, lev, ← integral_const_mul]
  --> ⊢ 0 ≤ (∑ i ∈ …, ∫ (a : Fin n → X), M i.1 i.2 * (s.Ψ.f n a * ((s.P y i.1) ((s.P y i.2) s.Ψ)).f n a)) / ↑n.factorial
  rw [← integral_finset_sum _ fun _ _ => (V.int ..).const_mul _]
  --> ⊢ 0 ≤ (∫ (a : Fin n → X), ∑ i ∈ …, …) / ↑n.factorial
  refine div_nonneg (integral_nonneg fun z => (h fun m => (s.P y m s.Ψ).f n z).trans_eq ?_) (by positivity)
  --> z : Fin n → X
  --> ⊢ ∑ i ∈ range (Numerics.size 1), ∑ j ∈ range (Numerics.size 1), ((s.P y i) s.Ψ).f n z * M i j * ((s.P y j) s.Ψ).f n z = ∑ i ∈ …, M i.1 i.2 * (s.Ψ.f n z * ((s.P y i.1) ((s.P y i.2) s.Ψ)).f n z)
  simp only [sum_product, P, Phi_f ((bf_good s.H 1 _).shift y)]; sums 2; ring
lemma weight_ge : 0 ≤ D2 (Numerics.size 1) Numerics.sqF (s.FF y) ∧
    D2 (Numerics.size 1) Numerics.sqF (s.FF y) + Numerics.slackF * ∑ m ∈ range (Numerics.size 1), s.FF y m m ≤ D2 (Numerics.size 1) Numerics.weight (s.FF y) := by
  constructor
  --> ⊢ 0 ≤ D2 (Numerics.size 1) Numerics.sqF (s.FF y)
  · unfold Numerics.sqF; rw [D2_sum]; /-> ⊢ 0 ≤ ∑ r ∈ range (Numerics.rank 0), D2 (Numerics.size 1) (fun i j => Numerics.chargeH r i * Numerics.chargeH r j) (s.FF y) -/ exact sum_nonneg fun r _ => (ipk_nonneg _).trans_eq (v11 ..)
  --> ⊢ D2 (Numerics.size 1) Numerics.sqF (s.FF y) + Numerics.slackF * ∑ m ∈ range (Numerics.size 1), s.FF y m m ≤ D2 (Numerics.size 1) Numerics.weight (s.FF y)
  have := s.psd_FF y s.H.h22
  --> this : 0 ≤ D2 (Numerics.size 1) (fun m n => Numerics.weight m n - Numerics.sqF m n - if m = n then Numerics.slackF else 0) (s.FF y)
  have e : D2 (Numerics.size 1) (fun m n => if m = n then Numerics.slackF else 0) (s.FF y) = Numerics.slackF * ∑ m ∈ range (Numerics.size 1), s.FF y m m := by
    rw [mul_sum]; /-> ⊢ … = ∑ i ∈ range (Numerics.size 1), Numerics.slackF * s.FF y i i -/ exact sum_congr rfl fun m hm => by simp [mem_range.1 hm]
  simp only [D2_sub, e] at this; /-> this : 0 ≤ D2 (Numerics.size 1) Numerics.weight (s.FF y) - D2 (Numerics.size 1) Numerics.sqF (s.FF y) - Numerics.slackF * ∑ m ∈ range (Numerics.size 1), s.FF y m m -/ linarith

theorem local_bound (hy : ContinuousAt s.bg y) (hb : s.bg y = 1 / Numerics.sp) : ∃ d, HasDerivAt s.S d y ∧
    d ≤ Numerics.offset - (Numerics.chem - 2 * Numerics.slack) * s.ρ y + (s.τ y / 2 + D2 (Numerics.size 1) Numerics.weight (s.FF y)) := by
  have H := s.H; have hn := nl_eq; have hM := H.h3; have he := ne_eq
  --> H : LowerFacts;  hn : Numerics.nl = Numerics.size 0 + 2;  hM : Numerics.window ≤ Numerics.size 0
  --> he : Numerics.ne = Numerics.window + 1
  have d4 := HasDerivAt.fun_sum fun i hi => HasDerivAt.fun_sum fun j hj => HasDerivAt.fun_sum fun k hk => der_sum (c := Numerics.store4 i j k) fun l hl e =>
    s.der_Γ y (mem_range.1 hi) (mem_range.1 hj) (mem_range.1 hk) hl (s.store4_ne (mem_range.1 hi) (mem_range.1 hj) (mem_range.1 hk) hl e)
  have d2 := HasDerivAt.fun_sum (u := range Numerics.nl) fun p hp => der_sum (n := Numerics.nl) (c := Numerics.store2 p) fun q hq e =>
    s.der_γ y (p := p) (q := q) (by have := (H.h12 q hq).1; grind) (by have := (H.h12 p (mem_range.1 hp)).2; /-> p : ℕ;  hp : p ∈ range Numerics.nl;  q : ℕ;  hq : q < Numerics.nl;  e : Numerics.store2 p q ≠ 0;  this : Numerics.store2 p (Numerics.size 0 + 1) = 0  ⊢ q ≤ Numerics.size 0 -/ grind)
  --> d2 : HasDerivAt (fun y => ∑ i ∈ range Numerics.nl, ∑ i_1 ∈ range Numerics.nl, Numerics.store2 i i_1 * (s.L y).γ i i_1) (∑ i ∈ range Numerics.nl, ∑ i_1 ∈ range Numerics.nl, Numerics.store2 i i_1 * (-1 * (∑ x ∈ range Numerics.nl, Numerics.move i x * (s.L y).γ x i_1 + ∑ x ∈ range Numerics.nl, Numerics.move i_1 x * (s.L y).γ i x))) y
  have d3 := HasDerivAt.fun_sum fun m hm => HasDerivAt.fun_sum fun a ha => der_sum (c := Numerics.store3 m a) fun b hb e =>
    s.der_nm y (mem_range.1 hm) (mem_range.1 ha) hb ⟨by rintro rfl; /-> m : ℕ;  hm : m ∈ range (Numerics.size 1);  b : ℕ;  hb : b < Numerics.ne;  ha : 0 ∈ range Numerics.ne;  e : Numerics.store3 m 0 b ≠ 0  ⊢ False -/ exact e (H.h13 m (mem_range.1 hm) b hb).1,
      by rintro rfl; exact e (H.h13 m (mem_range.1 hm) a (mem_range.1 ha)).2⟩ hy
  have d1 := der_sum (c := Numerics.store1) fun m hm _ => s.der_φ y hm hy
  --> d1 : HasDerivAt (fun t => ∑ i ∈ range (Numerics.size 1), Numerics.store1 i * s.φ t i) (∑ i ∈ range (Numerics.size 1), Numerics.store1 i * (-∑ n ∈ range (Numerics.size 1), Numerics.slope 1 i n * s.φ y n - Numerics.jump 1 i * (s.ρ y - s.bg y))) y
  refine ⟨_, ((d4.fun_add d2).fun_add d3).fun_add d1, ?_⟩; clear d4 d2 d3 d1
  change D4 Numerics.ne Numerics.store4 _ + D2 Numerics.nl Numerics.store2 _ + ∑ m ∈ range (Numerics.size 1), D2 Numerics.ne (Numerics.store3 m) _ + _ ≤ _
  have h1 := s.squares y; have h2 := s.leftover y; have h3 := (s.weight_ge y).2
  --> h1 : 0 ≤ Numerics.sq0 + D2 Numerics.ne Numerics.sq2 (s.L y).γ + D2 Numerics.nl Numerics.sqLong (s.L y).γ + D4 Numerics.ne Numerics.sq4 (s.L y).Γ + D4 Numerics.ne Numerics.sqS (s.L y).Zs + D4 Numerics.ne Numerics.sqT (s.L y).Zt + ∑ m ∈ range (Numerics.size 1), D2 Numerics.ne (Numerics.sqN m) (s.Nm y m) + D2 (Numerics.size 1) Numerics.sqF (s.FF y) + ∑ m ∈ range (Numerics.size 1), Numerics.sq1 m * s.φ y m
  --> h3 : D2 (Numerics.size 1) Numerics.sqF (s.FF y) + Numerics.slackF * ∑ m ∈ range (Numerics.size 1), s.FF y m m ≤ D2 (Numerics.size 1) Numerics.weight (s.FF y)
  --> ⊢ (long)
  have e3 : ∑ m ∈ range (Numerics.size 1), D2 Numerics.ne (Numerics.store3 m) (fun a b => -1 * (∑ x ∈ range Numerics.ne, Numerics.move a x * s.nm y m b x + ∑ x ∈ range Numerics.ne, Numerics.move b x * s.nm y m a x
      + ∑ n ∈ range (Numerics.size 1), Numerics.slope 1 m n * s.nm y n a b + Numerics.jump 1 m * ((s.L y).Γ a 0 b 0 - s.bg y * (s.L y).γ a b)))
      = ∑ m ∈ range (Numerics.size 1), D2 Numerics.ne (Numerics.derN m) (s.nm y m) - D2 Numerics.ne Numerics.source fun a b => (s.L y).Γ a 0 b 0 - s.bg y * (s.L y).γ a b := by
    simp only [D2_mul', D2_add', adjT, adjR]; unfold Numerics.derN Numerics.source
    have k (m) : D2 Numerics.ne (fun a b => Numerics.skew m b a) (s.nm y m) = D2 Numerics.ne (Numerics.skew m) (s.nm y m) := by
      rw [← D2_swap]; congr 1; ext a b; /-> a b : ℕ  ⊢ s.nm y m b a = s.nm y m a b -/ exact sum_congr rfl fun _ _ => by rw [ip_comm, ip_P]
    simp only [D2_sub, k, D2_sum, D2_sum', D2_mul, D2_mul', ← mul_sum, sum_add_distrib, sum_sub_distrib]
    rw [sum_comm (s := range (Numerics.size 1)) (t := range (Numerics.size 1))]; ring
  have e4 : ∑ m ∈ range (Numerics.size 1), D2 Numerics.ne (Numerics.derN m) (s.Nm y m) = _ := (sum_congr rfl fun m _ => D2_add' (s.nm y m) (s.xm y m) _).trans sum_add_distrib
  --> e4 : ∑ m ∈ range (Numerics.size 1), D2 Numerics.ne (Numerics.derN m) (s.Nm y m) = ∑ x ∈ range (Numerics.size 1), D2 Numerics.ne (Numerics.derN x) (s.xm y x) + ∑ x ∈ range (Numerics.size 1), D2 Numerics.ne (Numerics.derN x) (s.nm y x)
  --> ⊢ (long)
  have e5 : D4 Numerics.ne (fun i j k l => if l = 0 ∧ j = 0 then Numerics.source i k else 0) (s.L y).Γ = D2 Numerics.ne Numerics.source fun a b => (s.L y).Γ a 0 b 0 := by
    simp [D4, D2, ite_and, show 0 < Numerics.ne by omega]
  have e6 (k) (c : ℝ) (h : k < Numerics.nl) : D2 Numerics.nl (fun p q => if q = k ∧ p = k then c else 0) (s.L y).γ = c * (s.L y).γ k k := by simp [D2, ite_and, h]
  rw [e3, hb]; rw [xm_eq] at e4; rw [Loc.Zs_eq, Loc.Zt_eq] at h1
  --> h1 : 0 ≤ … + (D4 Numerics.ne (fun i j k l => Numerics.sqS k i j l) (s.L y).Γ + 1 / 2 * D2 Numerics.ne (fun i j => ∑ t ∈ range Numerics.ne, Numerics.sqS i t j t) (s.L y).γ) + (3 / 4 * D2 Numerics.ne (fun i j => ∑ t ∈ range Numerics.ne, Numerics.sqT i t j t) (s.L y).γ - D4 Numerics.ne (fun i j k l => Numerics.sqT l i j k) (s.L y).Γ - 1 / 2 * D4 Numerics.ne (fun i j k l => Numerics.sqT k i j l) (s.L y).Γ) + … + … + …
  --> e4 : … = ∑ b ∈ range Numerics.ne, s.cu y (restF b) b + ∑ b ∈ range Numerics.ne, ∑ q ∈ range (Numerics.size 0 + 1), (if q = 0 then 0 else Numerics.proj b (q - 1)) * (s.L y).γ b q + …
  --> ⊢ (long)
  unfold Numerics.left4 Numerics.leftLong ω ω0 at h2
  simp only [D4_add, D4_sub, D4_mul, D2_add, D2_sub, e5, e6 0 _ (by omega), e6 (Numerics.size 0 + 1) _ (by omega), sum_add_distrib, sub_mul _ _ (s.φ _ _), sum_sub_distrib] at h2
  rw [pad (by omega) (by omega), pad (by omega) (by omega), ← D2] at h2; unfold Numerics.left2 at h2
  simp only [D2_add, D2_mul] at h2
  simp only [D4_mul', D4_add', D2_mul', D2_add', D2_sub']
  rw [adj1 _ (s.L y).Γ, adj2 _ (s.L y).Γ, adj3 _ (s.L y).Γ, adj4 _ (s.L y).Γ, adjL _ _ (s.L y).γ, adjR _ _ (s.L y).γ]
  simp only [mul_sub (Numerics.store1 _), mul_neg, sum_sub_distrib, sum_neg_distrib, ← mul_assoc, ← sum_mul]; rw [sum_assoc]
  have := mul_le_mul_of_nonneg_right H.h21 (s.ω_ge y).2.1
  --> this : (Numerics.stiff + Numerics.slack) * s.τ y ≤ 1 / 2 * s.τ y  ⊢ (long)
  unfold Numerics.offset ρ τ at *; /-> this : (Numerics.stiff + Numerics.slack) * (s.L y).γ (Numerics.size 0 + 1) (Numerics.size 0 + 1) ≤ 1 / 2 * (s.L y).γ (Numerics.size 0 + 1) (Numerics.size 0 + 1)  ⊢ (long) -/ linarith
end St

/-- Quantities that are at most a constant times `ω`. -/
def Small (f : St → ℝ → ℝ) : Prop := ∃ C, ∀ s y, |f s y| ≤ C * s.ω y
lemma Small.add {f g} (a : Small f) (b : Small g) : Small fun s y => f s y + g s y := by
  obtain ⟨C, a⟩ := a; obtain ⟨D, b⟩ := b; /-> C : ℝ;  a : ∀ (s : St) (y : ℝ), |f s y| ≤ C * s.ω y;  D : ℝ;  b : ∀ (s : St) (y : ℝ), |g s y| ≤ D * s.ω y -/ exact ⟨C + D, fun s y => by linarith [a s y, b s y, abs_add_le (f s y) (g s y)]⟩
lemma Small.mul {f} {c : ℝ} (a : c ≠ 0 → Small f) : Small fun s y => c * f s y := by
  by_cases e : c = 0; /-> e : c = 0 -/ exact ⟨0, by simp [e]⟩
  --> e : ¬c = 0
  obtain ⟨C, a⟩ := a e; /-> C : ℝ;  a : ∀ (s : St) (y : ℝ), |f s y| ≤ C * s.ω y -/ exact ⟨|c| * C, fun s y => (abs_mul_le le_rfl (a s y)).trans_eq (by ring)⟩
lemma Small.sum {n} {f : ℕ → St → ℝ → ℝ} (a : ∀ i < n, Small (f i)) : Small fun s y => ∑ i ∈ range n, f i s y := by
  induction n with
  --> a : ∀ i < 0, Small (f i)  ⊢ Small fun s y => ∑ i ∈ range 0, f i s y
  | zero => exact ⟨0, by simp⟩
  --> ih : (∀ i < n, Small (f i)) → Small fun s y => ∑ i ∈ range n, f i s y;  a : ∀ i < n + 1, Small (f i)
  --> ⊢ Small fun s y => ∑ i ∈ range (n + 1), f i s y
  | succ n ih => simp only [sum_range_succ]; /-> ⊢ Small fun s y => ∑ i ∈ range n, f i s y + f n s y -/ exact (ih fun i h => a i (by omega)).add (a n (by omega))
lemma S_small (H : LowerFacts) : Small St.S := by
  have one {f : St → ℝ → ℝ} (h : ∀ s y, |f s y| ≤ s.ω y) : Small f := ⟨1, by simpa⟩
  refine .add (.add (.add ?_ ?_) ?_) ?_
  --> ⊢ Small fun s y => D4 Numerics.ne Numerics.store4 (s.L y).Γ
  · exact .sum fun i hi => .sum fun j hj => .sum fun k hk => .sum fun l hl => .mul fun e => one fun s y =>
      have := s.store4_ne hi hj hk hl e; (s.Γ_abs y hi hj hk hl (by omega) (by omega)).trans (s.ω0_le y)
  --> ⊢ Small fun s y => D2 Numerics.nl Numerics.store2 (s.L y).γ
  · exact .sum fun i hi => .sum fun j hj => .mul fun e => one fun s y => (s.γ_abs y hi hj).trans (s.ω0_le y)
  --> ⊢ Small fun s y => ∑ m ∈ range (Numerics.size 1), D2 Numerics.ne (Numerics.store3 m) (s.nm y m)
  · refine .sum fun m hm => .sum fun a ha => .sum fun b hb => .mul fun e => ?_
    --> m : ℕ;  hm : m < Numerics.size 1;  a : ℕ;  ha : a < Numerics.ne;  b : ℕ;  hb : b < Numerics.ne
    --> e : Numerics.store3 m a b ≠ 0  ⊢ Small fun s y => s.nm y m a b
    obtain ⟨ε, h0, h⟩ : ∃ ε, 0 < ε ∧ ∫ x, bf 1 m x * bf 0 (a - 1) x * (bf 1 m x * bf 0 (a - 1) x) ≤ ε * ε := by
      generalize (integral (volume : Measure ℝ) _ : ℝ) = c; /-> c : ℝ  ⊢ ∃ ε, 0 < ε ∧ c ≤ ε * ε -/ exact ⟨|c| + 1, by positivity, by nlinarith [le_abs_self c, abs_nonneg c]⟩
    refine ⟨ε + 1, fun s y => ?_⟩
    --> s : St;  y : ℝ  ⊢ |(fun s y => s.nm y m a b) s y| ≤ (ε + 1) * s.ω y
    have h1 : |s.xm y m a b| ≤ _ := s.cu_abs y ((bf_good H 1 m).mul (bf_good H 0 (a - 1))) hb h0 h
    --> h1 : |s.xm y m a b| ≤ ε * s.ω0 y
    have h2 := s.Nm_abs y hm ha hb (by rintro rfl; /-> ha : 0 < Numerics.ne;  e : Numerics.store3 m 0 b ≠ 0;  h : ∫ (x : ℝ), bf 1 m x * bf 0 (0 - 1) x * (bf 1 m x * bf 0 (0 - 1) x) ≤ ε * ε;  h1 : |s.xm y m 0 b| ≤ ε * s.ω0 y  ⊢ False -/ exact e (H.h13 m hm b hb).1)
    --> h2 : |s.Nm y m a b| ≤ s.ω y
    have := mul_le_mul_of_nonneg_left (s.ω0_le y) h0.le
    --> this : ε * s.ω0 y ≤ ε * s.ω y
    unfold St.Nm at h2; rw [abs_le] at *; /-> h1 : -(ε * s.ω0 y) ≤ s.xm y m a b ∧ s.xm y m a b ≤ ε * s.ω0 y;  h2 : -s.ω y ≤ s.xm y m a b + s.nm y m a b ∧ s.xm y m a b + s.nm y m a b ≤ s.ω y  ⊢ -((ε + 1) * s.ω y) ≤ (fun s y => s.nm y m a b) s y ∧ (fun s y => s.nm y m a b) s y ≤ (ε + 1) * s.ω y -/ constructor <;> linarith
  --> ⊢ Small fun s y => ∑ m ∈ range (Numerics.size 1), Numerics.store1 m * s.φ y m
  · exact .sum fun m hm => .mul fun _ => one fun s y => s.φ_abs y hm

end W
end

/-! ## From wave functions with fixed spins to Fock space -/
noncomputable section
namespace W
open Finset

section
variable {N : ℕ}
def pd (f : (Fin N → ℝ) → ℝ) (i : Fin N) (x : Fin N → ℝ) : ℝ := fderiv ℝ f x (Pi.single i 1)
def en (U f : (Fin N → ℝ) → ℝ) : ℝ := 1 / 2 * (∫ x, ∑ i, pd f i x ^ 2) + ∫ x, U x * f x ^ 2
def Test (f : (Fin N → ℝ) → ℝ) : Prop := ContDiff ℝ (⊤ : ℕ∞) f ∧ HasCompactSupport f
def Young (up : ℕ) (f : (Fin N → ℝ) → ℝ) : Prop :=
  ∀ i j : Fin N, i ≠ j → (i.val < up ↔ j.val < up) → ∀ x, f (x ∘ Equiv.swap i j) = -f x
def toS : ℝ ≃ₗᵢ[ℝ] Space where
  toFun x := WithLp.toLp 2 fun _ => x
  invFun x := x 0
  map_add' _ _ := rfl
  map_smul' _ _ := rfl
  left_inv _ := rfl
  right_inv x := by ext i; /-> i : Fin 1  ⊢ ((fun x => WithLp.toLp 2 fun x_1 => x) ((fun x => x.ofLp 0) x)).ofLp i = x.ofLp i -/ simp [Subsingleton.elim i 0]
  norm_map' x := by simp [EuclideanSpace.norm_eq, Real.sqrt_sq_eq_abs]; /-> ⊢ |({ toFun := fun x => WithLp.toLp 2 fun x_1 => x, map_add' := ⋯, map_smul' := ⋯ } x).ofLp 0| = |x| -/ rfl
def toSs : (Fin N → ℝ) ≃L[ℝ] Fin N → Space := .piCongrRight fun _ => toS.toContinuousLinearEquiv
lemma toS_apply (x) : toS x 0 = x := rfl
lemma toSs_apply (x : Fin N → ℝ) (i) : toSs x i = toS (x i) := rfl
lemma int_toSs (g : (Fin N → Space) → ℝ) : ∫ x, g x = ∫ x, g (toSs x) :=
  ((volume_preserving_pi fun _ : Fin N => toS.measurePreserving).integral_comp toSs.toHomeomorph.measurableEmbedding g).symm
def cou (n : ℕ) (x : Fin N → ℝ) : ℝ := (∑ i, ∑ j, pair (x j - x i) - N * pair 0) / 2 - ∑ i, background n (x i) +
  (∫ t in (0 : ℝ)..n, background n (spacing * t)) / 2
lemma pair_comm (a b) : pair (a - b) = pair (b - a) := by unfold pair; congr 3; /-> ⊢ (a - b) ^ 2 = (b - a) ^ 2 -/ ring
lemma energy_eq (n) (ψ : (Fin N → Space) → ℝ) : energy (coulomb n) ψ = en (cou n) (ψ ∘ toSs) := by
  rw [energy, kinetic, en, int_toSs, int_toSs]; congr 3 <;> ext x
  --> x : Fin N → ℝ
  --> ⊢ ∑ i, ∑ k, (fderiv ℝ ψ (toSs x)) (Pi.single i (EuclideanSpace.single k 1)) ^ 2 = ∑ i, pd (ψ ∘ ⇑toSs) i x ^ 2
  · refine sum_congr rfl fun i _ => ?_
    --> i : Fin N;  x✝ : i ∈ univ
    --> ⊢ ∑ k, (fderiv ℝ ψ (toSs x)) (Pi.single i (EuclideanSpace.single k 1)) ^ 2 = pd (ψ ∘ ⇑toSs) i x ^ 2
    rw [Fin.sum_univ_one, pd, toSs.comp_right_fderiv, ContinuousLinearMap.comp_apply]; congr 2
    --> ⊢ Pi.single i (EuclideanSpace.single 0 1) = ↑toSs (Pi.single i 1)
    ext j k; /-> j : Fin N;  k : Fin 1  ⊢ (Pi.single i (EuclideanSpace.single 0 1) j).ofLp k = (↑toSs (Pi.single i 1) j).ofLp k -/ by_cases h : j = i <;> simp [toSs_apply, h, toS_apply, Subsingleton.elim k 0]
  --> x : Fin N → ℝ  ⊢ coulomb n (toSs x) * ψ (toSs x) ^ 2 = cou n x * (ψ ∘ ⇑toSs) x ^ 2
  · have e (i j) : pair (x j - x i) = (if j < i then pair (x i - x j) else 0) + (if i < j then pair (x j - x i) else 0) + if i = j then pair 0 else 0 := by
      have := pair_comm (x i) (x j); /-> this : pair (x i - x j) = pair (x j - x i) -/ grind
    have p (a) : pair ‖a‖ = pair a := by simp [pair]
    simp only [coulomb, cou, toSs_apply, ← map_sub, toS.norm_map, p, Function.comp]; congr 3
    --> ⊢ ∑ x_1, ∑ x_2 < x_1, pair (x x_1 - x x_2) = (∑ i, ∑ j, pair (x j - x i) - ↑N * pair 0) / 2
    · rw [sum_congr rfl fun i _ => sum_congr rfl fun j _ => e i j]; simp only [sum_add_distrib]
      --> ⊢ … = ((((∑ x_1, ∑ x_2, if x_2 < x_1 then pair (x x_1 - x x_2) else 0) + ∑ x_1, ∑ x_2, if x_1 < x_2 then pair (x x_2 - x x_1) else 0) + ∑ x, ∑ x_1, if x = x_1 then pair 0 else 0) - ↑N * pair 0) / 2
      rw [sum_comm (f := fun i j => if i < j then _ else _)]; /-> ⊢ … = (((… + ∑ y, ∑ x_1, if x_1 < y then pair (x y - x x_1) else 0) + …) - ↑N * pair 0) / 2 -/ simp [← sum_filter, filter_gt_eq_Iio, filter_eq]
lemma state_iff (up) (ψ : (Fin N → Space) → ℝ) : IsState N up ψ ↔ Test (ψ ∘ toSs) ∧ Young up (ψ ∘ toSs) ∧ ∫ x, (ψ ∘ toSs) x ^ 2 = 1 := by
  rw [IsState, Test, and_assoc, int_toSs, toSs.contDiff_comp_iff]
  --> ⊢ ContDiff ℝ (↑⊤) ψ ∧ HasCompactSupport ψ ∧ (∀ (i j : Fin N), i ≠ j → (↑i < up ↔ ↑j < up) → ∀ (x : Fin N → Space), ψ (x ∘ ⇑(Equiv.swap i j)) = -ψ x) ∧ ∫ (x : Fin N → ℝ), ψ (toSs x) ^ 2 = 1 ↔ ContDiff ℝ (↑⊤) ψ ∧ HasCompactSupport (ψ ∘ ⇑toSs) ∧ …
  refine and_congr .rfl (and_congr ⟨fun h => h.comp_homeomorph toSs.toHomeomorph, fun h => ?_⟩ (and_congr (forall₄_congr fun _ _ _ _ => toSs.surjective.forall) .rfl))
  --> h : HasCompactSupport (ψ ∘ ⇑toSs)  ⊢ HasCompactSupport ψ
  simpa [Function.comp_def] using h.comp_homeomorph toSs.symm.toHomeomorph
lemma claim_iff (b) : Claim b ↔ ∀ᶠ n : ℕ in Filter.atTop, ∀ f : (Fin n → ℝ) → ℝ, Test f → Young (n / 2) f → ∫ x, f x ^ 2 = 1 → n * b ≤ en (cou n) f := by
  simp only [Claim, state_iff, energy_eq, and_imp]
  --> ⊢ (∀ᶠ (n : ℕ) in Filter.atTop, ∀ (ψ : (Fin n → Space) → ℝ), Test (ψ ∘ ⇑toSs) → Young (n / 2) (ψ ∘ ⇑toSs) → ∫ (x : Fin n → ℝ), (ψ ∘ ⇑toSs) x ^ 2 = 1 → ↑n * b ≤ en (cou n) (ψ ∘ ⇑toSs)) ↔ …
  refine Filter.eventually_congr (.of_forall fun n => ⟨fun h f => ?_, fun h ψ => h _⟩)
  --> n : ℕ
  --> h : ∀ (ψ : (Fin n → Space) → ℝ), Test (ψ ∘ ⇑toSs) → Young (n / 2) (ψ ∘ ⇑toSs) → ∫ (x : Fin n → ℝ), (ψ ∘ ⇑toSs) x ^ 2 = 1 → ↑n * b ≤ en (cou n) (ψ ∘ ⇑toSs)
  --> f : (Fin n → ℝ) → ℝ
  simpa only [Function.comp_def, ContinuousLinearEquiv.symm_apply_apply] using h (f ∘ toSs.symm)

lemma Test.der {f : (Fin N → ℝ) → ℝ} (h : Test f) (i x) : HasDerivAt (fun t => f (Function.update x i t)) (pd f i x) (x i) :=
  (h.1.differentiable (by simp) x).hasFDerivAt.comp_hasDerivAt_of_eq _ (hasDerivAt_update x i _) (by simp)
lemma Test.pd {f : (Fin N → ℝ) → ℝ} (h : Test f) (i) : Continuous (pd f i) ∧ HasCompactSupport (pd f i) :=
  ⟨(h.1.continuous_fderiv (by simp)).clm_apply continuous_const, h.2.fderiv_apply ℝ _⟩
lemma Test.zero : Test fun _ : Fin N → ℝ => 0 := ⟨contDiff_const, .zero⟩
lemma Test.sum {ι} (s : Finset ι) {f : ι → (Fin N → ℝ) → ℝ} (h : ∀ i, Test (f i)) : Test fun x => ∑ i ∈ s, f i x := by
  rw [← Finset.sum_fn]; /-> ⊢ Test (∑ c ∈ s, f c) -/ exact Finset.sum_induction _ Test (fun _ _ a b => ⟨a.1.add b.1, a.2.add b.2⟩) .zero fun i _ => h i
lemma Test.perm {f : (Fin N → ℝ) → ℝ} (h : Test f) (c : ℝ) (e : Equiv.Perm (Fin N)) : Test fun x => c * f (x ∘ e) :=
  ⟨contDiff_const.mul (h.1.comp (contDiff_pi.2 fun _ => contDiff_apply ..)), (h.2.comp_homeomorph (Homeomorph.piCongrLeft (Y := fun _ => ℝ) e).symm).mul_left⟩
lemma norm_perm (f : (Fin N → ℝ) → ℝ) (c : ℝ) (e : Equiv.Perm (Fin N)) : ∫ x, (c * f (x ∘ e)) ^ 2 = c ^ 2 * ∫ x, f x ^ 2 := by
  simp only [mul_pow, integral_const_mul, int_perm (f · ^ 2)]
lemma en_perm {f : (Fin N → ℝ) → ℝ} (h : Test f) (c : ℝ) (e : Equiv.Perm (Fin N)) (n) : en (cou n) (fun x => c * f (x ∘ e)) = c ^ 2 * en (cou n) f := by
  have a (x) : ∑ i, pd (fun x => c * f (x ∘ e)) i x ^ 2 = c ^ 2 * ∑ i, pd f i (x ∘ e) ^ 2 := by
    rw [← Equiv.sum_comp e, mul_sum]; refine sum_congr rfl fun i _ => ?_
    --> i : Fin N;  x✝ : i ∈ univ  ⊢ pd (fun x => c * f (x ∘ ⇑e)) (e i) x ^ 2 = c ^ 2 * pd f i (x ∘ ⇑e) ^ 2
    rw [← mul_pow]; congr 1; refine ((h.perm c e).der (e i) x).unique ?_
    --> ⊢ HasDerivAt (fun t => c * f (Function.update x (e i) t ∘ ⇑e)) (c * pd f i (x ∘ ⇑e)) (x (e i))
    simpa [Function.update_comp_equiv] using (h.der i (x ∘ e)).const_mul c
  have b (x : Fin N → ℝ) : cou n x * (c * f (x ∘ e)) ^ 2 = c ^ 2 * (cou n (x ∘ e) * f (x ∘ e) ^ 2) := by
    simp only [cou, Function.comp_apply, fun a => Equiv.sum_comp e fun j => pair (x j - a), Equiv.sum_comp e fun i => ∑ j, pair (x j - x i), Equiv.sum_comp e fun i => background n (x i)]; /-> ⊢ ((∑ i, ∑ j, pair (x j - x i) - ↑N * pair 0) / 2 - ∑ i, background n (x i) + (∫ (t : ℝ) in 0..↑n, background n (spacing * t)) / 2) * (c * f (x ∘ ⇑e)) ^ 2 = c ^ 2 * (((∑ i, ∑ j, pair (x j - x i) - ↑N * pair 0) / 2 - ∑ i, background n (x i) + (∫ (t : ℝ) in 0..↑n, background n (spacing * t)) / 2) * f (x ∘ ⇑e) ^ 2) -/ ring
  simp only [en, a, b, integral_const_mul, int_perm fun x => ∑ i, pd f i x ^ 2, int_perm fun x => cou n x * f x ^ 2]; /-> ⊢ 1 / 2 * (c ^ 2 * ∫ (z : Fin N → ℝ), ∑ i, pd f i z ^ 2) + c ^ 2 * ∫ (z : Fin N → ℝ), cou n z * f z ^ 2 = c ^ 2 * ((1 / 2 * ∫ (z : Fin N → ℝ), ∑ i, pd f i z ^ 2) + ∫ (z : Fin N → ℝ), cou n z * f z ^ 2) -/ ring

def pos (z : Fin N → X) (i : Fin N) : ℝ := (z i).1
def spins (z : Fin N → X) (i : Fin N) : Fin 2 := (z i).2
def slice (F : V) (s : Fin N → Fin 2) (x : Fin N → ℝ) : ℝ := F.f N fun i => (x i, s i)
lemma int_zip {H : (Fin N → X) → ℝ} (h : Integrable H) : ∫ z, H z = ∑ s : Fin N → Fin 2, ∫ x : Fin N → ℝ, H fun i => (x i, s i) := by
  have m := (volume_measurePreserving_arrowProdEquivProdArrow ℝ (Fin 2) (Fin N)).symm
  --> m : MeasurePreserving (⇑(MeasurableEquiv.arrowProdEquivProdArrow ℝ (Fin 2) (Fin N)).symm) volume volume
  rw [← m.integral_comp']; refine (integral_prod_symm _ (m.integrable_comp_of_integrable h)).trans ?_
  --> ⊢ ∫ (y : Fin N → Fin 2) (x : Fin N → ℝ), (H ∘ ⇑(MeasurableEquiv.arrowProdEquivProdArrow ℝ (Fin 2) (Fin N)).symm) (x, y) = …
  rw [integral_fintype .of_finite]; refine sum_congr rfl fun s _ => ?_
  --> s : Fin N → Fin 2;  x✝ : s ∈ univ  ⊢ volume.real {s} • ∫ (x : Fin N → ℝ), … (x, s) = …
  have : volume.real {s} = 1 := by simp [Measure.real, volume_pi, show (volume : Measure (Fin 2)) = .count from rfl]
  rw [this, one_smul]; /-> ⊢ ∫ (x : Fin N → ℝ), (H ∘ ⇑(MeasurableEquiv.arrowProdEquivProdArrow ℝ (Fin 2) (Fin N)).symm) (x, s) = ∫ (x : Fin N → ℝ), H fun i => (x i, s i) -/ rfl
lemma glue {h : (Fin N → Fin 2) → (Fin N → ℝ) → ℝ} (k : ∀ s, Continuous (h s) ∧ HasCompactSupport (h s)) :
    Continuous (fun z => h (spins z) (pos z)) ∧ ∃ C, 0 ≤ C ∧ ∀ z, |h (spins z) (pos z)| ≤ C * wts z := by
  constructor
  --> ⊢ Continuous fun z => h (spins z) (pos z)
  · exact ((continuous_prod_of_discrete_left (f := fun p : _ × _ => h p.1 p.2)).2 fun s => (k s).1).comp
      (f := fun z => (spins z, pos z)) (by unfold spins pos; /-> ⊢ Continuous fun z => (fun i => (z i).2, fun i => (z i).1) -/ fun_prop)
  --> ⊢ ∃ C, 0 ≤ C ∧ ∀ (z : Fin N → X), |h (spins z) (pos z)| ≤ C * wts z
  have b (s) := ((k s).1.mul (g := fun x => ∏ i, (1 + x i ^ 2)) (by fun_prop)).bounded_above_of_compact_support (k s).2.mul_right
  --> b : ∀ (s : Fin N → Fin 2), ∃ C, ∀ (x : Fin N → ℝ), ‖(h s * fun x => ∏ i, (1 + x i ^ 2)) x‖ ≤ C
  choose C b using b
  --> C : (Fin N → Fin 2) → ℝ
  --> b : ∀ (s : Fin N → Fin 2) (x : Fin N → ℝ), ‖(h s * fun x => ∏ i, (1 + x i ^ 2)) x‖ ≤ C s
  refine ⟨∑ s, |C s|, by positivity, fun z => ?_⟩
  --> z : Fin N → X  ⊢ |h (spins z) (pos z)| ≤ (∑ s, |C s|) * wts z
  rw [← div_le_iff₀ (wts_pos z)]
  --> ⊢ |h (spins z) (pos z)| / wts z ≤ ∑ s, |C s|
  refine le_trans (le_of_eq ?_) (((b (spins z) (pos z)).trans (le_abs_self _)).trans (single_le_sum (fun s _ => abs_nonneg (C s)) (mem_univ _)))
  --> ⊢ |h (spins z) (pos z)| / wts z = ‖(h (spins z) * fun x => ∏ i, (1 + x i ^ 2)) (pos z)‖
  rw [← abs_of_pos (wts_pos z), ← abs_div]; simp only [wts, wt, prod_inv_distrib, div_inv_eq_mul]; /-> ⊢ |h (spins z) (pos z) * ∏ x, (1 + (z x).1 ^ 2)| = ‖(h (spins z) * fun x => ∏ i, (1 + x i ^ 2)) (pos z)‖ -/ rfl
end
lemma dom_of {F : Raw} {N} (h : ∀ n, ∃ C, 0 ≤ C ∧ ∀ z, |F n z| ≤ C * wts z) (k : ∀ n z, N ≤ n → F n z = 0) : ∃ C, Dom N C F := by
  choose C a b using h
  --> C : ℕ → ℝ;  a : ∀ (n : ℕ), 0 ≤ C n;  b : ∀ (n : ℕ) (z : Fin n → X), |F n z| ≤ C n * wts z
  refine ⟨∑ n ∈ range N, C n, fun n z => ⟨?_, k n z⟩⟩
  --> n : ℕ;  z : Fin n → X  ⊢ |F n z| ≤ (∑ n ∈ range N, C n) * wts z
  by_cases l : N ≤ n
  --> l : N ≤ n
  · rw [k n z l, abs_zero]; /-> ⊢ 0 ≤ (∑ n ∈ range N, C n) * wts z -/ exact mul_nonneg (sum_nonneg fun _ _ => a _) (wts_pos _).le
  --> l : ¬N ≤ n
  · exact (b n z).trans (mul_le_mul_of_nonneg_right (single_le_sum (f := C) (fun _ _ => a _) (mem_range.2 (not_le.1 l))) (wts_pos _).le)

def Smooth (F : V) : Prop := ∀ n (s : Fin n → Fin 2), Test (slice F s)
def Level (N : ℕ) (F : V) : Prop := ∀ n z, n ≠ N → F.f n z = 0
lemma Level.ip {N F} (h : Level N F) (G) : ip F G = lev N F G / N.factorial := tsum_eq_single N fun n e => by simp [lev, h n _ e]
lemma Level.psi {N F} (h : Level (N + 1) F) (x σ) : Level N (psi x σ F) := fun n _ e => h (n + 1) _ (by omega)
lemma Smooth.cont {F} (h : Smooth F) (n) : Continuous (F.f n) := (glue fun s => ⟨(h n s).1.continuous, (h n s).2⟩).1
lemma Smooth.kin {F N} (h : Smooth F) (l : Level (N + 1) F) : ∃ D : ℝ → Fin 2 → V, (∀ σ, Fam (fun y => psi y σ F) fun y => D y σ) ∧
    (∀ σ, Integrable fun y => ip (D y σ) (D y σ)) ∧
    ∑ σ, ∫ y, ip (D y σ) (D y σ) = (∑ s : Fin (N + 1) → Fin 2, ∫ x, ∑ i, pd (slice F s) i x ^ 2) / (N + 1).factorial := by
  let G {n} (i : Fin n) (z) := pd (slice F (spins z)) i (pos z)
  have g {n} (i : Fin n) := glue fun s => (h n s).pd i
  --> g : ∀ {n : ℕ} (i : Fin n), (Continuous fun z => pd (slice F (spins z)) i (pos z)) ∧ ∃ C, 0 ≤ C ∧ ∀ (z : Fin n → X), |pd (slice F (spins z)) i (pos z)| ≤ C * wts z
  have d {n} (i : Fin n) (z : Fin n → X) : HasDerivAt (fun t => F.f n (Function.update z i (t, (z i).2))) (G i z) (z i).1 := by
    refine ((h n (spins z)).der i (pos z)).congr_of_eventuallyEq (.of_forall fun t => congrArg (F.f n) (funext fun j => ?_))
    --> t : ℝ;  j : Fin n  ⊢ Function.update z i (t, (z i).2) j = (Function.update (pos z) i t j, spins z j)
    by_cases e : j = i <;> simp [e, spins, pos]
  have d0 {n} (y σ) (z : Fin n → X) : HasDerivAt (fun t => F.f (n + 1) (Fin.cons (t, σ) z)) (G (0 : Fin (n + 1)) (Fin.cons (y, σ) z)) y := by
    simpa using d (0 : Fin (n + 1)) (Fin.cons (y, σ) z)
  have z0 {n} (i : Fin n) (z) (e : n ≠ N + 1) : G i z = 0 := (d i z).unique (by simp [l n _ e, hasDerivAt_const])
  obtain ⟨C, dom⟩ := dom_of (N := N + 2) (F := fun n => match n with | 0 => 0 | n + 1 => G 0)
    (by rintro (_ | n); exacts [⟨0, by simp⟩, (g 0).2]) (by rintro (_ | n) z e; rfl; /-> n : ℕ;  z : Fin (n + 1) → X;  e : N + 2 ≤ n + 1  ⊢ (match (motive := (n : ℕ) → (Fin n → X) → ℝ) n + 1 with | 0 => 0 | n.succ => G 0) z = 0 -/ exact z0 _ _ (by omega))
  --> C : ℝ
  --> dom : Dom (N + 2) C fun n => match (motive := (n : ℕ) → (Fin n → X) → ℝ) n with | 0 => 0 | n.succ => G 0
  let D (y σ) : V := ⟨fun n z => G (0 : Fin (n + 1)) (Fin.cons (y, σ) z), fun n => (g 0).1.measurable.comp (by fun_prop),
    fun n i j e z => (d0 ..).unique (by simpa only [F.cons_swap _ z e] using (d0 y σ z).fun_neg), _, _, dom.psi _⟩
  have i2 (i : Fin (N + 1)) : Integrable fun z => G i z ^ 2 := by
    obtain ⟨c, C, a, b⟩ := g i; simp only [sq]
    --> dom : Dom (N + 2) C✝ fun n => match (motive := (n : ℕ) → (Fin n → X) → ℝ) n with | 0 => 0 | n.succ => G 0
    --> c : Continuous fun z => pd (slice F (spins z)) i (pos z);  a : 0 ≤ C
    --> b : ∀ (z : Fin (N + 1) → X), |pd (slice F (spins z)) i (pos z)| ≤ C * wts z
    --> ⊢ Integrable (fun z => G i z * G i z) volume
    exact int_of_le (((wts_int _).const_mul C).mul_const C) (c.mul c).measurable fun z => abs_mul_le (b z) ((b z).trans (mul_le_of_le_one_right a (wts_le z)))
  have e (y σ) : ip (D y σ) (D y σ) = (∫ z : Fin N → X, G (0 : Fin (N + 1)) (Fin.cons (y, σ) z) ^ 2) / N.factorial := by
    simp only [sq]; /-> ⊢ (ip (D y σ)) (D y σ) = (∫ (z : Fin N → X), G 0 (Fin.cons (y, σ) z) * G 0 (Fin.cons (y, σ) z)) / ↑N.factorial -/ exact Level.ip (F := D y σ) (fun n z e => z0 _ _ (by omega)) _
  refine ⟨D, fun σ => ⟨(Bdd.const (ι := ℝ) F).psi id id _, ⟨_, _, fun y => dom.psi _⟩, fun y n => (h.cont _).comp (by fun_prop), fun y n z => d0 ..⟩, ?_, ?_⟩
  --> ⊢ ∀ (σ : Fin 2), Integrable (fun y => (ip (D y σ)) (D y σ)) volume
  all_goals simp only [e, integral_div, ← sum_div]
  --> ⊢ ∀ (σ : Fin 2), Integrable (fun y => (∫ (z : Fin N → X), G 0 (Fin.cons (y, σ) z) ^ 2) / ↑N.factorial) volume
  · exact fun σ => ((fubini (i2 0)).1 σ).div_const _
  --> ⊢ (∑ i, ∫ (a : ℝ) (z : Fin N → X), G 0 (Fin.cons (a, i) z) ^ 2) / ↑N.factorial = (∑ s, ∫ (x : Fin (N + 1) → ℝ), ∑ i, pd (slice F s) i x ^ 2) / ↑(N + 1).factorial
  have := int_sum_swap _ i2 fun i z => by
    --> i : Fin (N + 1);  z : Fin (N + 1) → X  ⊢ G i z ^ 2 = G 0 (z ∘ ⇑(Equiv.swap 0 i)) ^ 2
    by_cases e : 0 = i; /-> e : 0 = i -/ simp [← e]
    --> e : ¬0 = i
    rw [← neg_sq]; congr 1; refine (d i z).fun_neg.unique ?_
    --> ⊢ HasDerivAt (fun i_1 => -F.f (N + 1) (Function.update z i (i_1, (z i).2))) (G 0 (z ∘ ⇑(Equiv.swap 0 i))) (z i).1
    simpa [← F.anti _ _ _ e, Function.update_comp_equiv] using d 0 (z ∘ Equiv.swap 0 i)
  --> this : ∫ (z : Fin (N + 1) → X), ∑ i, G i z ^ 2 = (↑N + 1) * ∑ σ, ∫ (x : ℝ) (z : Fin N → X), G 0 (Fin.cons (x, σ) z) ^ 2
  rw [int_zip (integrable_finset_sum _ fun i _ => i2 i)] at this
  --> this : ∑ s, ∫ (x : Fin (N + 1) → ℝ), ∑ i, (G i fun i => (x i, s i)) ^ 2 = …
  refine Eq.trans ?_ (congrArg (· / _) this.symm); rw [Nat.factorial_succ]; push_cast; /-> ⊢ … = ((↑N + 1) * ∑ σ, ∫ (x : ℝ) (z : Fin N → X), G 0 (Fin.cons (x, σ) z) ^ 2) / ((↑N + 1) * ↑N.factorial) -/ field_simp

def BM {α} [MeasurableSpace α] (f : α → ℝ) : Prop := Measurable f ∧ ∃ C, ∀ x, |f x| ≤ C
lemma Good.bm {f} (h : Good f) : BM f := ⟨h.1, h.bdd⟩
section
variable {α β : Type} [MeasurableSpace α] [MeasurableSpace β] {f g : α → ℝ}
lemma BM.const (c : ℝ) : BM fun _ : α => c := ⟨measurable_const, _, fun _ => le_rfl⟩
lemma BM.add (a : BM f) (b : BM g) : BM fun x => f x + g x :=
  let ⟨_, h⟩ := a.2; let ⟨_, k⟩ := b.2; ⟨a.1.add b.1, _, fun x => (abs_add_le _ _).trans (add_le_add (h x) (k x))⟩
lemma BM.mul (a : BM f) (b : BM g) : BM fun x => f x * g x := let ⟨_, h⟩ := a.2; let ⟨_, k⟩ := b.2; ⟨a.1.mul b.1, _, fun x => abs_mul_le (h x) (k x)⟩
lemma BM.sub (a : BM f) (b : BM g) : BM fun x => f x - g x := by simpa [sub_eq_add_neg] using a.add (b.mul (.const (-1)))
lemma BM.div (a : BM f) (c : ℝ) : BM fun x => f x / c := a.mul (.const c⁻¹)
lemma BM.comp (a : BM f) {h : β → α} (m : Measurable h) : BM fun x => f (h x) := ⟨a.1.comp m, a.2.imp fun _ k _ => k _⟩
lemma BM.sum {ι} (s : Finset ι) {f : ι → α → ℝ} (h : ∀ i ∈ s, BM (f i)) : BM fun x => ∑ i ∈ s, f i x := by
  rw [← Finset.sum_fn]; exact Finset.sum_induction _ BM (fun _ _ => BM.add) (.const 0) h
lemma BM.int {μ : Measure α} (a : BM f) (b : Integrable g μ) : Integrable (fun x => f x * g x) μ :=
  a.2.elim fun _ h => b.bdd_mul a.1.aestronglyMeasurable (.of_forall h)
end
section
variable {N : ℕ} {U U' : (Fin N → ℝ) → ℝ}
/-- The mean of a function of the positions. -/
def Ex (F : V) (U : (Fin N → ℝ) → ℝ) : ℝ := (∫ z, U (pos z) * (F.f N z * F.f N z)) / N.factorial
@[fun_prop] lemma pos_meas : Measurable (@pos N) := by unfold pos; /-> ⊢ Measurable fun z i => (z i).1 -/ fun_prop
lemma BM.ex (h : BM U) (F : V) : Integrable fun z => U (pos z) * (F.f N z * F.f N z) := (h.comp pos_meas).int (V.int ..)
lemma Ex_slice (h : BM U) (F : V) : Ex F U = (∑ s, ∫ x, U x * slice F s x ^ 2) / N.factorial := by rw [Ex, int_zip (h.ex F)]; simp only [sq]; /-> ⊢ (∑ s, ∫ (x : Fin N → ℝ), U (pos fun i => (x i, s i)) * ((F.f N fun i => (x i, s i)) * F.f N fun i => (x i, s i))) / ↑N.factorial = (∑ x, ∫ (x_1 : Fin N → ℝ), U x_1 * (slice F x x_1 * slice F x x_1)) / ↑N.factorial -/ rfl
lemma Ex_add (h : BM U) (k : BM U') (F) : Ex F (fun x => U x + U' x) = Ex F U + Ex F U' := by
  simp only [Ex, add_mul, integral_add (h.ex F) (k.ex F), add_div]
lemma Ex_mul (c : ℝ) (F) : Ex F (fun x => c * U x) = c * Ex F U := by simp only [Ex, mul_assoc, integral_const_mul, mul_div_assoc]
lemma Ex_const {F} (l : Level N F) (c : ℝ) : Ex F (fun _ : Fin N → ℝ => c) = c * ip F F := by simp only [Ex, l.ip, lev, integral_const_mul, mul_div_assoc]
lemma Ex_mono (h : BM U) (k : BM U') (F : V) (l : ∀ z, F.f N z ≠ 0 → U (pos z) ≤ U' (pos z)) : Ex F U ≤ Ex F U' := by
  refine div_le_div_of_nonneg_right (integral_mono (h.ex F) (k.ex F) fun z => ?_) (by positivity)
  --> z : Fin N → X  ⊢ U (pos z) * (F.f N z * F.f N z) ≤ U' (pos z) * (F.f N z * F.f N z)
  by_cases e : F.f N z = 0; simp [e]; /-> e : ¬F.f N z = 0 -/ exact mul_le_mul_of_nonneg_right (l z e) (mul_self_nonneg _)
lemma ip_slice {F} (l : Level N F) : ip F F = (∑ s : Fin N → Fin 2, ∫ x, slice F s x ^ 2) / N.factorial := by
  simpa [Ex_const l] using Ex_slice (N := N) (.const 1) F
lemma en_slice (h : BM U) (F : V) : (∑ s, en U (slice F s)) / N.factorial
    = (∑ s : Fin N → Fin 2, ∫ x, ∑ i, pd (slice F s) i x ^ 2) / N.factorial / 2 + Ex F U := by
  simp only [Ex_slice h, en, sum_add_distrib, ← mul_sum]; /-> ⊢ ((1 / 2 * ∑ i, ∫ (x : Fin N → ℝ), ∑ i_1, pd (slice F i) i_1 x ^ 2) + ∑ x, ∫ (x_1 : Fin N → ℝ), U x_1 * slice F x x_1 ^ 2) / ↑N.factorial = (∑ i, ∫ (x : Fin N → ℝ), ∑ i_1, pd (slice F i) i_1 x ^ 2) / ↑N.factorial / 2 + (∑ x, ∫ (x_1 : Fin N → ℝ), U x_1 * slice F x x_1 ^ 2) / ↑N.factorial -/ ring

def std (up : ℕ) (i : Fin N) : Fin 2 := if i.val < up then 0 else 1
lemma Young.perm {up} {f : (Fin N → ℝ) → ℝ} (h : Young up f) (e : Equiv.Perm (Fin N)) (k : std up ∘ e = std up) (x) :
    ((Equiv.Perm.sign e : ℤ) : ℝ) * f (x ∘ e) = f x := by
  induction hn : e.support.card using Nat.strong_induction_on generalizing e x with | _ n ih
  --> n : ℕ
  --> ih : ∀ m < n, ∀ (e : Equiv.Perm (Fin N)), std up ∘ ⇑e = std up → ∀ (x : Fin N → ℝ), #e.support = m → ↑↑(Equiv.Perm.sign e) * f (x ∘ ⇑e) = f x
  --> hn : #e.support = n
  by_cases e1 : e = 1; /-> e1 : e = 1 -/ simp [e1]
  --> e1 : ¬e = 1
  obtain ⟨i, hi⟩ : ∃ i, e i ≠ i := by contrapose! e1; /-> e1 : ∀ (i : Fin N), e i = i  ⊢ e = 1 -/ exact Equiv.ext e1
  have k' (j) : std up (e j) = std up j := congrFun k j
  have := ih _ (hn ▸ Equiv.Perm.card_support_swap_mul hi) (Equiv.swap i (e i) * e)
    (funext fun j => by simp only [Function.comp_apply, Equiv.Perm.mul_apply, Equiv.swap_apply_def]; grind) (x ∘ Equiv.swap i (e i)) rfl
  --> this : ↑↑(Equiv.Perm.sign (Equiv.swap i (e i) * e)) * f ((x ∘ ⇑(Equiv.swap i (e i))) ∘ ⇑(Equiv.swap i (e i) * e)) = f (x ∘ ⇑(Equiv.swap i (e i)))
  rw [h i (e i) hi.symm (by have := k' i; unfold std at this; grind)] at this
  --> this : ↑↑(Equiv.Perm.sign (Equiv.swap i (e i) * e)) * f ((x ∘ ⇑(Equiv.swap i (e i))) ∘ ⇑(Equiv.swap i (e i) * e)) = -f x
  simpa [hi.symm, Function.comp_def] using this
/-- Every state of the problem gives a state in Fock space with the same energy. -/
lemma to_fock {up} {f : (Fin N → ℝ) → ℝ} (t : Test f) (h : Young up f) (one : ∫ x, f x ^ 2 = 1) (n) :
    ∃ F, Smooth F ∧ Level N F ∧ ip F F = 1 ∧ (∑ s : Fin N → Fin 2, en (cou n) (slice F s)) / N.factorial = en (cou n) f := by
  let A (z : Fin N → X) := ∑ e : Equiv.Perm (Fin N), if spins (z ∘ e) = std up then ((Equiv.Perm.sign e : ℤ) : ℝ) * f (pos (z ∘ e)) else 0
  have a (e : Equiv.Perm (Fin N)) (z) : A z = ((Equiv.Perm.sign e : ℤ) : ℝ) * A (z ∘ e) := by
    simp only [A, mul_sum]; rw [← Equiv.sum_comp (Equiv.mulLeft e)]; /-> ⊢ (∑ i, if spins (z ∘ ⇑((Equiv.mulLeft e) i)) = std up then ↑↑(Equiv.Perm.sign ((Equiv.mulLeft e) i)) * f (pos (z ∘ ⇑((Equiv.mulLeft e) i))) else 0) = ∑ i, ↑↑(Equiv.Perm.sign e) * if spins ((z ∘ ⇑e) ∘ ⇑i) = std up then ↑↑(Equiv.Perm.sign i) * f (pos ((z ∘ ⇑e) ∘ ⇑i)) else 0 -/ simp [Function.comp_assoc, mul_assoc]
  let c : ℝ := #{e : Equiv.Perm (Fin N) | std up ∘ e = std up}
  have c0 : 0 < c := Nat.cast_pos.2 (card_pos.2 ⟨1, by simp⟩)
  have b (z) (k : spins z = std up) : A z = c * f (pos z) := by
    rw [← nsmul_eq_mul, ← sum_const, sum_filter]
    --> ⊢ A z = ∑ a, if std up ∘ ⇑a = std up then f (pos z) else 0
    exact sum_congr rfl fun e _ => if_ctx_congr (by rw [← k]; rfl) (fun l => h.perm e l (pos z)) fun _ => rfl
  have r (s : Fin N → Fin 2) : ∃ (c : ℝ) (e : Equiv.Perm (Fin N)), (fun x : Fin N → ℝ => A fun i => (x i, s i)) = fun x => c * f (x ∘ e) := by
    by_cases k : ∃ e : Equiv.Perm (Fin N), s ∘ e = std up
    --> k : ∃ e, s ∘ ⇑e = std up
    · obtain ⟨e, k⟩ := k; /-> e : Equiv.Perm (Fin N);  k : s ∘ ⇑e = std up -/ exact ⟨((Equiv.Perm.sign e : ℤ) : ℝ) * c, e, funext fun x => by rw [a e, b ((fun i => (x i, s i)) ∘ e) k, mul_assoc]; /-> x : Fin N → ℝ  ⊢ ↑↑(Equiv.Perm.sign e) * (c * f (pos ((fun i => (x i, s i)) ∘ ⇑e))) = ↑↑(Equiv.Perm.sign e) * (c * f (x ∘ ⇑e)) -/ rfl⟩
    --> k : ¬∃ e, s ∘ ⇑e = std up
    · exact ⟨0, 1, funext fun x => by rw [zero_mul]; /-> x : Fin N → ℝ  ⊢ (A fun i => (x i, s i)) = 0 -/ exact sum_eq_zero fun e _ => if_neg fun l => k ⟨e, l⟩⟩
  choose cs es r using r
  --> cs : (Fin N → Fin 2) → ℝ;  es : (Fin N → Fin 2) → Equiv.Perm (Fin N)
  --> r : ∀ (s : Fin N → Fin 2), (fun x => A fun i => (x i, s i)) = fun x => cs s * f (x ∘ ⇑(es s))
  let R : Raw := Pi.single N A
  have sm (n) (s : Fin n → Fin 2) : Test fun x => R n fun i => (x i, s i) := by
    by_cases e : n = N
    --> e : n = N
    · subst e; simp only [R, Pi.single_eq_same, r]; exact t.perm ..
    --> e : ¬n = N
    · simp only [R, Pi.single_eq_of_ne e]; /-> ⊢ Test fun x => 0 fun i => (x i, s i) -/ exact .zero
  have g (n) := glue fun s => ⟨(sm n s).1.continuous, (sm n s).2⟩
  --> g : ∀ (n : ℕ), (Continuous fun z => R n fun i => (pos z i, spins z i)) ∧ ∃ C, 0 ≤ C ∧ ∀ (z : Fin n → X), |R n fun i => (pos z i, spins z i)| ≤ C * wts z
  have lv (n z) (e : n ≠ N) : R n z = 0 := by simp [R, e]
  let F : V := ⟨R, fun n => (g n).1.measurable, fun n i j k z => by
    --> i j : Fin n;  k : i ≠ j;  z : Fin n → X  ⊢ R n (z ∘ ⇑(Equiv.swap i j)) = -R n z
    by_cases e : n = N
    --> e : n = N
    · subst e; simp [R, a (Equiv.swap i j) z, k]
    --> e : ¬n = N
    · simp [lv _ _ e], N + 1, dom_of (fun n => (g n).2) fun n z _ => lv n z (by omega)⟩
  have sl (s) : slice F s = fun x => A fun i => (x i, s i) := funext fun x => congrFun (Pi.single_eq_same (M := fun n => (Fin n → X) → ℝ) N A) _
  have p : 0 < ip F F := by
    rw [ip_slice (F := F) lv]; refine div_pos (sum_pos' (fun _ _ => integral_nonneg fun _ => sq_nonneg _) ⟨std up, mem_univ _, ?_⟩) (by positivity)
    --> ⊢ 0 < ∫ (x : Fin N → ℝ), slice F (std up) x ^ 2
    have this (x : Fin N → ℝ) : A (fun i => (x i, std up i)) = c * f x := b _ rfl
    simp only [sl, this, mul_pow, integral_const_mul, one]; /-> ⊢ 0 < c ^ 2 * 1 -/ positivity
  obtain ⟨k, n1⟩ : ∃ k : ℝ, ip (k • F) (k • F) = 1 := ⟨(√(ip F F))⁻¹, by
    --> ⊢ (ip ((√((ip F) F))⁻¹ • F)) ((√((ip F) F))⁻¹ • F) = 1
    simp only [map_smul, LinearMap.smul_apply, smul_eq_mul, ← mul_assoc, ← mul_inv, Real.mul_self_sqrt p.le, inv_mul_cancel₀ p.ne']⟩
  have l : Level N (k • F) := fun n z e => mul_eq_zero_of_right k (lv n z e)
  have sl' (s) : slice (k • F) s = fun x => k * cs s * f (x ∘ es s) := funext fun x => (congrArg (k * ·) (congrFun ((sl s).trans (r s)) x)).trans (mul_assoc ..).symm
  refine ⟨k • F, fun n s => (sm n s).perm k 1, l, n1, ?_⟩
  --> ⊢ (∑ s, en (cou n) (slice (k • F) s)) / ↑N.factorial = en (cou n) f
  simp only [ip_slice l, sl', norm_perm, one, mul_one] at n1
  --> n1 : (∑ x, (k * cs x) ^ 2) / ↑N.factorial = 1
  simp only [sl', en_perm t, ← sum_mul, mul_div_right_comm, n1, one_mul]
end

end W
end

/-! ## The electrostatics of one configuration -/
noncomputable section
namespace W
open Finset Filter Topology

def box (a b x : ℝ) : ℝ := (Set.Ioc a b).indicator 1 x
lemma box_good (a b) : Good (box a b) := by
  refine ⟨measurable_const.indicator measurableSet_Ioc, 1 + a ^ 2 + b ^ 2, fun x => ?_⟩
  --> x : ℝ  ⊢ |box a b x| ≤ (1 + a ^ 2 + b ^ 2) * wt x
  have := wt_pos x
  --> this : 0 < wt x
  by_cases h : x ∈ Set.Ioc a b <;> simp only [box, Set.indicator, h, if_true, if_false, abs_zero, Pi.one_apply, abs_one]; swap; /-> h : x ∉ Set.Ioc a b  ⊢ 0 ≤ (1 + a ^ 2 + b ^ 2) * wt x -/ positivity
  --> h : x ∈ Set.Ioc a b  ⊢ 1 ≤ (1 + a ^ 2 + b ^ 2) * wt x
  rw [wt, le_mul_inv_iff₀ (by positivity)]; /-> ⊢ 1 * (1 + x ^ 2) ≤ 1 + a ^ 2 + b ^ 2 -/ rcases le_total 0 x with k | k <;> nlinarith [h.1, h.2, sq_nonneg a, sq_nonneg b]
lemma int_box (f : ℝ → ℝ) (a b) : ∫ x, box a b x * f x = ∫ x in Set.Ioc a b, f x := by
  rw [← integral_indicator measurableSet_Ioc]; /-> ⊢ ∫ (x : ℝ), box a b x * f x = ∫ (x : ℝ), (Set.Ioc a b).indicator f x -/ simp [box, Set.indicator]
lemma box_box (a b c d) : ∫ x, box a b x * box c d x = max (min b d - max a c) 0 := by
  rw [int_box]; /-> ⊢ ∫ (x : ℝ) in Set.Ioc a b, box c d x = max (min b d - max a c) 0 -/ simp [box, Set.Ioc_inter_Ioc, min_comm, max_comm]
lemma box_shift (a b x y) : box a b (x - y) = box (a + y) (b + y) x := by simp [box, Set.indicator, lt_sub_iff_add_lt]

variable {N : ℕ}
/-- The integral of `f` against the electrons less the background. -/
def Q (bg : ℝ → ℝ) (x : Fin N → ℝ) (f : ℝ → ℝ) : ℝ := ∑ i, f (x i) - ∫ t, f t * bg t
/-- Twice the energy of that charge, if it interacts through `k`. -/
def DD (bg : ℝ → ℝ) (x : Fin N → ℝ) (k : ℝ → ℝ) : ℝ := Q bg x fun a => Q bg x fun b => k (b - a)
variable {bg : ℝ → ℝ} (hb : Good bg) (x : Fin N → ℝ)
lemma Q_mul (c : ℝ) (f : ℝ → ℝ) : Q bg x (fun t => c * f t) = c * Q bg x f := by simp only [Q, mul_assoc, integral_const_mul, ← mul_sum, mul_sub]
lemma DD_mul (c : ℝ) (f : ℝ → ℝ) : DD bg x (fun t => c * f t) = c * DD bg x f := by simp only [DD, Q_mul]
include hb
lemma Q_le {f : ℝ → ℝ} {C} (h : ∀ t, |f t| ≤ C) : |Q bg x f| ≤ C * (N + ∫ t, |bg t|) :=
  (abs_sub _ _).trans ((add_le_add (abs_sum_le fun _ _ => h _) (abs_int_le (hb.int.abs.const_mul C) fun t => abs_mul_le (h t) le_rfl)).trans_eq
    (by simp [integral_const_mul]; /-> ⊢ ↑N * C + C * ∫ (a : ℝ), |bg a| = C * (↑N + ∫ (t : ℝ), |bg t|) -/ ring))
lemma Q_meas {α} [MeasurableSpace α] {x : α → Fin N → ℝ} {F : α → ℝ → ℝ} (hx : Measurable x) (h : Measurable fun p : α × ℝ => F p.1 p.2) :
    Measurable fun a => Q bg (x a) (F a) :=
  (Finset.measurable_sum _ fun i _ => h.comp (measurable_id.prodMk hx.eval)).sub
    (h.mul (hb.1.comp measurable_snd)).stronglyMeasurable.integral_prod_right'.measurable
lemma Q_bm {α} [MeasurableSpace α] {x : α → Fin N → ℝ} {F : α → ℝ → ℝ} (hx : Measurable x) (h : BM fun p : α × ℝ => F p.1 p.2) :
    BM fun a => Q bg (x a) (F a) := let ⟨_, k⟩ := h.2; ⟨Q_meas hb hx h.1, _, fun a => Q_le hb _ fun t => k (a, t)⟩
lemma DD_bm {k} (h : BM k) : BM fun x : Fin N → ℝ => DD bg x k := Q_bm hb measurable_id (Q_bm hb measurable_fst (h.comp (by fun_prop)))
lemma Q_add {f g} (h : BM f) (k : BM g) : Q bg x (fun t => f t + g t) = Q bg x f + Q bg x g := by
  simp only [Q, add_mul, integral_add (h.int hb.int) (k.int hb.int), sum_add_distrib]; /-> ⊢ ∑ x_1, f (x x_1) + ∑ x_1, g (x x_1) - (∫ (a : ℝ), f a * bg a ∂volume + ∫ (a : ℝ), g a * bg a ∂volume) = (∑ x_1, f (x x_1) - ∫ (a : ℝ), f a * bg a) + (∑ x_1, g (x x_1) - ∫ (a : ℝ), g a * bg a) -/ ring
lemma DD_add {f g} (h : BM f) (k : BM g) : DD bg x (fun t => f t + g t) = DD bg x f + DD bg x g :=
  (congrArg _ (funext fun a => Q_add hb x (h.comp (by fun_prop)) (k.comp (by fun_prop)))).trans
    (Q_add hb x (Q_bm hb measurable_const (h.comp (by fun_prop))) (Q_bm hb measurable_const (k.comp (by fun_prop))))
lemma DD_sum {ι} (s : Finset ι) {f : ι → ℝ → ℝ} (h : ∀ i ∈ s, BM (f i)) (c : ι → ℝ) :
    DD bg x (fun t => ∑ i ∈ s, c i * f i t) = ∑ i ∈ s, c i * DD bg x (f i) := by
  induction s using Finset.cons_induction with
  --> h : ∀ i ∈ ∅, BM (f i)  ⊢ (DD bg x fun t => ∑ i ∈ ∅, c i * f i t) = ∑ i ∈ ∅, c i * DD bg x (f i)
  | empty => simp [DD, Q]
  | cons a s _ ih =>
    --> a : ι;  h✝ : a ∉ s
    --> ih : (∀ i ∈ s, BM (f i)) → (DD bg x fun t => ∑ i ∈ s, c i * f i t) = ∑ i ∈ s, c i * DD bg x (f i)
    --> h : ∀ i ∈ cons a s h✝, BM (f i)
    --> ⊢ (DD bg x fun t => ∑ i ∈ cons a s h✝, c i * f i t) = ∑ i ∈ cons a s h✝, c i * DD bg x (f i)
    rw [forall_mem_cons] at h; simp only [sum_cons]
    --> h : BM (f a) ∧ ∀ x ∈ s, BM (f x)
    --> ⊢ (DD bg x fun t => c a * f a t + ∑ i ∈ s, c i * f i t) = c a * DD bg x (f a) + ∑ i ∈ s, c i * DD bg x (f i)
    rw [DD_add hb x (.mul (.const _) h.1) (.sum _ fun i hi => .mul (.const _) (h.2 i hi)), ih h.2, DD_mul]
lemma conv_bm {k : ℝ → ℝ} (h : BM k) : BM fun a => ∫ t, k (t - a) * bg t := by
  simpa [Q] using (BM.const 0).sub (Q_bm (N := 0) (x := fun _ => 0) (F := fun a t => k (t - a)) hb measurable_const (h.comp (by fun_prop)))
lemma DD_eq {k} (h : BM k) (e : ∀ a b, k (a - b) = k (b - a)) :
    DD bg x k = ∑ i, ∑ j, k (x j - x i) - 2 * ∑ i, (∫ t, k (t - x i) * bg t) + ∫ a, (∫ t, k (t - a) * bg t) * bg a := by
  have i (j) (_ : j ∈ univ) := (h.comp (measurable_const_sub (x j))).int hb.int
  --> i : ∀ j ∈ univ, Integrable (fun x_2 => k (x j - x_2) * bg x_2) volume
  simp only [DD, Q, sub_mul, sum_mul, sum_sub_distrib]
  --> ⊢ (∑ x_1, ∑ x_2, k (x x_2 - x x_1) - ∑ x_1, ∫ (t : ℝ), k (t - x x_1) * bg t) - ∫ (t : ℝ), ∑ i, k (x i - t) * bg t - (∫ (t_1 : ℝ), k (t_1 - t) * bg t_1) * bg t = (∑ x_1, ∑ x_2, k (x x_2 - x x_1) - 2 * ∑ x_1, ∫ (t : ℝ), k (t - x x_1) * bg t) + …
  rw [integral_sub (integrable_finset_sum _ i) ((conv_bm hb h).int hb.int), integral_finset_sum _ i]
  --> ⊢ … - (∑ i, ∫ (a : ℝ), k (x i - a) * bg a ∂volume - ∫ (a : ℝ), … ∂volume) = (∑ x_1, ∑ x_2, k (x x_2 - x x_1) - 2 * ∑ x_1, ∫ (t : ℝ), k (t - x x_1) * bg t) + ∫ (a : ℝ), (∫ (t : ℝ), k (t - a) * bg t) * bg a
  simp only [fun j => congrArg (integral volume) (funext fun t => congrArg (· * bg t) (e (x j) t))]; /-> ⊢ … - ((∑ x_1, ∫ (t : ℝ), k (t - x x_1) * bg t) - …) = … -/ ring
lemma Q_int {F : ℝ → ℝ → ℝ} {B : ℝ → ℝ} (c : ℝ) (m : Measurable fun p : ℝ × ℝ => F p.1 p.2) (hB : Integrable B) (h : ∀ a t, |F a t| ≤ B (c * a - t)) :
    Integrable (fun t => Q bg x (F · t)) ∧ ∫ t, Q bg x (F · t) = Q bg x fun a => ∫ t, F a t := by
  have i (a) : Integrable (F a) := int_of_le (hB.comp_sub_left _) (m.comp measurable_prodMk_left) (h a)
  have j : Integrable (Function.uncurry fun a t => F a t * bg a) (volume.prod volume) := by
    have m' := m.mul (hb.1.comp measurable_fst)
    --> m' : Measurable ((fun p => F p.1 p.2) * bg ∘ Prod.fst)
    refine (integrable_prod_iff m'.aestronglyMeasurable).2 ⟨.of_forall fun a => (i a).mul_const (bg a), ?_⟩
    --> ⊢ Integrable (fun x => ∫ (y : ℝ), ‖((fun p => F p.1 p.2) * bg ∘ Prod.fst) (x, y)‖ ∂volume) volume
    refine int_of_le (hb.int.abs.const_mul (∫ t, B t)) m'.norm.stronglyMeasurable.integral_prod_right'.measurable fun a => ?_
    --> a : ℝ
    --> ⊢ |∫ (y : ℝ), ‖((fun p => F p.1 p.2) * bg ∘ Prod.fst) (a, y)‖ ∂volume| ≤ (∫ (t : ℝ), B t) * |bg a|
    rw [← integral_sub_left_eq_self B _ (c * a), ← integral_mul_const]
    --> ⊢ … ≤ ∫ (a_1 : ℝ), B (c * a - a_1) * |bg a| ∂volume
    exact abs_int_le ((hB.comp_sub_left _).mul_const _) fun t => (abs_norm _).trans_le (abs_mul_le (h a t) le_rfl)
  have k := integrable_finset_sum univ fun j _ => i (x j)
  --> k : Integrable (fun a => ∑ i, F (x i) a) volume
  refine ⟨k.sub j.integral_prod_right, (integral_sub k j.integral_prod_right).trans ?_⟩
  --> ⊢ (∫ (a : ℝ), ∑ i, F (x i) a) - ∫ (a : ℝ) (x : ℝ), Function.uncurry (fun a t => F a t * bg a) (x, a) = Q bg x fun a => ∫ (t : ℝ), F a t
  simp only [Q, ← integral_mul_const]; rw [integral_finset_sum _ fun j _ => i (x j), integral_integral_swap j]; /-> ⊢ (∑ i, ∫ (a : ℝ), F (x i) a) - … = (∑ x_1, ∫ (t : ℝ), F (x x_1) t) - ∫ (y : ℝ) (x : ℝ), F x y * bg x -/ rfl
lemma DD_conv {f g} (h : Good f) (k : Good g) : Integrable (fun y => Q bg x (fun t => f (t - y)) * Q bg x fun t => g (t - y)) ∧
    ∫ y, Q bg x (fun t => f (t - y)) * Q bg x (fun t => g (t - y)) = DD bg x fun y => ∫ t, f (t - y) * g t := by
  obtain ⟨m, C, l⟩ := Q_bm hb (x := fun _ => x) (F := fun y t => g (t - y)) measurable_const (k.bm.comp (by fun_prop))
  --> m : Measurable fun a => Q bg x fun t => g (t - a);  C : ℝ
  --> l : ∀ (x_1 : ℝ), |(fun a => Q bg x fun t => g (t - a)) x_1| ≤ C
  obtain ⟨D, l'⟩ := h.bdd; have := h.1; have := k.1
  --> D : ℝ;  l' : ∀ (x : ℝ), |f x| ≤ D;  this✝ : Measurable f;  this : Measurable g
  have a := Q_int hb x (F := fun a y => Q bg x (fun t => g (t - y)) * f (a - y)) 1 ((m.comp measurable_snd).mul (by fun_prop)) (h.int.abs.const_mul C)
    fun a t => abs_mul_le (l t) (by rw [one_mul])
  --> a : Integrable (fun t => Q bg x fun x_1 => (Q bg x fun t_1 => g (t_1 - t)) * f (x_1 - t)) volume ∧ (∫ (t : ℝ), Q bg x fun x_1 => (Q bg x fun t_1 => g (t_1 - t)) * f (x_1 - t)) = Q bg x fun a => ∫ (t : ℝ), (Q bg x fun t_1 => g (t_1 - t)) * f (a - t)
  simp only [Q_mul] at a; simp only [fun y => mul_comm (Q bg x fun t => g (t - y))] at a
  --> a : Integrable (fun t => (Q bg x fun t_1 => f (t_1 - t)) * Q bg x fun t_1 => g (t_1 - t)) volume ∧ (∫ (t : ℝ), (Q bg x fun t_1 => f (t_1 - t)) * Q bg x fun t_1 => g (t_1 - t)) = Q bg x fun a => ∫ (t : ℝ), f (a - t) * Q bg x fun t_1 => g (t_1 - t)
  refine ⟨a.1, a.2.trans (congrArg _ (funext fun a => ?_))⟩
  --> a : ℝ
  --> ⊢ (∫ (t : ℝ), f (a - t) * Q bg x fun t_1 => g (t_1 - t)) = Q bg x fun b => (fun y => ∫ (t : ℝ), f (t - y) * g t) (b - a)
  simp only [← Q_mul]
  --> ⊢ (∫ (t : ℝ), Q bg x fun t_1 => f (a - t) * g (t_1 - t)) = Q bg x fun b => ∫ (t : ℝ), f (t - (b - a)) * g t
  refine (Q_int hb x (F := fun b y => f (a - y) * g (b - y)) 1 (by fun_prop) (k.int.abs.const_mul D) fun b t => abs_mul_le (l' _) (by rw [one_mul])).2.trans ?_
  --> ⊢ (Q bg x fun a_1 => ∫ (t : ℝ), f (a - t) * g (a_1 - t)) = Q bg x fun b => ∫ (t : ℝ), f (t - (b - a)) * g t
  congr 1; ext b; rw [← integral_sub_left_eq_self _ _ b]; congr 1; ext t; /-> b t : ℝ  ⊢ f (a - (b - t)) * g (b - (b - t)) = f (t - (b - a)) * g t -/ congr 2 <;> ring
omit hb in
lemma conv_bm' {f g} (h : Good f) (k : Good g) : BM fun y => ∫ t, f (t - y) * g t := conv_bm k h.bm

def tri (l t : ℝ) : ℝ := max (l - |t|) 0
lemma DD_tri (l) : DD bg x (tri l) = ∫ y, Q bg x (fun t => box 0 l (t - y)) * Q bg x fun t => box 0 l (t - y) := by
  rw [(DD_conv hb x (box_good ..) (box_good ..)).2]; congr 1; ext y; simp only [box_shift, box_box, tri]; /-> y : ℝ  ⊢ max (l - |y|) 0 = max (min (l + y) l - max (0 + y) 0) 0 -/ grind
lemma DD_tri_nonneg (l) : 0 ≤ DD bg x (tri l) := (integral_nonneg fun _ => mul_self_nonneg _).trans (DD_tri hb x l).ge
/-- If the interval from `a` to `b + l1` lacks electrons, then its charge fluctuates on the scale `l`. -/
lemma DD_tri_ge {l l1 a b ρ t : ℝ} (h0 : 0 ≤ l) (h1 : l ≤ l1) (hab : a ≤ b) (ht : 0 ≤ t) (hρ : ∀ y ∈ Set.Ioc a (b + l1), bg y = ρ) :
    l ^ 2 * (2 * t * (ρ * (b - a) - ∑ i, box a (b + l1) (x i)) - t ^ 2 * (b - a)) ≤ DD bg x (tri l) := by
  have i := (DD_conv hb x (box_good 0 l) (box_good 0 l)).1
  --> i : Integrable (fun y => (Q bg x fun t => box 0 l (t - y)) * Q bg x fun t => box 0 l (t - y)) volume
  have j (i) (_ : i ∈ univ) := ((box_good 0 l).int.comp_sub_left (x i)).const_mul (box a (b + l1) (x i))
  --> j : ∀ i ∈ univ, Integrable (fun x_2 => box a (b + l1) (x i) * box 0 l (x i - x_2)) volume
  have k := (box_good a b).int.const_mul (2 * t * ρ * l ^ 2 - t ^ 2 * l ^ 2)
  --> k : Integrable (fun x => (2 * t * ρ * l ^ 2 - t ^ 2 * l ^ 2) * box a b x) volume
  have e {a b} (h : a ≤ b) : ∫ x, box a b x = b - a := by simpa [h] using int_box (fun _ => 1) a b
  rw [DD_tri hb]; refine le_trans (le_of_eq ?_) (integral_mono (k.sub ((integrable_finset_sum _ j).const_mul (2 * t * l))) i fun y => ?_)
  --> ⊢ … = ∫ (x_1 : ℝ), ((fun x => (2 * t * ρ * l ^ 2 - t ^ 2 * l ^ 2) * box a b x) - fun x_2 => 2 * t * l * ∑ i, box a (b + l1) (x i) * box 0 l (x i - x_2)) x_1
  · rw [integral_sub' k ((integrable_finset_sum _ j).const_mul _), integral_const_mul, integral_const_mul, integral_finset_sum _ j]
    --> ⊢ … = ((2 * t * ρ * l ^ 2 - t ^ 2 * l ^ 2) * ∫ (a_1 : ℝ), box a b a_1) - 2 * t * l * ∑ i, ∫ (a_1 : ℝ), box a (b + l1) (x i) * box 0 l (x i - a_1)
    simp only [integral_const_mul, integral_sub_left_eq_self (box 0 l), e h0, e hab, ← sum_mul]; /-> ⊢ … = (2 * t * ρ * l ^ 2 - t ^ 2 * l ^ 2) * (b - a) - 2 * t * l * ((∑ i, box a (b + l1) (x i)) * (l - 0)) -/ ring
  --> y : ℝ
  --> ⊢ ((fun x => (2 * t * ρ * l ^ 2 - t ^ 2 * l ^ 2) * box a b x) - fun x_1 => 2 * t * l * ∑ i, box a (b + l1) (x i) * box 0 l (x i - x_1)) y ≤ (Q bg x fun t => box 0 l (t - y)) * Q bg x fun t => box 0 l (t - y)
  have p (a b x) : 0 ≤ box a b x := Set.indicator_nonneg (fun _ _ => zero_le_one) _
  simp only [Pi.sub_apply]; by_cases hy : y ∈ Set.Ioc a b
  --> hy : y ∈ Set.Ioc a b
  --> ⊢ (2 * t * ρ * l ^ 2 - t ^ 2 * l ^ 2) * box a b y - 2 * t * l * ∑ i, box a (b + l1) (x i) * box 0 l (x i - y) ≤ …
  · have : Q bg x (fun t => box 0 l (t - y)) = ∑ i, box a (b + l1) (x i) * box 0 l (x i - y) - l * ρ := by
      simp only [Q, box_shift, int_box]; congr 1
      --> ⊢ ∑ x_1, box (0 + y) (l + y) (x x_1) = ∑ x_1, box a (b + l1) (x x_1) * box (0 + y) (l + y) (x x_1)
      · exact sum_congr rfl fun i _ => by simp only [box, Set.indicator, Pi.one_apply]; /-> i : Fin N;  x✝ : i ∈ univ  ⊢ (if x i ∈ Set.Ioc (0 + y) (l + y) then 1 else 0) = (if x i ∈ Set.Ioc a (b + l1) then 1 else 0) * if x i ∈ Set.Ioc (0 + y) (l + y) then 1 else 0 -/ grind
      --> ⊢ ∫ (x : ℝ) in Set.Ioc (0 + y) (l + y), bg x = l * ρ
      · rw [setIntegral_congr_fun measurableSet_Ioc fun t ht => hρ t (by grind)]; /-> ⊢ ∫ (x : ℝ) in Set.Ioc (0 + y) (l + y), ρ ∂volume = l * ρ -/ simp [h0]
    rw [this, show box a b y = 1 from Set.indicator_of_mem hy _]
    --> ⊢ (2 * t * ρ * l ^ 2 - t ^ 2 * l ^ 2) * 1 - … ≤ (∑ i, box a (b + l1) (x i) * box 0 l (x i - y) - l * ρ) * (∑ i, box a (b + l1) (x i) * box 0 l (x i - y) - l * ρ)
    nlinarith [sq_nonneg (∑ i, box a (b + l1) (x i) * box 0 l (x i - y) - l * ρ + t * l)]
  --> hy : y ∉ Set.Ioc a b
  --> ⊢ (2 * t * ρ * l ^ 2 - t ^ 2 * l ^ 2) * box a b y - 2 * t * l * ∑ i, box a (b + l1) (x i) * box 0 l (x i - y) ≤ …
  · rw [show box a b y = 0 from Set.indicator_of_notMem hy _, mul_zero, zero_sub]
    --> ⊢ -(2 * t * l * …) ≤ …
    exact (neg_nonpos.2 (mul_nonneg (by positivity) (sum_nonneg fun _ _ => mul_nonneg (p ..) (p ..)))).trans (mul_self_nonneg _)
/-- A convex potential is a mixture of triangles. -/
lemma DD_convex {u u' m : ℝ → ℝ} (d : ∀ x ≥ 0, HasDerivAt u (u' x) x ∧ HasDerivAt u' (m x) x ∧ 0 ≤ m x) (hm : Measurable m)
    (lim : ∀ x, Tendsto (fun l => u' l * (l - x) - u l) atTop (𝓝 0)) (a b) :
    0 ≤ DD bg x (fun t => u |t|) ∧ ∀ g, Integrable g (volume.restrict (Set.Ioc a b)) → (∀ l ∈ Set.Ioc a b, g l ≤ m l * DD bg x (tri l)) →
      ∫ l in Set.Ioc a b, g l ≤ DD bg x fun t => u |t| := by
  have k (t) : Integrable (fun l => m l * tri l t) ∧ ∫ l, m l * tri l t = u |t| := by
    have e : (fun l => m l * tri l t) = (Set.Ioi |t|).indicator fun l => m l * (l - |t|) := by ext l; simp only [tri, Set.indicator]; /-> l : ℝ  ⊢ m l * max (l - |t|) 0 = if l ∈ Set.Ioi |t| then m l * (l - |t|) else 0 -/ grind
    have p := abs_nonneg t
    --> p : 0 ≤ |t|
    have a (l) (h : l ∈ Set.Ici |t|) : HasDerivAt (fun l => u' l * (l - |t|) - u l) (m l * (l - |t|)) l :=
      (((d l (p.trans h)).2.1.mul ((hasDerivAt_id' l).sub_const _)).sub (d l (p.trans h)).1).congr_deriv (by ring)
    have b (l) (h : l ∈ Set.Ioi |t|) := mul_nonneg (d l (p.trans h.le)).2.2 (sub_nonneg.2 (le_of_lt h))
    --> b : ∀ l ∈ Set.Ioi |t|, 0 ≤ m l * (l - |t|)
    rw [e, integrable_indicator_iff measurableSet_Ioi, integral_indicator measurableSet_Ioi, integral_Ioi_of_hasDerivAt_of_nonneg' a b (lim _)]
    --> ⊢ IntegrableOn (fun l => m l * (l - |t|)) (Set.Ioi |t|) volume ∧ 0 - (u' |t| * (|t| - |t|) - u |t|) = u |t|
    exact ⟨integrableOn_Ioi_deriv_of_nonneg' a b (lim _), by ring⟩
  have le (l t a : ℝ) : |m l * tri l t| ≤ |m (-(0 * a - l)) * tri (-(0 * a - l)) 0| := by
    simp only [zero_mul, zero_sub, neg_neg, abs_mul]; gcongr _ * ?_; unfold tri; /-> ⊢ |max (l - |t|) 0| ≤ |max (l - |0|) 0| -/ grind
  have B := (k 0).1.abs.comp_neg
  --> B : Integrable (fun t => |m (-t) * tri (-t) 0|) volume
  have q1 (a) := (Q_int hb x (F := fun b l => m l * tri l (b - a)) 0 (by unfold tri; fun_prop) B fun _ _ => le ..).2
  --> q1 : ∀ (a : ℝ), (∫ (t : ℝ), Q bg x fun x => m t * tri t (x - a)) = Q bg x fun a_1 => ∫ (t : ℝ), m t * tri t (a_1 - a)
  have q2 := Q_int hb x (F := fun a l => Q bg x fun b => m l * tri l (b - a)) 0 (Q_meas hb measurable_const (by unfold tri; /-> ⊢ Measurable fun p => m p.1.2 * max (p.1.2 - |p.2 - p.1.1|) 0 -/ fun_prop))
    (B.mul_const _) fun a l => Q_le hb x fun _ => le _ _ a
  --> q2 : Integrable (fun t => Q bg x fun x_1 => Q bg x fun b => m t * tri t (b - x_1)) volume ∧ (∫ (t : ℝ), Q bg x fun x_1 => Q bg x fun b => m t * tri t (b - x_1)) = Q bg x fun a => ∫ (t : ℝ), Q bg x fun b => m t * tri t (b - a)
  simp only [q1, (k _).2] at q2; simp only [Q_mul] at q2
  --> q2 : Integrable (fun t => m t * Q bg x fun t_1 => Q bg x fun t_2 => tri t (t_2 - t_1)) volume ∧ (∫ (t : ℝ), m t * Q bg x fun t_1 => Q bg x fun t_2 => tri t (t_2 - t_1)) = Q bg x fun a => Q bg x fun a_1 => u |a_1 - a|
  have p (l) : 0 ≤ m l * DD bg x (tri l) := by
    rcases le_total 0 l with h | h; /-> h : 0 ≤ l -/ exact mul_nonneg (d l h).2.2 (DD_tri_nonneg hb x l)
    --> h : l ≤ 0
    simp [DD, Q, show ∀ t, tri l t = 0 by unfold tri; /-> ⊢ ∀ (t : ℝ), max (l - |t|) 0 = 0 -/ grind]
  exact ⟨(integral_nonneg p).trans q2.2.le, fun g i h =>
    (setIntegral_mono_on i q2.1.integrableOn measurableSet_Ioc h).trans ((setIntegral_le_integral q2.1 (.of_forall p)).trans q2.2.le)⟩

omit hb
def jelly (n : ℕ) (t : ℝ) : ℝ := 1 / spacing * box 0 (spacing * n) t
lemma jelly_good (n) : Good (jelly n) := (box_good ..).smul _
lemma spacing_pos : 0 < spacing := by unfold spacing; positivity
lemma width_pos : 0 < width := by unfold width; positivity
lemma int_jelly (f : ℝ → ℝ) (n : ℕ) : ∫ t in (0 : ℝ)..n, f (spacing * t) = ∫ t, f t * jelly n t := by
  have := spacing_pos
  --> this : 0 < spacing
  simp only [jelly, mul_comm (f _), mul_assoc, integral_const_mul, int_box]
  --> ⊢ ∫ (t : ℝ) in 0..↑n, f (spacing * t) = 1 / spacing * ∫ (x : ℝ) in Set.Ioc 0 (spacing * ↑n), f x
  rw [intervalIntegral.integral_comp_mul_left _ this.ne', mul_zero, intervalIntegral.integral_of_le (by positivity)]; /-> ⊢ spacing⁻¹ • ∫ (x : ℝ) in Set.Ioc 0 (spacing * ↑n), f x ∂volume = … -/ simp
lemma pair_pos (t) : 0 < pair t := by have := width_pos; unfold pair; positivity
lemma pair_zero : pair 0 = 1 / width := by simp [pair, width_pos.le]
@[fun_prop] lemma pair_cont : Continuous pair := continuous_const.div (by fun_prop) fun t => by have := width_pos; positivity
lemma pair_bm : BM pair := ⟨pair_cont.measurable, pair 0, fun t => by
  --> ⊢ |pair t| ≤ pair 0
  have := width_pos; rw [abs_of_pos (pair_pos t)]; unfold pair; gcongr 1 / √(?_ + _); /-> this : 0 < width  ⊢ 0 ^ 2 ≤ t ^ 2 -/ simpa using sq_nonneg t⟩
lemma cou_eq (n) : cou n x = DD (jelly n) x pair / 2 - N / width / 2 := by
  have e (a) : background n a = ∫ t, pair (t - a) * jelly n t := by simp only [background, pair_comm a]; /-> ⊢ ∫ (t : ℝ) in 0..↑n, pair (spacing * t - a) = ∫ (t : ℝ), pair (t - a) * jelly n t -/ exact int_jelly (pair <| · - a) n
  rw [DD_eq (jelly_good n) x pair_bm pair_comm, cou, int_jelly]; simp only [e, pair_zero]; /-> ⊢ ((∑ i, ∑ j, pair (x j - x i) - ↑N * (1 / width)) / 2 - ∑ x_1, ∫ (t : ℝ), pair (t - x x_1) * jelly n t) + (∫ (t : ℝ), (∫ (t_1 : ℝ), pair (t_1 - t) * jelly n t_1) * jelly n t) / 2 = ((∑ i, ∑ j, pair (x j - x i) - 2 * ∑ x_1, ∫ (t : ℝ), pair (t - x x_1) * jelly n t) + ∫ (t : ℝ), (∫ (t_1 : ℝ), pair (t_1 - t) * jelly n t_1) * jelly n t) / 2 - ↑N / width / 2 -/ ring
lemma cou_bm (n) : BM (@cou N n) := by rw [funext fun x => cou_eq x n]; /-> ⊢ BM fun x => DD (jelly n) x pair / 2 - ↑N / width / 2 -/ exact ((DD_bm (jelly_good n) pair_bm).div 2).sub (.const _)

end W
end

/-! ## Comparing the repulsion with a slow tail plus damped waves -/
noncomputable section
namespace W
open Finset Filter Topology

lemma sp_eq : Numerics.sp = spacing := by norm_num [Numerics.sp, spacing]
lemma wd_eq : Numerics.wd = width := by norm_num [Numerics.wd, width]
lemma pot_eq : Numerics.pot = pair := by ext x; /-> x : ℝ  ⊢ Numerics.pot x = pair x -/ rw [Numerics.pot, pair, wd_eq]

/-- On `x ≥ 0`, `M x` bounds the second derivative of `f` beyond `x`. -/
def C2 (f M : ℝ → ℝ) : Prop := ∃ f' f'' : ℝ → ℝ, ∀ x ≥ 0, HasDerivAt f (f' x) x ∧ HasDerivAt f' (f'' x) x ∧ ∀ a ≥ 0, a ≤ x → |f'' x| ≤ M a
lemma C2.add {f M g N} : C2 f M → C2 g N → C2 (fun x => f x + g x) fun x => M x + N x := fun ⟨_, _, a⟩ ⟨_, _, b⟩ =>
  ⟨_, _, fun x h => ⟨(a x h).1.add (b x h).1, (a x h).2.1.add (b x h).2.1, fun t k l => (abs_add_le _ _).trans (add_le_add ((a x h).2.2 t k l) ((b x h).2.2 t k l))⟩⟩
lemma C2.mul {f M} (c : ℝ) : C2 f M → C2 (fun x => c * f x) fun x => |c| * M x := fun ⟨_, _, a⟩ =>
  ⟨_, _, fun x h => ⟨(a x h).1.const_mul c, (a x h).2.1.const_mul c, fun t k l => abs_mul_le le_rfl ((a x h).2.2 t k l)⟩⟩
lemma C2.sub {f M g N} (a : C2 f M) (b : C2 g N) : C2 (fun x => f x - g x) fun x => M x + N x := by simpa [sub_eq_add_neg] using a.add (b.mul (-1))
lemma C2.sum {n} {f M : ℕ → ℝ → ℝ} (a : ∀ i < n, C2 (f i) (M i)) : C2 (fun x => ∑ i ∈ range n, f i x) fun x => ∑ i ∈ range n, M i x := by
  induction n with
  --> a : ∀ i < 0, C2 (f i) (M i)  ⊢ C2 (fun x => ∑ i ∈ range 0, f i x) fun x => ∑ i ∈ range 0, M i x
  | zero => exact ⟨fun _ => 0, fun _ => 0, by simp [hasDerivAt_const]⟩
  --> ih : (∀ i < n, C2 (f i) (M i)) → C2 (fun x => ∑ i ∈ range n, f i x) fun x => ∑ i ∈ range n, M i x
  --> a : ∀ i < n + 1, C2 (f i) (M i)
  --> ⊢ C2 (fun x => ∑ i ∈ range (n + 1), f i x) fun x => ∑ i ∈ range (n + 1), M i x
  | succ n ih => simp only [sum_range_succ]; /-> ⊢ C2 (fun x => ∑ i ∈ range n, f i x + f n x) fun x => ∑ i ∈ range n, M i x + M n x -/ exact (ih fun i h => a i (by omega)).add (a n (by omega))
lemma C2.nonneg {f M a b x} (h : C2 f M) (h0 : 0 ≤ a) (hx : x ∈ Set.Icc a b) (k : M a * (b - a) ^ 2 / 8 ≤ min (f a) (f b)) : 0 ≤ f x := by
  obtain ⟨f', f'', h⟩ := h
  --> f' f'' : ℝ → ℝ
  --> h : ∀ x ≥ 0, HasDerivAt f (f' x) x ∧ HasDerivAt f' (f'' x) x ∧ ∀ a ≥ 0, a ≤ x → |f'' x| ≤ M a
  have d (t) (ht : t ∈ Set.Icc a b) : HasDerivAt (fun t => f t - M a / 2 * ((t - a) * (t - b))) (f' t - M a * (t - (a + b) / 2)) t :=
    ((h t (h0.trans ht.1)).1.sub ((((hasDerivAt_id' t).sub_const a).mul ((hasDerivAt_id' t).sub_const b)).const_mul _)).congr_deriv (by ring)
  have c := concaveOn_of_hasDerivWithinAt2_nonpos (f'' := fun t => f'' t - M a * 1) (convex_Icc a b) (fun t ht => (d t ht).continuousAt.continuousWithinAt)
    (fun t ht => (d t (interior_subset ht)).hasDerivWithinAt)
    (fun t ht => ((h t (h0.trans (interior_subset ht).1)).2.1.sub (((hasDerivAt_id' t).sub_const _).const_mul _)).hasDerivWithinAt)
    fun t ht => by linarith [le_abs_self (f'' t), (h t (h0.trans (interior_subset ht).1)).2.2 a h0 (interior_subset ht).1]
  --> c : ConcaveOn ℝ (Set.Icc a b) fun t => f t - M a / 2 * ((t - a) * (t - b))
  have ab := hx.1.trans hx.2
  --> ab : a ≤ b
  have := c.min_le_of_mem_Icc (Set.left_mem_Icc.2 ab) (Set.right_mem_Icc.2 ab) hx
  --> this : min (f a - M a / 2 * ((a - a) * (a - b))) (f b - M a / 2 * ((b - a) * (b - b))) ≤ f x - M a / 2 * ((x - a) * (x - b))
  simp only [sub_self, zero_mul, mul_zero, sub_zero] at this
  --> this : min (f a) (f b) ≤ f x - M a / 2 * ((x - a) * (x - b))
  nlinarith [mul_nonneg ((abs_nonneg _).trans ((h a h0).2.2 a h0 le_rfl)) (sq_nonneg (2 * x - a - b))]
lemma cas_C2 {α} (h : 0 < α) (β) : C2 (Numerics.cas α β) fun x => (α + |β|) ^ 2 * (Real.exp (-α * x) * 2) := by
  refine ⟨_, _, fun x _ => ⟨cas_der α β x, ((cas_der α β x).const_mul _).add ((cas_der α (-β) x).const_mul _), fun a _ l => ?_⟩⟩
  --> x : ℝ;  x✝¹ : x ≥ 0;  a : ℝ;  x✝ : a ≥ 0;  l : a ≤ x
  --> ⊢ |-α * (-α * cas α β x + β * cas α (-β) x) + β * (-α * cas α (-β) x + -β * cas α (- -β) x)| ≤ (fun x => …) a
  have c (β) : |cas α β x| ≤ Real.exp (-α * a) * 2 := (cas_le ..).trans (by gcongr Real.exp ?_ * 2; /-> ⊢ -α * x ≤ -α * a -/ nlinarith)
  have k {b p q C : ℝ} (hp : |p| ≤ C) (hq : |q| ≤ C) : |-α * p + b * q| ≤ (α + |b|) * C :=
    (abs_add_le _ _).trans ((add_le_add (abs_mul_le le_rfl hp) (abs_mul_le le_rfl hq)).trans_eq (by rw [abs_neg, abs_of_pos h]; /-> b p q C : ℝ;  hp : |p| ≤ C;  hq : |q| ≤ C  ⊢ α * C + |b| * C = (α + |b|) * C -/ ring))
  exact (k (k (c _) (c _)) ((k (c _) (c _)).trans_eq (by rw [abs_neg]))).trans_eq (by ring)
lemma cas_far {α x} (h : 0 < α) (hx : 0 < x) (β) : |Numerics.cas α β x| ≤ 7257600 / α ^ 10 / x ^ 10 := by
  refine (cas_le ..).trans ?_
  --> ⊢ Real.exp (-α * x) * 2 ≤ 7257600 / α ^ 10 / x ^ 10
  have := Real.pow_div_factorial_le_exp _ (mul_pos h hx).le 10
  --> this : (α * x) ^ 10 / ↑(Nat.factorial 10) ≤ Real.exp (α * x)
  rw [neg_mul, Real.exp_neg, inv_mul_eq_div, div_div, ← mul_pow, div_le_div_iff₀ (by positivity) (by positivity)]
  --> ⊢ 2 * (α * x) ^ 10 ≤ 7257600 * Real.exp (α * x)
  norm_num [Nat.factorial] at this; /-> this : (α * x) ^ 10 / 3628800 ≤ Real.exp (α * x) -/ linarith
lemma waves_far {n x} {a : ℕ → ℝ} (h : ∀ i < n, 0 < a i) (hx : 0 < x) (b c : ℕ → ℝ) :
    |∑ i ∈ range n, c i * Numerics.cas (a i) (b i) x| ≤ (∑ i ∈ range n, |c i| * (7257600 / a i ^ 10)) / x ^ 10 := by
  simp only [sum_div, mul_div_assoc]; /-> ⊢ |∑ i ∈ range n, c i * Numerics.cas (a i) (b i) x| ≤ ∑ x_1 ∈ range n, |c x_1| * (7257600 / a x_1 ^ 10 / x ^ 10) -/ exact abs_sum_le fun i hi => abs_mul_le le_rfl (cas_far (h i (mem_range.1 hi)) hx _)
lemma pair_sq (x) : (x ^ 2 + width ^ 2) * pair x ^ 2 = 1 := by
  have := width_pos; rw [pair, div_pow, Real.sq_sqrt (by positivity)]; /-> this : 0 < width  ⊢ (x ^ 2 + width ^ 2) * (1 ^ 2 / (x ^ 2 + width ^ 2)) = 1 -/ field_simp
lemma root_der (x) : HasDerivAt (fun x => √(x ^ 2 + width ^ 2)) (x * pair x) x := by
  have := width_pos; /-> this : 0 < width -/ exact (((hasDerivAt_pow 2 x).add_const _).sqrt (by positivity)).congr_deriv (by unfold pair; norm_num; /-> ⊢ 2 * x / (2 * √(x ^ 2 + width ^ 2)) = x * (√(x ^ 2 + width ^ 2))⁻¹ -/ field_simp)
lemma pair_der (x) : HasDerivAt pair (-(x * pair x ^ 3)) x := by
  have := width_pos; exact ((hasDerivAt_const x 1).div (root_der x) (by positivity)).congr_deriv (by unfold pair; field_simp; /-> this : 0 < width  ⊢ 0 * √(x ^ 2 + width ^ 2) ^ 2 - x = -x -/ ring)
lemma pair_anti {a x} (h : 0 ≤ a) (k : a ≤ x) : pair x ≤ pair a := by have := width_pos; unfold pair; gcongr
lemma root_pos (x) : 0 < x + √(x ^ 2 + width ^ 2) := by
  have := Real.lt_sqrt_of_sq_lt (x := -x) (y := x ^ 2 + width ^ 2) (by nlinarith [width_pos]); /-> this : -x < √(x ^ 2 + width ^ 2) -/ linarith
def ash (x : ℝ) : ℝ := Real.log (x + √(x ^ 2 + width ^ 2))
lemma ash_der (x) : HasDerivAt ash (pair x) x := by
  have := width_pos; have p := root_pos x
  --> this : 0 < width;  p : 0 < x + √(x ^ 2 + width ^ 2)
  exact (((hasDerivAt_id' x).fun_add (root_der x)).log p.ne').congr_deriv (by unfold pair; field_simp; /-> ⊢ √(x ^ 2 + width ^ 2) + x = x + √(x ^ 2 + width ^ 2) -/ ring)
lemma ash_lim (b : ℝ) : Tendsto (fun x => ash x - Real.log (x + b)) atTop (𝓝 (Real.log 2)) := by
  have c : ContinuousAt (fun t => Real.log ((1 + √(1 + (width * t) ^ 2)) / (1 + b * t))) 0 := by fun_prop (disch := norm_num)
  have := c.tendsto.comp tendsto_inv_atTop_zero; norm_num at this
  --> this : Tendsto ((fun t => Real.log ((1 + √(1 + (width * t) ^ 2)) / (1 + b * t))) ∘ fun r => r⁻¹) atTop (𝓝 (Real.log 2))
  refine this.congr' ?_; filter_upwards [eventually_gt_atTop 0, eventually_gt_atTop (-b)] with x h k
  --> x : ℝ;  h : 0 < x;  k : -b < x
  --> ⊢ ((fun t => Real.log ((1 + √(1 + (width * t) ^ 2)) / (1 + b * t))) ∘ fun r => r⁻¹) x = ash x - Real.log (x + b)
  have k : 0 < x + b := by linarith
  rw [Function.comp_apply, ash, ← Real.log_div (root_pos x).ne' k.ne', show 1 + (width * x⁻¹) ^ 2 = (x ^ 2 + width ^ 2) / x ^ 2 by field_simp,
    Real.sqrt_div' _ (by positivity), Real.sqrt_sq h.le]; congr 1; /-> ⊢ (1 + √(x ^ 2 + width ^ 2) / x) / (1 + b * x⁻¹) = (x + √(x ^ 2 + width ^ 2)) / (x + b) -/ field_simp
lemma pair_C2 : C2 pair fun x => 2 * pair x ^ 3 := by
  refine ⟨_, fun x => (3 * (x ^ 2 * pair x ^ 2) - 1) * pair x ^ 3, fun x _ => ⟨pair_der x, ((hasDerivAt_id' x).mul ((pair_der x).fun_pow 3)).neg.congr_deriv (by norm_num; ring), fun a h l => ?_⟩⟩
  --> x : ℝ;  x✝ : x ≥ 0;  a : ℝ;  h : a ≥ 0;  l : a ≤ x
  --> ⊢ |(fun x => (3 * (x ^ 2 * pair x ^ 2) - 1) * pair x ^ 3) x| ≤ (fun x => 2 * pair x ^ 3) a
  have := pair_pos x; have := pair_sq x
  --> this✝ : 0 < pair x;  this : (x ^ 2 + width ^ 2) * pair x ^ 2 = 1
  refine abs_mul_le (abs_le.2 ⟨by nlinarith [sq_nonneg (x * pair x)], by nlinarith [sq_nonneg (width * pair x)]⟩) ?_
  --> ⊢ |pair x ^ 3| ≤ pair a ^ 3
  rw [abs_of_pos (by positivity)]; gcongr; /-> ⊢ pair x ≤ pair a -/ exact pair_anti h l
lemma tail_eq (c x) : Numerics.tail c x = (∑ p ∈ range 8, Numerics.ratio x ^ (p + 1) + c * Numerics.ratio x ^ 2) / Numerics.tailb := by simp [Numerics.tail, sum_range_succ]; ring

variable (H : LowerFacts)
include H
lemma b_pos : 0 < Numerics.tailb := H.h0.2.2.1
lemma ratio_pos {x} (h : 0 ≤ x) : 0 < Numerics.ratio x := by have := b_pos H; unfold Numerics.ratio; /-> this : 0 < Numerics.tailb  ⊢ 0 < Numerics.tailb / (x + Numerics.tailb) -/ positivity
lemma ratio_anti {a x} (h : 0 ≤ a) (k : a ≤ x) : Numerics.ratio x ≤ Numerics.ratio a := by have := b_pos H; unfold Numerics.ratio; /-> this : 0 < Numerics.tailb  ⊢ Numerics.tailb / (x + Numerics.tailb) ≤ Numerics.tailb / (a + Numerics.tailb) -/ gcongr
lemma ratio_zero : Numerics.ratio 0 = 1 := by simp [Numerics.ratio, (b_pos H).ne']
lemma ratio_der {x} (h : 0 ≤ x) (p : ℕ) : HasDerivAt (fun x => Numerics.ratio x ^ (p + 1)) (-(p + 1) / Numerics.tailb * Numerics.ratio x ^ (p + 1 + 1)) x := by
  have := b_pos H
  --> this : 0 < Numerics.tailb
  exact (((hasDerivAt_const x Numerics.tailb).fun_div ((hasDerivAt_id' x).add_const Numerics.tailb) (by positivity)).fun_pow _).congr_deriv (by
    --> ⊢ ↑(p + 1) * (Numerics.tailb / (x + Numerics.tailb)) ^ (p + 1 - 1) * ((0 * (x + Numerics.tailb) - Numerics.tailb * 1) / (x + Numerics.tailb) ^ 2) = -(↑p + 1) / Numerics.tailb * Numerics.ratio x ^ (p + 1 + 1)
    simp only [Nat.add_sub_cancel, Numerics.ratio, pow_succ]; push_cast; field_simp; /-> ⊢ (x + Numerics.tailb) * 0 - Numerics.tailb = -Numerics.tailb -/ ring)
omit H in
lemma ratio_lim : Tendsto Numerics.ratio atTop (𝓝 0) := tendsto_const_nhds.div_atTop (tendsto_atTop_add_const_right _ _ tendsto_id)
lemma smooth_C2 (c) : C2 (fun x => Numerics.pot x - Numerics.tail c x) (Numerics.bend c) := by
  refine .sub (pot_eq ▸ pair_C2) (.sum fun p _ => .mul _ ⟨_, _, fun x h => ⟨ratio_der H h p, (ratio_der H h _).const_mul _, fun a k l => ?_⟩⟩)
  --> p : ℕ;  x✝ : p < 8;  x : ℝ;  h : x ≥ 0;  a : ℝ;  k : a ≥ 0;  l : a ≤ x
  --> ⊢ |-(↑p + 1) / Numerics.tailb * (-(↑(p + 1) + 1) / Numerics.tailb * Numerics.ratio x ^ (p + 1 + 1 + 1))| ≤ (fun x => (↑p + 1) * (↑p + 2) / Numerics.tailb ^ 2 * Numerics.ratio x ^ (p + 3)) a
  have := b_pos H; have := ratio_pos H h
  --> this✝ : 0 < Numerics.tailb;  this : 0 < Numerics.ratio x
  rw [show ∀ r : ℝ, -(p + 1) / Numerics.tailb * (-((p + 1 : ℕ) + 1) / Numerics.tailb * r) = (p + 1) * (p + 2) / Numerics.tailb ^ 2 * r from fun r => by push_cast; ring, abs_of_pos (by positivity)]
  --> ⊢ … * Numerics.ratio x ^ (p + 1 + 1 + 1) ≤ (fun x => (↑p + 1) * (↑p + 2) / Numerics.tailb ^ 2 * Numerics.ratio x ^ (p + 3)) a
  dsimp only; gcongr _ * ?_ ^ _; /-> ⊢ Numerics.ratio x ≤ Numerics.ratio a -/ exact ratio_anti H k l
lemma grid_find {x} (h : 0 ≤ x) (k : x < Numerics.grid Numerics.gridn) : ∃ i < Numerics.gridn, 0 ≤ Numerics.grid i ∧ x ∈ Set.Icc (Numerics.grid i) (Numerics.grid (i + 1)) := by
  generalize Numerics.gridn = n at k; induction n with
  --> k : x < Numerics.grid 0
  --> ⊢ ∃ i < 0, 0 ≤ Numerics.grid i ∧ x ∈ Set.Icc (Numerics.grid i) (Numerics.grid (i + 1))
  | zero => simp [Numerics.grid] at k; /-> k : x < 0 -/ linarith
  | succ n ih =>
    --> n : ℕ
    --> ih : x < Numerics.grid n → ∃ i < n, 0 ≤ Numerics.grid i ∧ x ∈ Set.Icc (Numerics.grid i) (Numerics.grid (i + 1))
    --> k : x < Numerics.grid (n + 1)
    --> ⊢ ∃ i < n + 1, 0 ≤ Numerics.grid i ∧ x ∈ Set.Icc (Numerics.grid i) (Numerics.grid (i + 1))
    rcases lt_or_ge x (Numerics.grid n) with l | l
    --> l : x < Numerics.grid n
    · obtain ⟨i, a, b⟩ := ih l; /-> i : ℕ;  a : i < n;  b : 0 ≤ Numerics.grid i ∧ x ∈ Set.Icc (Numerics.grid i) (Numerics.grid (i + 1)) -/ exact ⟨i, by omega, b⟩
    --> l : Numerics.grid n ≤ x
    have := H.h24; have := H.h0.2.1
    --> this✝ : 0 < Numerics.gridg;  this : 0 < Numerics.wd
    exact ⟨n, by omega, mul_nonneg (by positivity) (sub_nonneg.2 (Real.one_le_exp (by positivity))), l, k.le⟩
lemma far_bound {X x E c} (hX : Numerics.tailb ≤ X) (hx : X ≤ x) (hE : |E| ≤ c / x ^ 10) (k : Numerics.farError X c ≤ Numerics.tailc / Numerics.tailb) :
    0 ≤ Numerics.pot x - Numerics.tail (-Numerics.tailc) x - E ∧ Numerics.pot x - Numerics.tail Numerics.tailc x - E ≤ 0 := by
  have b := b_pos H; have X0 := b.trans_le hX; have x0 := X0.trans_le hx; have r := ratio_pos H x0.le; have p := pair_pos x
  --> b : 0 < Numerics.tailb;  X0 : 0 < X;  x0 : 0 < x;  r : 0 < Numerics.ratio x;  p : 0 < pair x
  have c0 : 0 ≤ c := by have := (abs_nonneg _).trans hE; /-> this : 0 ≤ c / x ^ 10 -/ rwa [le_div_iff₀ (by positivity), zero_mul] at this
  have e : (∑ p ∈ range 8, Numerics.ratio x ^ (p + 1)) / Numerics.tailb = 1 / x - Numerics.ratio x ^ 8 / x := by
    have : Numerics.ratio x * (x + Numerics.tailb) = Numerics.tailb := by unfold Numerics.ratio; /-> ⊢ Numerics.tailb / (x + Numerics.tailb) * (x + Numerics.tailb) = Numerics.tailb -/ field_simp
    rw [← sub_div, div_eq_div_iff b.ne' x0.ne']; /-> ⊢ (∑ p ∈ range 8, Numerics.ratio x ^ (p + 1)) * x = (1 - Numerics.ratio x ^ 8) * Numerics.tailb -/ linear_combination (norm := (simp only [sum_range_succ, sum_range_zero]; ring)) (∑ p ∈ range 8, Numerics.ratio x ^ p) * this
  have h1 : |pair x - 1 / x| ≤ 1 / x ^ 2 * (width ^ 2 / x) := by
    have s := pair_sq x
    --> s : (x ^ 2 + width ^ 2) * pair x ^ 2 = 1
    have a : x * pair x ≤ 1 := by nlinarith [sq_nonneg (width * pair x)]
    have a' : pair x ≤ 1 / x := (le_div_iff₀' x0).2 a
    rw [abs_of_nonpos (by linarith)]; refine le_trans (b := pair x ^ 2 * (width ^ 2 / x)) ?_ (by rw [← one_div_pow]; /-> ⊢ pair x ^ 2 * (width ^ 2 / x) ≤ (1 / x) ^ 2 * (width ^ 2 / x) -/ gcongr)
    --> ⊢ -(pair x - 1 / x) ≤ pair x ^ 2 * (width ^ 2 / x)
    field_simp; /-> ⊢ -(pair x * x - 1) ≤ pair x ^ 2 * width ^ 2 -/ nlinarith [mul_pos x0 p]
  have h2 : 1 / x ^ 2 ≤ (2 * Numerics.ratio x / Numerics.tailb) ^ 2 := by rw [← one_div_pow]; gcongr ?_ ^ 2; unfold Numerics.ratio; field_simp; /-> ⊢ x + Numerics.tailb ≤ x * 2 -/ linarith
  have h3 : 1 / x ^ 2 * (width ^ 2 / x) + Numerics.ratio x ^ 2 * (Numerics.ratio x ^ 6 / x) + 1 / x ^ 2 * (c / x ^ 8) ≤ Numerics.ratio x ^ 2 * (Numerics.tailc / Numerics.tailb) := by
    refine le_trans ?_ (mul_le_mul_of_nonneg_left k (by positivity))
    --> ⊢ … ≤ Numerics.ratio x ^ 2 * Numerics.farError X c
    refine le_trans (b := (2 * Numerics.ratio x / Numerics.tailb) ^ 2 * (width ^ 2 / X) + Numerics.ratio x ^ 2 * (Numerics.ratio X ^ 6 / X) + (2 * Numerics.ratio x / Numerics.tailb) ^ 2 * (c / X ^ 8)) ?_
      (le_of_eq (by rw [Numerics.farError, wd_eq]; /-> ⊢ (2 * Numerics.ratio x / Numerics.tailb) ^ 2 * (width ^ 2 / X) + Numerics.ratio x ^ 2 * (Numerics.ratio X ^ 6 / X) + (2 * Numerics.ratio x / Numerics.tailb) ^ 2 * (c / X ^ 8) = Numerics.ratio x ^ 2 * (4 * width ^ 2 / Numerics.tailb ^ 2 / X + Numerics.ratio X ^ 6 / X + 4 * c / Numerics.tailb ^ 2 / X ^ 8) -/ ring))
    --> ⊢ … ≤ (2 * Numerics.ratio x / Numerics.tailb) ^ 2 * (width ^ 2 / X) + Numerics.ratio x ^ 2 * (Numerics.ratio X ^ 6 / X) + (2 * Numerics.ratio x / Numerics.tailb) ^ 2 * (c / X ^ 8)
    have := ratio_anti H X0.le hx; /-> this : Numerics.ratio x ≤ Numerics.ratio X -/ gcongr
  have h4 : c / x ^ 10 = 1 / x ^ 2 * (c / x ^ 8) := by ring
  have h5 : Numerics.ratio x ^ 8 / x = Numerics.ratio x ^ 2 * (Numerics.ratio x ^ 6 / x) := by ring
  simp only [tail_eq, add_div, e, pot_eq, mul_div_right_comm _ (Numerics.ratio x ^ 2), neg_div]; rw [abs_le] at h1 hE; 
  --> hE : -(c / x ^ 10) ≤ E ∧ E ≤ c / x ^ 10
  --> h1 : -(1 / x ^ 2 * (width ^ 2 / x)) ≤ pair x - 1 / x ∧ pair x - 1 / x ≤ 1 / x ^ 2 * (width ^ 2 / x)
  --> ⊢ 0 ≤ pair x - (1 / x - Numerics.ratio x ^ 8 / x + -(Numerics.tailc / Numerics.tailb) * Numerics.ratio x ^ 2) - E ∧ pair x - (1 / x - Numerics.ratio x ^ 8 / x + Numerics.tailc / Numerics.tailb * Numerics.ratio x ^ 2) - E ≤ 0
  exact ⟨by linear_combination h1.1 + hE.2 + h3 + h4 + 2 * (by positivity : 0 ≤ Numerics.ratio x ^ 8 / x), by linear_combination h1.2 + hE.1 + h3 + h4⟩
lemma rest_nonneg {x} (h : 0 ≤ x) : 0 ≤ Numerics.rest x := by
  have a1 (i) (h : i < Numerics.size 1) := al_pos H (s := 1) (by omega) h
  --> a1 : ∀ i < Numerics.size 1, 0 < Numerics.al 1 i
  have a2 (i h) := (H.h23 i h).1
  --> a2 : ∀ i < Numerics.slown, 0 < Numerics.slowa i
  rcases lt_or_ge x (Numerics.grid Numerics.gridn) with l | l
  --> l : x < Numerics.grid Numerics.gridn
  · obtain ⟨i, a, b, c⟩ := grid_find H h l
    --> i : ℕ;  a : i < Numerics.gridn;  b : 0 ≤ Numerics.grid i
    --> c : x ∈ Set.Icc (Numerics.grid i) (Numerics.grid (i + 1))
    exact C2.nonneg (M := Numerics.restBend) ((smooth_C2 H _).sub (.add (.sum fun i h => .mul _ (cas_C2 (a1 i h) _)) (.sum fun i h => .mul _ (cas_C2 (a2 i h) _)))) b c (H.h25 i a)
  --> l : Numerics.grid Numerics.gridn ≤ x
  have x0 := ((b_pos H).trans_le H.h26).trans_le l
  --> x0 : 0 < x
  exact (far_bound H H.h26 l ((abs_add_le _ _).trans ((add_le_add (waves_far a1 x0 ..) (waves_far a2 x0 ..)).trans_eq (add_div ..).symm)) H.h27).1
lemma rest_area : IntegrableOn Numerics.rest (Set.Ioi 0) ∧ ∫ x in Set.Ioi 0, Numerics.rest x = Numerics.restArea := by
  have b := b_pos H
  --> b : 0 < Numerics.tailb
  have w {n} {a : ℕ → ℝ} (h : ∀ i < n, 0 < a i) (b c : ℕ → ℝ) : ∃ G : ℝ → ℝ, (∀ x, HasDerivAt G (∑ i ∈ range n, c i * Numerics.cas (a i) (b i) x) x) ∧
      Tendsto G atTop (𝓝 0) ∧ G 0 = -∑ i ∈ range n, c i * Numerics.int1 (a i) 0 (b i) := by
    refine ⟨fun x => ∑ i ∈ range n, -c i / (a i * a i + b i * b i) * (a i * cas (a i) (b i) x + b i * cas (a i) (-b i) x), fun x => .fun_sum fun i hi => ?_, ?_, ?_⟩
    --> x : ℝ;  i : ℕ;  hi : i ∈ range n
    --> ⊢ HasDerivAt (fun x => -c i / (a i * a i + b i * b i) * (a i * cas (a i) (b i) x + b i * cas (a i) (-b i) x)) (c i * Numerics.cas (a i) (b i) x) x
    · have := h i (mem_range.1 hi)
      --> this : 0 < a i
      exact ((((cas_der ..).const_mul _).add ((cas_der ..).const_mul _)).const_mul _).congr_deriv (by rw [neg_neg, cas_eq]; field_simp; /-> ⊢ -(c i * (a i * (-(a i * cas (a i) (b i) x) + b i * cas (a i) (-b i) x) + b i * (-(a i * cas (a i) (-b i) x) + -(b i * cas (a i) (b i) x)))) = c i * (a i ^ 2 + b i ^ 2) * cas (a i) (b i) x -/ ring)
    --> ⊢ Tendsto (fun x => ∑ i ∈ range n, -c i / (a i * a i + b i * b i) * (a i * cas (a i) (b i) x + b i * cas (a i) (-b i) x)) atTop (𝓝 0)
    · rw [← sum_const_zero (s := range n)]; refine tendsto_finset_sum _ fun i hi => ?_
      --> i : ℕ;  hi : i ∈ range n  ⊢ Tendsto (fun x => …) atTop (𝓝 0)
      have t (β) : Tendsto (cas (a i) β) atTop (𝓝 0) := squeeze_zero_norm' ((eventually_gt_atTop 0).mono fun x k => cas_far (h i (mem_range.1 hi)) k β)
        (tendsto_const_nhds.div_atTop (tendsto_pow_atTop (by omega)))
      simpa using (((t _).const_mul (a i)).add ((t _).const_mul (b i))).const_mul (-c i / (a i * a i + b i * b i))
    --> ⊢ (fun x => ∑ i ∈ range n, -c i / (a i * a i + b i * b i) * (a i * cas (a i) (b i) x + b i * cas (a i) (-b i) x)) 0 = …
    · rw [← sum_neg_distrib]; /-> ⊢ … = ∑ x ∈ range n, -(c x * Numerics.int1 (a x) 0 (b x)) -/ exact sum_congr rfl fun i _ => by simp [cas, Numerics.int1]; /-> i : ℕ;  x✝ : i ∈ range n  ⊢ -c i / (a i * a i + b i * b i) * (a i + b i) = -(c i * ((a i + b i) / (a i * a i + b i * b i))) -/ ring
  obtain ⟨G1, d1, l1, z1⟩ := w (fun i h => al_pos H (s := 1) (by omega) h) (Numerics.be 1) Numerics.used
  --> G1 : ℝ → ℝ
  --> d1 : ∀ (x : ℝ), HasDerivAt G1 (∑ i ∈ range (Numerics.size 1), Numerics.used i * Numerics.cas (Numerics.al 1 i) (Numerics.be 1 i) x) x
  --> l1 : Tendsto G1 atTop (𝓝 0)
  --> z1 : G1 0 = -∑ i ∈ range (Numerics.size 1), Numerics.used i * Numerics.int1 (Numerics.al 1 i) 0 (Numerics.be 1 i)
  obtain ⟨G2, d2, l2, z2⟩ := w (fun i h => (H.h23 i h).1) (fun _ => 0) Numerics.sloww
  --> G2 : ℝ → ℝ
  --> d2 : ∀ (x : ℝ), HasDerivAt G2 (∑ i ∈ range Numerics.slown, Numerics.sloww i * Numerics.cas (Numerics.slowa i) 0 x) x
  --> l2 : Tendsto G2 atTop (𝓝 0)
  --> z2 : G2 0 = -∑ i ∈ range Numerics.slown, Numerics.sloww i * Numerics.int1 (Numerics.slowa i) 0 0
  have d (x) (h : x ∈ Set.Ici 0) : HasDerivAt (fun x => ash x - Real.log (x + Numerics.tailb) + (∑ p ∈ range 7, Numerics.ratio x ^ (p + 1) / (p + 1) - Numerics.tailc * Numerics.ratio x ^ (0 + 1)) - (G1 x + G2 x)) (Numerics.rest x) x := by
    have h : 0 ≤ x := h
    refine ((((ash_der x).sub (((hasDerivAt_id' x).add_const _).log (by positivity))).add ((HasDerivAt.fun_sum fun p _ => (ratio_der H h p).div_const _).sub
      ((ratio_der H h 0).const_mul _))).sub ((d1 x).add (d2 x))).congr_deriv ?_
    --> ⊢ pair x - 1 / (x + Numerics.tailb) + (∑ i ∈ range 7, -(↑i + 1) / Numerics.tailb * Numerics.ratio x ^ (i + 1 + 1) / (↑i + 1) - Numerics.tailc * (-(↑0 + 1) / Numerics.tailb * Numerics.ratio x ^ (0 + 1 + 1))) - (∑ i ∈ range (Numerics.size 1), Numerics.used i * Numerics.cas (Numerics.al 1 i) (Numerics.be 1 i) x + ∑ i ∈ range Numerics.slown, Numerics.sloww i * Numerics.cas (Numerics.slowa i) 0 x) = Numerics.rest x
    rw [Numerics.rest, tail_eq, pot_eq, show 1 / (x + Numerics.tailb) = Numerics.ratio x / Numerics.tailb by unfold Numerics.ratio; /-> ⊢ 1 / (x + Numerics.tailb) = Numerics.tailb / (x + Numerics.tailb) / Numerics.tailb -/ field_simp]
    --> ⊢ pair x - Numerics.ratio x / Numerics.tailb + … - … = pair x - (∑ p ∈ range 8, Numerics.ratio x ^ (p + 1) + -Numerics.tailc * Numerics.ratio x ^ 2) / Numerics.tailb - (∑ i ∈ range (Numerics.size 1), Numerics.used i * Numerics.cas (Numerics.al 1 i) (Numerics.be 1 i) x + ∑ i ∈ range Numerics.slown, Numerics.sloww i * Numerics.cas (Numerics.slowa i) 0 x)
    simp only [sum_range_succ, sum_range_zero]; push_cast; ring
  have l := ((ash_lim Numerics.tailb).add ((tendsto_finset_sum (range 7) fun (p : ℕ) _ => (ratio_lim.pow (p + 1)).div_const (p + 1)).sub ((ratio_lim.pow (0 + 1)).const_mul Numerics.tailc))).sub (l1.add l2)
  --> l : Tendsto (fun x => ash x - Real.log (x + Numerics.tailb) + (∑ c ∈ range 7, Numerics.ratio x ^ (c + 1) / (↑c + 1) - Numerics.tailc * Numerics.ratio x ^ (0 + 1)) - (G1 x + G2 x)) atTop (𝓝 (Real.log 2 + (∑ c ∈ range 7, 0 ^ (c + 1) / (↑c + 1) - Numerics.tailc * 0 ^ (0 + 1)) - (0 + 0)))
  have p (x) (h : x ∈ Set.Ioi 0) := rest_nonneg H (x := x) (le_of_lt h)
  --> p : ∀ x ∈ Set.Ioi 0, 0 ≤ Numerics.rest x
  refine ⟨integrableOn_Ioi_deriv_of_nonneg' d p l, (integral_Ioi_of_hasDerivAt_of_nonneg' d p l).trans ?_⟩
  --> ⊢ Real.log 2 + (∑ c ∈ range 7, 0 ^ (c + 1) / (↑c + 1) - Numerics.tailc * 0 ^ (0 + 1)) - (0 + 0) - (ash 0 - Real.log (0 + Numerics.tailb) + (∑ p ∈ range 7, Numerics.ratio 0 ^ (p + 1) / (↑p + 1) - Numerics.tailc * Numerics.ratio 0 ^ (0 + 1)) - (G1 0 + G2 0)) = Numerics.restArea
  rw [Numerics.restArea, wd_eq, Real.log_div (by positivity) width_pos.ne', Real.log_mul (by positivity) b.ne']
  --> ⊢ … = Real.log 2 + Real.log Numerics.tailb - Real.log width - (363 / 140 - Numerics.tailc) - ∑ i ∈ range (Numerics.size 1), Numerics.used i * Numerics.int1 (Numerics.al 1 i) 0 (Numerics.be 1 i) - ∑ i ∈ range Numerics.slown, Numerics.sloww i * Numerics.int1 (Numerics.slowa i) 0 0
  norm_num [z1, z2, ratio_zero H, ash, width_pos.le, sum_range_succ]; /-> ⊢ Real.log 2 - (Real.log width - Real.log Numerics.tailb + (363 / 140 - Numerics.tailc) - (-… + -…)) = Real.log 2 + Real.log Numerics.tailb - Real.log width - (363 / 140 - Numerics.tailc) - ∑ i ∈ range (Numerics.size 1), Numerics.used i * Numerics.int1 (Numerics.al 1 i) 0 (Numerics.be 1 i) - ∑ i ∈ range Numerics.slown, Numerics.sloww i * Numerics.int1 (Numerics.slowa i) 0 0 -/ ring

lemma tail_bm (c) : BM fun t => Numerics.tail c |t| := .sum _ fun p _ => .mul (.const _) ⟨by unfold Numerics.ratio; fun_prop, 1, fun t => by
  --> ⊢ |(fun t => Numerics.ratio |t| ^ (p + 1)) t| ≤ 1
  have := ratio_pos H (abs_nonneg t); rw [abs_of_pos (by positivity)]; /-> this : 0 < Numerics.ratio |t|  ⊢ (fun t => Numerics.ratio |t| ^ (p + 1)) t ≤ 1 -/ exact pow_le_one₀ this.le (ratio_zero H ▸ ratio_anti H le_rfl (abs_nonneg t))⟩
omit H in
lemma cas_bm {α} (h : 0 < α) (β) : BM fun t => Numerics.cas α β |t| := ⟨(cas_cont α β).measurable.comp (by fun_prop), 1 * 2, fun t =>
  (cas_le ..).trans (by gcongr; /-> ⊢ Real.exp (-α * |t|) ≤ 1 -/ exact Real.exp_le_one_iff.2 (by nlinarith [abs_nonneg t]))⟩
def usedK (t : ℝ) : ℝ := ∑ i ∈ range (Numerics.size 1), Numerics.used i * Numerics.cas (Numerics.al 1 i) (Numerics.be 1 i) |t|
lemma usedK_bm : BM usedK := .sum _ fun _ h => .mul (.const _) (cas_bm (al_pos H (by omega) (mem_range.1 h)) _)
/-- The squares of the smeared densities add up to this potential. -/
lemma usedK_eq : usedK = fun y => 2 * ∑ k ∈ range (Numerics.size 1) ×ˢ range (Numerics.size 1), Numerics.weight k.1 k.2 * ∫ t, bf 1 k.1 (t - y) * bf 1 k.2 t := by
  let K (m n y) := ∫ t, bf 1 m (t - y) * bf 1 n t
  refine Continuous.ext_on (dense_compl_singleton 0) (by unfold usedK Numerics.cas; fun_prop) (.const_mul (continuous_finset_sum _ fun k hk => .const_mul ?_ _) _) fun y hy => ?_
  --> k : ℕ × ℕ;  hk : k ∈ range (Numerics.size 1) ×ˢ range (Numerics.size 1)
  --> ⊢ Continuous fun y => ∫ (t : ℝ), bf 1 k.1 (t - y) * bf 1 k.2 t
  · obtain ⟨_, b⟩ := (bf_good H 1 k.2).bdd
    --> w✝ : ℝ;  b : ∀ (x : ℝ), |bf 1 k.2 x| ≤ w✝
    exact continuous_iff_continuousAt.2 fun y => (bf_full H 1 (by grind)).1.tendsto le_rfl (fun _ => (bf_good H 1 _).1) (fun _ => b) fun _ => tendsto_const_nhds
  --> y : ℝ;  hy : y ∈ {0}ᶜ  ⊢ usedK y = …
  have d {m n y} (hm : m ∈ range (Numerics.size 1)) (hn : n ∈ range (Numerics.size 1)) (hy : y ≠ 0) :
      HasDerivAt (K m n) (-(∑ c ∈ range (Numerics.size 1), Numerics.slope 1 m c * K c n y) - Numerics.jump 1 m * bf 1 n y) y := by
    obtain ⟨_, b⟩ := (bf_good H 1 n).bdd
    --> b : ∀ (x : ℝ), |bf 1 n x| ≤ w✝
    have := (bf_full H 1 (mem_range.1 hm)).1.4 _ _ y (bf_good H 1 n).1 b ((bf_full H 1 (mem_range.1 hn)).1.3 y hy)
    --> this : HasDerivAt (fun y => ∫ (x : ℝ), bf 1 m (x - y) * bf 1 n x) ((-∫ (x : ℝ), (∑ c ∈ range (Numerics.size 1), Numerics.slope 1 m c * bf 1 c (x - y)) * bf 1 n x) - Numerics.jump 1 m * bf 1 n y) y
    rwa [int_comb _ (fun c _ => (bf_good H 1 c).shift y) (bf_good H 1 n)] at this
  have s (m n y) : K m n (-y) = K n m y := by simp only [K]; rw [← integral_sub_right_eq_self _ y]; /-> ⊢ ∫ (x : ℝ), bf 1 m (x - y - -y) * bf 1 n (x - y) ∂volume = ∫ (t : ℝ), bf 1 n (t - y) * bf 1 m t -/ simp [mul_comm]
  have e (m) (hm : m ∈ range (Numerics.size 1)) (n) (hn : n ∈ range (Numerics.size 1)) : (Numerics.storeF m n + Numerics.storeF n m) * ∑ c ∈ range (Numerics.size 1), Numerics.slope 1 m c * K c n y
      + (Numerics.storeF m n + Numerics.storeF n m) * ∑ c ∈ range (Numerics.size 1), Numerics.slope 1 n c * K m c y
      + (Numerics.storeF n m + Numerics.storeF m n) * Numerics.jump 1 m * bf 1 n y + (Numerics.storeF m n + Numerics.storeF n m) * Numerics.jump 1 n * bf 1 m (-y) = 0 := by
    have := (d hn hm (neg_ne_zero.2 hy)).comp y (hasDerivAt_neg y)
    --> this : HasDerivAt (K n m ∘ Neg.neg) ((-∑ c ∈ range (Numerics.size 1), Numerics.slope 1 n c * K c m (-y) - Numerics.jump 1 n * bf 1 m (-y)) * -1) y
    simp only [Function.comp_def, s] at this; /-> this : HasDerivAt (fun x => K m n x) ((-∑ x ∈ range (Numerics.size 1), Numerics.slope 1 n x * K m x y - Numerics.jump 1 n * bf 1 m (-y)) * -1) y -/ linear_combination (Numerics.storeF m n + Numerics.storeF n m) * this.unique (d hm hn hy)
  have e := sum_eq_zero fun m hm => sum_eq_zero (e m hm); simp only [sum_add_distrib] at e
  have k {a b c d a' b' c' d' : ℝ} (h : a + b + c + d = 0) (h1 : a = a') (h2 : b = b') (h3 : c = c') (h4 : d = d') : a' + b' + c' + d' = 0 := by linarith
  replace e := k e (sum_comm.trans ((sum_congr rfl fun _ _ => sum_assoc ..).trans sum_comm)) (sum_congr rfl fun _ _ => sum_assoc ..)
    (sum_comm.trans (sum_congr rfl fun _ _ => (sum_mul ..).symm)) (sum_congr rfl fun _ _ => (sum_mul ..).symm)
  have u : usedK y = 2 * (∑ n ∈ range (Numerics.size 1), (∑ m ∈ range (Numerics.size 1), (Numerics.storeF n m + Numerics.storeF m n) * Numerics.jump 1 m) * bf 1 n y
      + ∑ n ∈ range (Numerics.size 1), (∑ m ∈ range (Numerics.size 1), (Numerics.storeF n m + Numerics.storeF m n) * Numerics.jump 1 m) * bf 1 n (-y)) := by
    unfold bf; rw [sum_assoc, sum_assoc, ← sum_add_distrib, mul_sum]; refine sum_congr rfl fun i _ => ?_
    --> i : ℕ;  x✝ : i ∈ range (Numerics.size 1)  ⊢ (long)
    rcases lt_or_gt_of_ne hy with h | h <;> simp [ew, wave, side, h, h.not_gt, abs_of_pos, abs_of_neg, Numerics.used, cas_eq] <;> ring
  simp only [u, sum_product, Numerics.weight, one_mul, neg_mul, sum_neg_distrib, add_mul (∑ _ ∈ _, _), sum_add_distrib]; simp only [K] at e; linarith

/-- The rest of the repulsion costs little, and its tail keeps the electrons on the background. -/
lemma cou_ge {μ ε} (hμ : 0 < μ) (hε : 0 < ε) : ∃ l1 ≥ 0, ∀ᶠ n : ℕ in atTop, ∀ (x : Fin n → ℝ) a b, 0 ≤ a → a + l1 ≤ b → b ≤ spacing * n →
    1 / 2 * DD (jelly n) x usedK + -μ * ∑ i, box a b (x i) + ((μ / spacing - ε) * (b - l1 - a) - n * ((1 / width - Numerics.rest 0) / 2 + 1 / spacing * Numerics.restArea + ε)) ≤ cou n x := by
  have B := b_pos H; have S := spacing_pos
  --> B : 0 < Numerics.tailb;  S : 0 < spacing
  obtain ⟨I, I0, eI⟩ : ∃ I, 0 < I ∧ ε = μ ^ 2 / I / 2 := ⟨μ ^ 2 / ε / 2, by positivity, by field_simp⟩
  obtain ⟨l1, hl, lg⟩ : ∃ l1, Numerics.tailb ≤ l1 ∧ Real.log (l1 / Numerics.tailb) = 4 * I :=
    ⟨Real.exp (4 * I) * Numerics.tailb, le_mul_of_one_le_left B.le (Real.one_le_exp (by positivity)), by simp [B.ne']⟩
  have p (t) := rest_nonneg H (abs_nonneg t)
  --> p : ∀ (t : ℝ), 0 ≤ Numerics.rest |t|
  have j (n t) : 0 ≤ jelly n t ∧ jelly n t ≤ 1 / spacing := by simp only [jelly, box, Set.indicator]; /-> ⊢ (0 ≤ 1 / spacing * if t ∈ Set.Ioc 0 (spacing * ↑n) then 1 t else 0) ∧ (1 / spacing * if t ∈ Set.Ioc 0 (spacing * ↑n) then 1 t else 0) ≤ 1 / spacing -/ split_ifs <;> simp [S.le]
  have i : Integrable fun t => Numerics.rest |t| := by
    have := (integrable_indicator_iff measurableSet_Ioi).2 (rest_area H).1
    --> this : Integrable ((Set.Ioi 0).indicator Numerics.rest) volume
    refine (this.add this.comp_neg).congr ((Measure.ae_ne volume 0).mono fun t h => ?_)
    --> t : ℝ;  h : t ≠ 0
    --> ⊢ ((Set.Ioi 0).indicator Numerics.rest + fun t => (Set.Ioi 0).indicator Numerics.rest (-t)) t = (fun t => Numerics.rest |t|) t
    rcases lt_or_gt_of_ne h with h | h <;> simp [h, h.le, abs_of_pos, abs_of_neg]
  obtain ⟨R, hR, R0⟩ := (((intervalIntegral_tendsto_integral i tendsto_neg_atTop_atBot tendsto_id).const_mul (1 / spacing)).eventually_const_lt
    (u := 1 / spacing * (2 * Numerics.restArea) - ε) (by rw [integral_comp_abs, (rest_area H).2]; linarith) |>.and (eventually_gt_atTop 0)).exists
  --> R : ℝ
  --> hR : 1 / spacing * (2 * Numerics.restArea) - ε < 1 / spacing * ∫ (x : ℝ) in -R..id R, Numerics.rest |x|
  --> R0 : 0 < R
  rw [id, intervalIntegral.integral_of_le (by linarith), ← int_box] at hR
  --> hR : 1 / spacing * (2 * Numerics.restArea) - ε < 1 / spacing * ∫ (x : ℝ), box (-R) R x * Numerics.rest |x|
  generalize hA : 1 / spacing * ∫ t, box (-R) R t * Numerics.rest |t| = A at hR
  --> A : ℝ;  hA : 1 / spacing * ∫ (t : ℝ), box (-R) R t * Numerics.rest |t| = A
  --> hR : 1 / spacing * (2 * Numerics.restArea) - ε < A
  refine ⟨l1, by linarith, ?_⟩
  --> ⊢ ∀ᶠ (n : ℕ) in atTop, ∀ (x : Fin n → ℝ) (a b : ℝ), 0 ≤ a → a + l1 ≤ b → b ≤ spacing * ↑n → 1 / 2 * DD (jelly n) x usedK + -μ * ∑ i, box a b (x i) + ((μ / spacing - ε) * (b - l1 - a) - ↑n * ((1 / width - Numerics.rest 0) / 2 + 1 / spacing * Numerics.restArea + ε)) ≤ cou n x
  filter_upwards [(tendsto_natCast_atTop_atTop.const_mul_atTop S).eventually_ge_atTop (2 * R),
    (tendsto_natCast_atTop_atTop.const_mul_atTop hε).eventually_ge_atTop (2 * R * A / spacing)] with n n1 n2 x a b h0 hab hb
  --> n : ℕ;  n1 : 2 * R ≤ spacing * ↑n;  n2 : 2 * R * A / spacing ≤ ε * ↑n;  x : Fin n → ℝ;  a b : ℝ
  --> h0 : 0 ≤ a;  hab : a + l1 ≤ b;  hb : b ≤ spacing * ↑n
  have g := jelly_good n
  --> g : Good (jelly n)
  have bs (i) (h : i ∈ range Numerics.slown) := cas_bm (H.h23 i (mem_range.1 h)).1 0
  --> bs : ∀ i ∈ range Numerics.slown, BM fun t => Numerics.cas (Numerics.slowa i) 0 |t|
  have b3 : BM fun t => ∑ i ∈ range Numerics.slown, Numerics.sloww i * Numerics.cas (Numerics.slowa i) 0 |t| := .sum _ fun i h => .mul (.const _) (bs i h)
  have b4 : BM fun t => Numerics.rest |t| := (((pot_eq ▸ pair_bm).comp (by fun_prop)).sub (tail_bm H _)).sub ((usedK_bm H).add b3)
  have e : pair = fun t => usedK t + Numerics.tail (-Numerics.tailc) |t| + ∑ i ∈ range Numerics.slown, Numerics.sloww i * Numerics.cas (Numerics.slowa i) 0 |t| + Numerics.rest |t| := by
    ext t; simp only [Numerics.rest, usedK, pot_eq, pair, sq_abs]; /-> t : ℝ  ⊢ (long) -/ ring
  rw [cou_eq, e, DD_add g x (((usedK_bm H).add (tail_bm H _)).add b3) b4, DD_add g x ((usedK_bm H).add (tail_bm H _)) b3, DD_add g x (usedK_bm H) (tail_bm H _), DD_sum g x _ bs]
  --> ⊢ … ≤ (((DD (jelly n) x usedK + DD (jelly n) x fun t => Numerics.tail (-Numerics.tailc) |t|) + ∑ i ∈ range Numerics.slown, Numerics.sloww i * DD (jelly n) x fun t => Numerics.cas (Numerics.slowa i) 0 |t|) + DD (jelly n) x fun t => Numerics.rest |t|) / 2 - ↑n / width / 2
  have h3 : 0 ≤ ∑ i ∈ range Numerics.slown, Numerics.sloww i * DD (jelly n) x fun t => Numerics.cas (Numerics.slowa i) 0 |t| := sum_nonneg fun i hi => by
    --> i : ℕ;  hi : i ∈ range Numerics.slown
    --> ⊢ 0 ≤ Numerics.sloww i * DD (jelly n) x fun t => Numerics.cas (Numerics.slowa i) 0 |t|
    obtain ⟨p, q⟩ := H.h23 i (mem_range.1 hi); generalize Numerics.slowa i = α at p
    --> q : 0 ≤ Numerics.sloww i;  α : ℝ;  p : 0 < α
    --> ⊢ 0 ≤ Numerics.sloww i * DD (jelly n) x fun t => Numerics.cas α 0 |t|
    refine mul_nonneg q ?_; simp only [Numerics.cas, zero_mul, Real.cos_zero, Real.sin_zero, add_zero, mul_one]
    --> ⊢ 0 ≤ DD (jelly n) x fun t => Real.exp (-α * |t|)
    have d (x) := (hasDerivAt_const_mul (x := x) (-α)).exp
    --> d : ∀ (x : ℝ), HasDerivAt (fun x => Real.exp (-α * x)) (Real.exp (-α * x) * -α) x
    refine (DD_convex g x (m := fun x => Real.exp (-α * x) * -α * -α) (fun x _ => ⟨d x, (d x).mul_const _, by simp only [mul_neg, neg_mul, neg_neg]; positivity⟩) (by fun_prop) (fun x => ?_) 0 0).1
    --> x : ℝ  ⊢ Tendsto (fun l => Real.exp (-α * l) * -α * (l - x) - Real.exp (-α * l)) atTop (𝓝 0)
    have t (s) := tendsto_rpow_mul_exp_neg_mul_atTop_nhds_zero s α p
    --> t : ∀ (s : ℝ), Tendsto (fun x => x ^ s * Real.exp (-α * x)) atTop (𝓝 0)
    convert ((t 1).const_mul (-α)).add ((t 0).const_mul (α * x - 1)) using 2 <;> simp; /-> ⊢ -(Real.exp (-(α * x✝)) * α * (x✝ - x)) - Real.exp (-(α * x✝)) = -(α * (x✝ * Real.exp (-(α * x✝)))) + (α * x - 1) * Real.exp (-(α * x✝)) -/ ring
  have h4 : n * Numerics.rest 0 - (2 * (n * (1 / spacing * Numerics.restArea + ε))) ≤ DD (jelly n) x fun t => Numerics.rest |t| := by
    have j := j n
    --> j : ∀ (t : ℝ), 0 ≤ jelly n t ∧ jelly n t ≤ 1 / spacing
    have k (a) : ∫ t, Numerics.rest |t - a| * jelly n t ≤ 1 / spacing * (2 * Numerics.restArea) := by
      rw [← (rest_area H).2, ← integral_comp_abs, ← integral_sub_right_eq_self (fun t => Numerics.rest |t|) a, mul_comm, ← integral_mul_const]
      --> ⊢ ∫ (t : ℝ), Numerics.rest |t - a| * jelly n t ≤ ∫ (a_1 : ℝ), Numerics.rest |a_1 - a| * (1 / spacing) ∂volume
      exact integral_mono_of_nonneg (.of_forall fun t => mul_nonneg (p _) (j t).1) ((i.comp_sub_right a).mul_const _) (.of_forall fun t => mul_le_mul_of_nonneg_left (j t).2 (p _))
    have k := sum_le_sum (s := univ) fun i _ => k (x i); simp only [sum_const, card_univ, Fintype.card_fin, nsmul_eq_mul] at k
    --> k : ∑ i, ∫ (t : ℝ), Numerics.rest |t - x i| * jelly n t ≤ ↑n * (1 / spacing * (2 * Numerics.restArea))
    have k2 := sum_le_sum (s := univ) fun i hi => single_le_sum (fun j _ => p (x j - x i)) hi
    --> k2 : ∑ i, Numerics.rest |x i - x i| ≤ ∑ i, ∑ x_1, Numerics.rest |x x_1 - x i|
    simp only [sub_self, abs_zero, sum_const, card_univ, Fintype.card_fin, nsmul_eq_mul] at k2
    --> k2 : ↑n * Numerics.rest 0 ≤ ∑ i, ∑ x_1, Numerics.rest |x x_1 - x i|
    have full {t} (h : t ∈ Set.Ioc 0 (spacing * n)) : jelly n t = 1 / spacing := by simp only [jelly, box, Set.indicator_of_mem h, Pi.one_apply, mul_one]
    have k3 : ∫ a, box R (spacing * n - R) a * (A * (1 / spacing)) ≤ ∫ a, (∫ t, Numerics.rest |t - a| * jelly n t) * jelly n a := by
      refine integral_mono ((box_good ..).int.mul_const _) ((conv_bm g b4).int g.int) fun a => ?_
      --> h0 : 0 ≤ a✝;  hab : a✝ + l1 ≤ b
      --> ⊢ box R (spacing * ↑n - R) a * (A * (1 / spacing)) ≤ (∫ (t : ℝ), Numerics.rest |t - a| * jelly n t) * jelly n a
      by_cases h : a ∈ Set.Ioc R (spacing * n - R); swap
      --> h : a ∉ Set.Ioc R (spacing * ↑n - R)
      · simp only [box, Set.indicator_of_notMem h, zero_mul]; /-> ⊢ 0 ≤ (∫ (t : ℝ), Numerics.rest |t - a| * jelly n t) * jelly n a -/ exact mul_nonneg (integral_nonneg fun t => mul_nonneg (p _) (j t).1) (j a).1
      --> h : a ∈ Set.Ioc R (spacing * ↑n - R)
      simp only [show box R (spacing * n - R) a = 1 from Set.indicator_of_mem h _, full (t := a) (by grind), one_mul]; gcongr ?_ * _
      --> ⊢ A ≤ ∫ (t : ℝ), Numerics.rest |t - a| * jelly n t
      rw [← hA, ← integral_const_mul, ← integral_sub_right_eq_self _ a]
      --> ⊢ ∫ (x : ℝ), 1 / spacing * (box (-R) R (x - a) * Numerics.rest |x - a|) ∂volume ≤ …
      refine integral_mono ((((box_good ..).bm.int i).const_mul _).comp_sub_right a) ((b4.comp (measurable_sub_const a)).int g.int) fun t => ?_
      --> t : ℝ
      --> ⊢ 1 / spacing * (box (-R) R (t - a) * Numerics.rest |t - a|) ≤ Numerics.rest |t - a| * jelly n t
      simp only [box, Set.indicator]; split_ifs with l
      --> l : t - a ∈ Set.Ioc (-R) R
      --> ⊢ 1 / spacing * (1 (t - a) * Numerics.rest |t - a|) ≤ Numerics.rest |t - a| * jelly n t
      · rw [full (by grind), Pi.one_apply]; /-> ⊢ 1 / spacing * (1 * Numerics.rest |t - a|) ≤ Numerics.rest |t - a| * (1 / spacing) -/ linarith
      --> l : t - a ∉ Set.Ioc (-R) R
      --> ⊢ 1 / spacing * (0 * Numerics.rest |t - a|) ≤ Numerics.rest |t - a| * jelly n t
      · simpa using mul_nonneg (p (t - a)) (j t).1
    rw [int_box, setIntegral_const, Real.volume_real_Ioc_of_le (by linarith), smul_eq_mul,
      show (spacing * n - R - R) * (A * (1 / spacing)) = n * A - 2 * R * A / spacing by field_simp; ring] at k3
    --> k3 : ↑n * A - 2 * R * A / spacing ≤ ∫ (a : ℝ), (∫ (t : ℝ), Numerics.rest |t - a| * jelly n t) * jelly n a
    have k4 := mul_le_mul_of_nonneg_left hR.le (Nat.cast_nonneg n)
    --> k4 : ↑n * (1 / spacing * (2 * Numerics.restArea) - ε) ≤ ↑n * A
    rw [DD_eq g x b4 fun a b => by rw [abs_sub_comm]]; /-> ⊢ … ≤ (∑ i, ∑ j, Numerics.rest |x j - x i| - 2 * ∑ i, ∫ (t : ℝ), Numerics.rest |t - x i| * jelly n t) + ∫ (a : ℝ), (∫ (t : ℝ), Numerics.rest |t - a| * jelly n t) * jelly n a -/ linarith
  obtain ⟨c, hc⟩ : ∃ c, c = 2 * (μ / I) * (1 / spacing * (b - l1 - a) - ∑ i, box a b (x i)) - (μ / I) ^ 2 * (b - l1 - a) := ⟨_, rfl⟩
  have h2 : I * c ≤ DD (jelly n) x fun t => Numerics.tail (-Numerics.tailc) |t| := by
    let A (p : ℕ) := (if p = 1 then 1 + -Numerics.tailc else 1) / Numerics.tailb
    let m (p : ℕ) (x) := A p * ((p + 1) * (p + 2) / Numerics.tailb ^ 2 * Numerics.ratio x ^ (p + 3))
    have m0 {x} (h : 0 ≤ x) (p) (_ : p ∈ range 8) : 0 ≤ m p x := by
      have := ratio_pos H h; /-> this : 0 < Numerics.ratio x -/ exact mul_nonneg (div_nonneg (by split_ifs <;> linarith [H.h0.2.2.2.2]) B.le) (by positivity)
    refine le_trans (le_of_eq ?_) ((DD_convex g x (u := Numerics.tail (-Numerics.tailc)) (u' := fun x => ∑ p ∈ range 8, A p * (-(p + 1) / Numerics.tailb * Numerics.ratio x ^ (p + 1 + 1))) (m := fun x => ∑ p ∈ range 8, m p x)
      (fun x h => ⟨.fun_sum fun p _ => (ratio_der H h p).const_mul _, .fun_sum fun p _ => (((ratio_der H h _).const_mul _).const_mul _).congr_deriv (by simp only [m]; push_cast; ring),
        sum_nonneg (m0 h)⟩) (by simp only [m, Numerics.ratio]; fun_prop) (fun x => ?_) Numerics.tailb l1).2 (fun l => c / 4 * l⁻¹) ?_ fun l h => ?_)
    --> ⊢ I * c = ∫ (l : ℝ) in Set.Ioc Numerics.tailb l1, c / 4 * l⁻¹
    · rw [integral_const_mul, ← intervalIntegral.integral_of_le hl, integral_inv_of_pos B (by linarith), lg]; /-> ⊢ I * c = c / 4 * (4 * I) -/ ring
    --> h3 : 0 ≤ ∑ i ∈ range Numerics.slown, Numerics.sloww i * DD (jelly n) x✝ …
    --> h4 : … ≤ DD (jelly n) x✝ fun t => Numerics.rest |t|
    --> hc : c = 2 * (μ / I) * (1 / spacing * (b - l1 - a) - ∑ i, box a b (x✝ i)) - (μ / I) ^ 2 * (b - l1 - a)
    --> x : ℝ
    --> ⊢ Tendsto (fun l => (∑ p ∈ range 8, A p * (-(↑p + 1) / Numerics.tailb * Numerics.ratio l ^ (p + 1 + 1))) * (l - x) - Numerics.tail (-Numerics.tailc) l) atTop (𝓝 0)
    · have t := (Continuous.tendsto' (f := fun r => ∑ p ∈ range 8, A p * r ^ (p + 1) * (-(p + 1) / Numerics.tailb * (Numerics.tailb - r * (x + Numerics.tailb)) - 1)) (by fun_prop) 0 0 (by simp)).comp ratio_lim
      --> t : Tendsto ((fun r => ∑ p ∈ range 8, A p * r ^ (p + 1) * (-(↑p + 1) / Numerics.tailb * (Numerics.tailb - r * (x + Numerics.tailb)) - 1)) ∘ Numerics.ratio) atTop (𝓝 0)
      refine t.congr' ((eventually_gt_atTop 0).mono fun l h => ?_)
      --> l : ℝ;  h : 0 < l
      --> ⊢ ((fun r => ∑ p ∈ range 8, A p * r ^ (p + 1) * (-(↑p + 1) / Numerics.tailb * (Numerics.tailb - r * (x + Numerics.tailb)) - 1)) ∘ Numerics.ratio) l = … l
      have : Numerics.tailb - Numerics.ratio l * (x + Numerics.tailb) = Numerics.ratio l * (l - x) := by unfold Numerics.ratio; field_simp; /-> ⊢ l + Numerics.tailb - (x + Numerics.tailb) = l - x -/ ring
      simp only [Function.comp, this, Numerics.tail, sum_mul, ← sum_sub_distrib, A]; exact sum_congr rfl fun _ _ => by ring
    --> ⊢ Integrable (fun l => c / 4 * l⁻¹) (volume.restrict (Set.Ioc Numerics.tailb l1))
    · exact ((ContinuousOn.integrableOn_Icc (continuousOn_id.inv₀ fun l h => (B.trans_le h.1).ne')).mono_set Set.Ioc_subset_Icc_self).const_mul _
    --> l : ℝ;  h : l ∈ Set.Ioc Numerics.tailb l1
    --> ⊢ c / 4 * l⁻¹ ≤ (∑ p ∈ range 8, m p l) * DD (jelly n) x (tri l)
    · have l0 := B.trans h.1
      --> l0 : 0 < l
      have k := DD_tri_ge g x (a := a) (b := b - l1) (ρ := 1 / spacing) (t := μ / I) l0.le h.2 (by linarith) (by positivity) fun y hy => by
        --> y : ℝ;  hy : y ∈ Set.Ioc a (b - l1 + l1)  ⊢ jelly n y = 1 / spacing
        simp only [jelly, box, Set.indicator_of_mem (show y ∈ Set.Ioc 0 (spacing * n) by grind), Pi.one_apply, mul_one]
      --> k : l ^ 2 * (2 * (μ / I) * (1 / spacing * (b - l1 - a) - ∑ i, box a (b - l1 + l1) (x i)) - (μ / I) ^ 2 * (b - l1 - a)) ≤ DD (jelly n) x (tri l)
      rw [sub_add_cancel, ← hc] at k
      --> k : l ^ 2 * c ≤ DD (jelly n) x (tri l)
      have q : 2 / (l + l) ^ 3 ≤ ∑ p ∈ range 8, m p l := le_trans (b := 2 / (l + Numerics.tailb) ^ 3) (by gcongr; /-> ⊢ Numerics.tailb ≤ l -/ exact h.1.le)
        (le_trans (le_of_eq (by norm_num [m, A, Numerics.ratio]; field_simp)) (single_le_sum (m0 l0.le) (mem_range.2 (by omega : 0 < 8))))
      exact le_trans (le_trans (le_of_eq (by field_simp; ring)) (mul_le_mul_of_nonneg_left k (by positivity))) (mul_le_mul_of_nonneg_right q (DD_tri_nonneg g x l))
  have : I * c = 2 * (-μ * ∑ i, box a b (x i) + (μ / spacing - ε) * (b - l1 - a)) := by rw [hc, eI]; field_simp; /-> ⊢ I * 2 * (b - l1 - a - spacing * ∑ i, box a b (x i)) - μ * spacing * (b - l1 - a) = -(I * 2 * spacing * ∑ i, box a b (x i)) + (b - l1 - a) * (I * 2 - μ * spacing) -/ ring
  linear_combination (h2 + h3 + h4 - this) / 2

end W
end

/-! ## The lower bound -/
noncomputable section
namespace W
open Finset Filter Topology

lemma Ex_integral {N} {U : (Fin N → ℝ) → ℝ → ℝ} {C} (m : Measurable fun p : (Fin N → ℝ) × ℝ => U p.1 p.2) (i : ∀ x, Integrable (U x))
    (b : ∀ x, ∫ y, |U x y| ≤ C) (F : V) : Integrable (fun y => Ex F (U · y)) ∧ ∫ y, Ex F (U · y) = Ex F fun x => ∫ y, U x y := by
  have m' : Measurable fun p : (Fin N → X) × ℝ => U (pos p.1) p.2 := m.comp (f := fun p : (Fin N → X) × ℝ => (pos p.1, p.2)) (by fun_prop)
  have j : Integrable (Function.uncurry fun z y => U (pos z) y * (F.f N z * F.f N z)) (volume.prod volume) := by
    refine (integrable_prod_iff (m'.mul (((F.meas N).mul (F.meas N)).comp measurable_fst)).aestronglyMeasurable).2 ⟨.of_forall fun z => (i (pos z)).mul_const (F.f N z * F.f N z), ?_⟩
    --> ⊢ Integrable (fun x => ∫ (y : ℝ), ‖((fun p => U (pos p.1) p.2) * (F.f N * F.f N) ∘ Prod.fst) (x, y)‖ ∂volume) volume
    change Integrable fun z => ∫ y, ‖U (pos z) y * (F.f N z * F.f N z)‖
    simp only [norm_mul (U _ _), integral_mul_const]
    --> ⊢ Integrable (fun z => (∫ (a : ℝ), ‖U (pos z) a‖) * ‖F.f N z * F.f N z‖) volume
    exact BM.int ⟨m'.norm.stronglyMeasurable.integral_prod_right'.measurable, C, fun z => (abs_of_nonneg (integral_nonneg fun _ => norm_nonneg _)).trans_le (b _)⟩ (V.int ..).norm
  refine ⟨j.integral_prod_right.div_const _, ?_⟩
  --> ⊢ (∫ (y : ℝ), Ex F fun x => U x y) = Ex F fun x => ∫ (y : ℝ), U x y
  simp only [Ex, integral_div]; rw [← integral_integral_swap j]; /-> ⊢ (∫ (x : Fin N → X) (y : ℝ), U (pos x) y * (F.f N x * F.f N x)) / ↑N.factorial = (∫ (z : Fin N → X), (∫ (y : ℝ), U (pos z) y) * (F.f N z * F.f N z)) / ↑N.factorial -/ simp only [integral_mul_const]
lemma Ex_sum {N ι} (s : Finset ι) {U : ι → (Fin N → ℝ) → ℝ} (h : ∀ i, BM (U i)) (F) : Ex F (fun x => ∑ i ∈ s, U i x) = ∑ i ∈ s, Ex F (U i) := by
  simp only [Ex, sum_mul, integral_finset_sum s fun i _ => (h i).ex F, sum_div]

lemma St.int_FF (s : St) {N} (l : Level N s.Ψ) : Integrable (fun y => D2 (Numerics.size 1) Numerics.weight (s.FF y)) ∧
    ∫ y, D2 (Numerics.size 1) Numerics.weight (s.FF y) = 1 / 2 * Ex s.Ψ fun x : Fin N → ℝ => DD s.bg x usedK := by
  have g (m) := bf_good s.H 1 m
  --> g : ∀ (m : ℕ), Good (bf 1 m)
  have k (m n) : Integrable (fun y => s.FF y m n) ∧ ∫ y, s.FF y m n = Ex s.Ψ fun x : Fin N → ℝ => DD s.bg x fun y => ∫ t, bf 1 m (t - y) * bf 1 n t := by
    have mm (m) : Measurable fun p : (Fin N → ℝ) × ℝ => Q s.bg p.1 fun t => bf 1 m (t - p.2) := Q_meas s.good measurable_fst ((g m).1.comp (by fun_prop))
    obtain ⟨C, b⟩ := (g n).bdd
    --> C : ℝ;  b : ∀ (x : ℝ), |bf 1 n x| ≤ C
    have ga : Good fun t => -|s.bg t| := ⟨s.good.1.abs.neg, by simpa using s.good.2⟩
    have := Ex_integral (U := fun x y => Q s.bg x (fun t => bf 1 m (t - y)) * Q s.bg x fun t => bf 1 n (t - y)) ((mm m).mul (mm n))
      (C := (∫ t, |bf 1 m t|) * (N + ∫ t, |s.bg t|) * (C * (N + ∫ t, |s.bg t|))) (fun x => (DD_conv s.good x (g m) (g n)).1) (fun x => by
        --> x : Fin N → ℝ
        --> ⊢ ∫ (y : ℝ), |(Q s.bg x fun t => bf 1 m (t - y)) * Q s.bg x fun t => bf 1 n (t - y)| ≤ (∫ (t : ℝ), |bf 1 m t|) * (↑N + ∫ (t : ℝ), |s.bg t|) * (C * (↑N + ∫ (t : ℝ), |s.bg t|))
        have q := Q_int ga x (F := fun a y => |bf 1 m (a - y)|) 1 ((g m).1.comp (by fun_prop)).abs (g m).int.abs (by simp)
        --> q : Integrable (fun t => Q (fun t => -|s.bg t|) x fun x => |bf 1 m (x - t)|) volume ∧ (∫ (t : ℝ), Q (fun t => -|s.bg t|) x fun x => |bf 1 m (x - t)|) = Q (fun t => -|s.bg t|) x fun a => ∫ (t : ℝ), |bf 1 m (a - t)|
        refine (integral_mono (DD_conv s.good x (g m) (g n)).1.abs (q.1.mul_const _) fun y => abs_mul_le ?_ (Q_le s.good x fun _ => b _)).trans_eq ?_
        --> y : ℝ  ⊢ |Q s.bg x fun t => bf 1 m (t - y)| ≤ Q (fun t => -|s.bg t|) x fun x => |bf 1 m (x - y)|
        · simp only [Q, mul_neg, integral_neg, sub_neg_eq_add, ← abs_mul]
          --> ⊢ |∑ x_1, bf 1 m (x x_1 - y) - ∫ (t : ℝ), bf 1 m (t - y) * s.bg t| ≤ ∑ x_1, |bf 1 m (x x_1 - y)| + ∫ (a : ℝ), |bf 1 m (a - y) * s.bg a|
          exact (abs_sub _ _).trans (add_le_add (abs_sum_le_sum_abs _ _) abs_integral_le_integral_abs)
        --> ⊢ ∫ (x_1 : ℝ), (Q (fun t => -|s.bg t|) x fun x => |bf 1 m (x - x_1)|) * (C * (↑N + ∫ (t : ℝ), |s.bg t|)) = …
        · rw [integral_mul_const, q.2]; simp only [integral_sub_left_eq_self fun t => |bf 1 m t|]; congr 1; simp [Q, integral_const_mul, integral_neg]; ring) s.Ψ
    --> this : Integrable (fun y => Ex s.Ψ fun x => (Q s.bg x fun t => bf 1 m (t - y)) * Q s.bg x fun t => bf 1 n (t - y)) volume ∧ (∫ (y : ℝ), Ex s.Ψ fun x => (Q s.bg x fun t => bf 1 m (t - y)) * Q s.bg x fun t => bf 1 n (t - y)) = Ex s.Ψ fun x => ∫ (y : ℝ), (Q s.bg x fun t => bf 1 m (t - y)) * Q s.bg x fun t => bf 1 n (t - y)
    simp only [(DD_conv s.good _ (g m) (g n)).2] at this
    --> this : … ∧ … = Ex s.Ψ fun x => DD s.bg x fun y => ∫ (t : ℝ), bf 1 m (t - y) * bf 1 n t
    have e (y) : s.FF y m n = Ex s.Ψ fun x : Fin N → ℝ => Q s.bg x (fun t => bf 1 m (t - y)) * Q s.bg x fun t => bf 1 n (t - y) := by
      simp only [St.FF, ipk_def, Finset.univ_unique, sum_singleton, St.Φ, St.ip_P, l.ip]
      --> ⊢ lev N s.Ψ ((s.P y m) ((s.P y n) s.Ψ)) / ↑N.factorial = …
      simp only [lev, St.P, Phi_f ((g _).shift y), Ex, Q, pos]; congr 2; ext z; /-> z : Fin N → X  ⊢ s.Ψ.f N z * ((∑ i, bf 1 m ((z i).1 - y) - ∫ (x : ℝ), bf 1 m (x - y) * s.bg x) * ((∑ i, bf 1 n ((z i).1 - y) - ∫ (x : ℝ), bf 1 n (x - y) * s.bg x) * s.Ψ.f N z)) = (∑ i, bf 1 m ((z i).1 - y) - ∫ (x : ℝ), bf 1 m (x - y) * s.bg x) * (∑ i, bf 1 n ((z i).1 - y) - ∫ (x : ℝ), bf 1 n (x - y) * s.bg x) * (s.Ψ.f N z * s.Ψ.f N z) -/ ring
    simpa only [e] using this
  simp only [D2, ← sum_product']
  --> ⊢ Integrable (fun y => ∑ x ∈ range (Numerics.size 1) ×ˢ range (Numerics.size 1), Numerics.weight x.1 x.2 * s.FF y x.1 x.2) volume ∧ ∫ (y : ℝ), ∑ x ∈ range (Numerics.size 1) ×ˢ range (Numerics.size 1), Numerics.weight x.1 x.2 * s.FF y x.1 x.2 = …
  refine ⟨integrable_finset_sum _ fun _ _ => (k ..).1.const_mul _, ?_⟩
  --> ⊢ ∫ (y : ℝ), ∑ x ∈ range (Numerics.size 1) ×ˢ range (Numerics.size 1), Numerics.weight x.1 x.2 * s.FF y x.1 x.2 = 1 / 2 * Ex s.Ψ fun x => DD s.bg x usedK
  rw [integral_finset_sum _ fun _ _ => (k ..).1.const_mul _, usedK_eq s.H]
  --> ⊢ ∑ i ∈ …, ∫ (a : ℝ), Numerics.weight i.1 i.2 * s.FF a i.1 i.2 = 1 / 2 * Ex s.Ψ fun x => DD s.bg x fun y => 2 * ∑ k ∈ range (Numerics.size 1) ×ˢ range (Numerics.size 1), Numerics.weight k.1 k.2 * ∫ (t : ℝ), bf 1 k.1 (t - y) * bf 1 k.2 t
  simp only [DD_mul, DD_sum s.good _ _ fun (k : ℕ × ℕ) _ => conv_bm' (g k.1) (g k.2), Ex_mul, integral_const_mul, (k ..).2]
  --> ⊢ (∑ x ∈ …, Numerics.weight x.1 x.2 * Ex s.Ψ fun x_1 => DD s.bg x_1 fun y => ∫ (t : ℝ), bf 1 x.1 (t - y) * bf 1 x.2 t) = 1 / 2 * (2 * Ex s.Ψ fun x => ∑ i ∈ …, Numerics.weight i.1 i.2 * DD s.bg x fun y => ∫ (t : ℝ), bf 1 i.1 (t - y) * bf 1 i.2 t)
  rw [Ex_sum _ fun _ => .mul (.const _) (DD_bm s.good (conv_bm' (g _) (g _)))]; simp only [Ex_mul]; /-> ⊢ … = 1 / 2 * (2 * ∑ x ∈ …, Numerics.weight x.1 x.2 * Ex s.Ψ fun x_1 => DD s.bg x_1 fun y => ∫ (t : ℝ), bf 1 x.1 (t - y) * bf 1 x.2 t) -/ ring
lemma St.int_ρ (s : St) {N} (l : Level N s.Ψ) (a b) : IntegrableOn s.ρ (Set.Ioc a b) ∧
    ∫ y in Set.Ioc a b, s.ρ y = Ex s.Ψ fun x : Fin N → ℝ => ∑ i, box a b (x i) := by
  have e : s.ρ = fun y => ∑ σ, ip (psi y σ s.Ψ) (psi y σ s.Ψ) := funext fun y => ipk_def ..
  obtain ⟨i, k⟩ := ip_dG (box_good a b) s.Ψ s.Ψ
  --> i : ∀ (σ : Fin 2), Integrable (fun x => box a b x * (ip ((psi x σ) s.Ψ)) ((psi x σ) s.Ψ)) volume
  --> k : (ip s.Ψ) ((dG (box a b)) s.Ψ) = ∑ σ, ∫ (x : ℝ), box a b x * (ip ((psi x σ) s.Ψ)) ((psi x σ) s.Ψ)
  refine ⟨e ▸ (continuous_finset_sum _ fun σ _ => cont_density s.cont s.cont σ).integrableOn_Ioc, ?_⟩
  --> ⊢ ∫ (y : ℝ) in Set.Ioc a b, s.ρ y = Ex s.Ψ fun x => ∑ i, box a b (x i)
  rw [← int_box]; simp only [e, mul_sum]; rw [integral_finset_sum _ fun σ _ => i σ, ← k, l.ip]
  --> ⊢ lev N s.Ψ ((dG (box a b)) s.Ψ) / ↑N.factorial = Ex s.Ψ fun x => ∑ i, box a b (x i)
  simp only [Ex, lev, dG_f (box_good a b), pos, mul_left_comm (s.Ψ.f _ _)]
lemma exists_le {f : ℝ → ℝ} {a w L C} (i : IntegrableOn f (Set.Ioc 0 L)) (p : ∀ y, 0 ≤ f y) (h : ∫ y in Set.Ioc 0 L, f y ≤ w * C)
    (hw : 0 < w) (h0 : 0 ≤ a) (h1 : a + w ≤ L) : ∃ y ∈ Set.Ioc a (a + w), f y ≤ C := by
  have s := Set.Ioc_subset_Ioc h0 h1
  --> s : Set.Ioc a (a + w) ⊆ Set.Ioc 0 L
  obtain ⟨y, hy, k⟩ := exists_le_setAverage (by simpa) (by simp) (i.mono_set s)
  --> y : ℝ;  hy : y ∈ Set.Ioc a (a + w);  k : f y ≤ ⨍ (a : ℝ) in Set.Ioc a (a + w), f a
  refine ⟨y, hy, k.trans ?_⟩
  --> ⊢ ⨍ (a : ℝ) in Set.Ioc a (a + w), f a ≤ C
  rw [setAverage_eq, Real.volume_real_Ioc_of_le (by linarith), add_sub_cancel_left, smul_eq_mul, inv_mul_le_iff₀ hw]
  --> ⊢ ∫ (x : ℝ) in Set.Ioc a (a + w), f x ≤ w * C
  exact (setIntegral_mono_set i (.of_forall p) s.eventuallyLE).trans h

theorem lower (H : LowerFacts) : Claim Numerics.lowerBound := by
  obtain ⟨hμ, hB⟩ := H.h28; rw [sp_eq, wd_eq] at hB
  --> hμ : 0 < Numerics.chem - 2 * Numerics.slack
  --> hB : Numerics.lowerBound < Numerics.chem - 2 * Numerics.slack - spacing * Numerics.offset - (1 / width - Numerics.rest 0) / 2 - 1 / spacing * Numerics.restArea
  have S := spacing_pos; have sl := H.h19
  --> S : 0 < spacing;  sl : 0 < Numerics.slackF
  obtain ⟨μ, eμ⟩ : ∃ μ, Numerics.chem - 2 * Numerics.slack = μ := ⟨_, rfl⟩
  obtain ⟨c, ec⟩ : ∃ c, (1 / width - Numerics.rest 0) / 2 + 1 / spacing * Numerics.restArea = c := ⟨_, rfl⟩
  rw [eμ] at hμ hB
  --> hB : Numerics.lowerBound < μ - spacing * Numerics.offset - (1 / width - Numerics.rest 0) / 2 - 1 / spacing * Numerics.restArea
  --> hμ : 0 < μ
  obtain ⟨ε, h1, h2, h0⟩ : ∃ ε : ℝ, Numerics.lowerBound < μ - spacing * Numerics.offset - c - ε * (spacing + 4 * |μ / spacing - ε - Numerics.offset| + 2) ∧ 5 * ε < spacing ∧ 0 < ε :=
    (((ContinuousAt.eventually_lt (x₀ := 0) (by fun_prop) (by fun_prop) (by linarith)).filter_mono nhdsWithin_le_nhds).and
      (((ContinuousAt.eventually_lt (x₀ := 0) (by fun_prop) (by fun_prop) (by linarith)).filter_mono nhdsWithin_le_nhds).and (eventually_mem_nhdsWithin (s := Set.Ioi 0)))).exists
  obtain ⟨l1, l0, hc⟩ := cou_ge H hμ h0; rw [ec] at hc
  --> l1 : ℝ;  l0 : l1 ≥ 0
  --> hc : ∀ᶠ (n : ℕ) in atTop, ∀ (x : Fin n → ℝ) (a b : ℝ), 0 ≤ a → a + l1 ≤ b → b ≤ spacing * ↑n → 1 / 2 * DD (jelly n) x usedK + -μ * ∑ i, box a b (x i) + ((μ / spacing - ε) * (b - l1 - a) - ↑n * (c + ε)) ≤ cou n x
  obtain ⟨C, hS⟩ := S_small H
  --> C : ℝ;  hS : ∀ (s : St) (y : ℝ), |s.S y| ≤ C * s.ω y
  obtain ⟨C1, e1⟩ : ∃ C1, C1 = Numerics.lowerBound + μ + c + 2 * ε := ⟨_, rfl⟩
  obtain ⟨C2, e2⟩ : ∃ C2, ε * C2 = 4 * spacing + 2 + (2 + 1 / Numerics.slackF) * C1 := ⟨_, mul_div_cancel₀ _ h0.ne'⟩
  have big (A : ℝ) : ∀ᶠ n : ℕ in atTop, A ≤ ε * n := (tendsto_natCast_atTop_atTop.const_mul_atTop h0).eventually_ge_atTop A
  rw [claim_iff]; filter_upwards [big l1, big ((μ / spacing - ε) * l1 + 2 * (|C| * C2)), eventually_gt_atTop 0, hc] with n b1 b2 n0 hc f t yo one
  --> n : ℕ;  b1 : l1 ≤ ε * ↑n;  b2 : (μ / spacing - ε) * l1 + 2 * (|C| * C2) ≤ ε * ↑n;  n0 : 0 < n
  --> hc : ∀ (x : Fin n → ℝ) (a b : ℝ), 0 ≤ a → a + l1 ≤ b → b ≤ spacing * ↑n → 1 / 2 * DD (jelly n) x usedK + -μ * ∑ i, box a b (x i) + ((μ / spacing - ε) * (b - l1 - a) - ↑n * (c + ε)) ≤ cou n x
  --> f : (Fin n → ℝ) → ℝ;  t : Test f;  yo : Young (n / 2) f;  one : ∫ (x : Fin n → ℝ), f x ^ 2 = 1
  --> ⊢ ↑n * Numerics.lowerBound ≤ en (cou n) f
  obtain ⟨F, sm, lv, nr, hE⟩ := to_fock t yo one n
  --> F : V;  sm : Smooth F;  lv : Level n F;  nr : (ip F) F = 1
  --> hE : (∑ s, en (cou n) (slice F s)) / ↑n.factorial = en (cou n) f
  obtain ⟨D, fam, iD, kin⟩ := sm.kin (N := n - 1) (by rwa [Nat.sub_add_cancel n0])
  --> D : ℝ → Fin 2 → V;  fam : ∀ (σ : Fin 2), Fam (fun y => (psi y σ) F) fun y => D y σ
  --> iD : ∀ (σ : Fin 2), Integrable (fun y => (ip (D y σ)) (D y σ)) volume
  --> kin : ∑ σ, ∫ (y : ℝ), (ip (D y σ)) (D y σ) = (∑ s, ∫ (x : Fin (n - 1 + 1) → ℝ), ∑ i, pd (slice F s) i x ^ 2) / ↑(n - 1 + 1).factorial
  rw [Nat.sub_add_cancel n0] at kin
  --> kin : ∑ σ, ∫ (y : ℝ), (ip (D y σ)) (D y σ) = (∑ s, ∫ (x : Fin n → ℝ), ∑ i, pd (slice F s) i x ^ 2) / ↑n.factorial
  let s : St := ⟨F, D, jelly n, H, nr, sm.cont, fam, jelly_good n⟩
  have eτ : s.τ = fun y => ∑ σ, ip (D y σ) (D y σ) := funext fun y => by simp only [St.τ, Loc.γ, ipk_def, St.u_last]; /-> y : ℝ  ⊢ ∑ x, (ip (s.D y x)) (s.D y x) = ∑ σ, (ip (D y σ)) (D y σ) -/ rfl
  have iτ : Integrable s.τ := eτ ▸ integrable_finset_sum _ fun σ _ => iD σ
  let e (y) := s.τ y / 2 + D2 (Numerics.size 1) Numerics.weight (s.FF y)
  have ie : Integrable e := (iτ.div_const 2).add (s.int_FF lv).1
  have pe (y) : 0 ≤ e y ∧ s.ω y ≤ 4 + 2 * s.ρ y + (2 + 1 / Numerics.slackF) * e y := by
    obtain ⟨a, b⟩ := s.weight_ge y; obtain ⟨_, t, k⟩ := s.ω_ge y; unfold St.ω at *
    --> hS : ∀ (s : St) (y : ℝ), |s.S y| ≤ C * (4 + 2 * s.ρ y + s.τ y + ∑ m ∈ range (Numerics.size 1), s.FF y m m)
    --> a : 0 ≤ D2 (Numerics.size 1) Numerics.sqF (s.FF y)
    --> b : D2 (Numerics.size 1) Numerics.sqF (s.FF y) + Numerics.slackF * ∑ m ∈ range (Numerics.size 1), s.FF y m m ≤ D2 (Numerics.size 1) Numerics.weight (s.FF y)
    --> left✝ : 0 ≤ s.ρ y;  t : 0 ≤ s.τ y
    --> k : 4 + 2 * s.ρ y + s.τ y ≤ 4 + 2 * s.ρ y + s.τ y + ∑ m ∈ range (Numerics.size 1), s.FF y m m
    --> ⊢ 0 ≤ e y ∧ 4 + 2 * s.ρ y + s.τ y + ∑ m ∈ range (Numerics.size 1), s.FF y m m ≤ …
    have k := mul_nonneg sl.le (le_add_iff_nonneg_right _ |>.1 k)
    --> k : 0 ≤ Numerics.slackF * ∑ m ∈ range (Numerics.size 1), s.FF y m m
    have : ∑ m ∈ range (Numerics.size 1), s.FF y m m ≤ 1 / Numerics.slackF * e y := by rw [one_div, le_inv_mul_iff₀ sl]; simp only [e]; /-> ⊢ Numerics.slackF * … ≤ s.τ y / 2 + D2 (Numerics.size 1) Numerics.weight (s.FF y) -/ linarith
    simp only [e] at this ⊢; /-> this : … ≤ 1 / Numerics.slackF * (s.τ y / 2 + D2 (Numerics.size 1) Numerics.weight (s.FF y))  ⊢ 0 ≤ s.τ y / 2 + D2 (Numerics.size 1) Numerics.weight (s.FF y) ∧ … ≤ 4 + 2 * s.ρ y + (2 + 1 / Numerics.slackF) * (s.τ y / 2 + D2 (Numerics.size 1) Numerics.weight (s.FF y)) -/ constructor <;> linarith
  have key (a b) (h0 : 0 ≤ a) (h1 : a + l1 ≤ b) (h2 : b ≤ spacing * n) :
      (∫ y, e y) - μ * (∫ y in Set.Ioc a b, s.ρ y) + (μ / spacing - ε) * (b - l1 - a) - n * (c + ε) ≤ en (cou n) f := by
    have m1 := (BM.const (1 / 2)).mul (DD_bm (N := n) (jelly_good n) (usedK_bm H))
    --> m1 : BM fun x => 1 / 2 * DD (jelly n) x usedK
    have m2 : BM fun x : Fin n → ℝ => -μ * ∑ i, box a b (x i) := .mul (.const _) (.sum _ fun i _ => (box_good a b).bm.comp (by fun_prop))
    have := Ex_mono ((m1.add m2).add (.const _)) (cou_bm n) F fun z _ => hc _ a b h0 h1 h2
    --> this : (Ex F fun x => 1 / 2 * DD (jelly n) x usedK + -μ * ∑ i, box a b (x i) + ((μ / spacing - ε) * (b - l1 - a) - ↑n * (c + ε))) ≤ Ex F (cou n)
    rw [Ex_add (m1.add m2) (.const _), Ex_add m1 m2, Ex_mul, Ex_mul, Ex_const lv, nr] at this
    --> this : ((1 / 2 * Ex F fun x => DD (jelly n) x usedK) + -μ * Ex F fun x => ∑ i, box a b (x i)) + … * 1 ≤ Ex F (cou n)
    rw [← hE, en_slice (cou_bm n), ← kin, integral_add (iτ.div_const 2) (s.int_FF lv).1, (s.int_FF lv).2, (s.int_ρ lv a b).2, integral_div, eτ, integral_finset_sum _ fun σ _ => iD σ]
    --> ⊢ (((∑ i, ∫ (a : ℝ), (ip (D a i)) (D a i) ∂volume) / 2 + 1 / 2 * Ex s.Ψ fun x => DD s.bg x usedK) - μ * Ex s.Ψ fun x => ∑ i, box a b (x i)) + (μ / spacing - ε) * (b - l1 - a) - ↑n * (c + ε) ≤ (∑ σ, ∫ (y : ℝ), (ip (D y σ)) (D y σ)) / 2 + Ex F (cou n)
    linarith
  by_contra! bad
  --> bad : en (cou n) f < ↑n * Numerics.lowerBound  ⊢ False
  have n0' : 0 < ε * n := by positivity
  have len : 5 * (ε * n) ≤ spacing * n := by rw [← mul_assoc]; /-> ⊢ 5 * ε * ↑n ≤ spacing * ↑n -/ gcongr
  have cnt (a b) : ∫ y in Set.Ioc a b, s.ρ y ≤ n := by
    rw [(s.int_ρ lv a b).2]
    --> ⊢ (Ex s.Ψ fun x => ∑ i, box a b (x i)) ≤ ↑n
    refine (Ex_mono (.sum _ fun i _ => (box_good a b).bm.comp (by fun_prop)) (.const _) F fun z _ => sum_le_sum (g := fun _ => 1) fun _ _ => ?_).trans (by simp [Ex_const lv, nr])
    --> z : Fin n → X;  x✝² : F.f n z ≠ 0;  x✝¹ : Fin n;  x✝ : x✝¹ ∈ univ  ⊢ box a b (pos z x✝¹) ≤ 1
    exact Set.indicator_le_self' (fun _ _ => zero_le_one) _
  have E1 : ∫ y, e y ≤ n * C1 := by
    have := key 0 l1 le_rfl (by linarith) (by linarith); have := mul_le_mul_of_nonneg_left (cnt 0 l1) hμ.le; rw [e1]; /-> this✝ : ((∫ (y : ℝ), e y) - μ * ∫ (y : ℝ) in Set.Ioc 0 l1, s.ρ y) + (μ / spacing - ε) * (l1 - l1 - 0) - ↑n * (c + ε) ≤ en (cou n) f;  this : μ * ∫ (y : ℝ) in Set.Ioc 0 l1, s.ρ y ≤ μ * ↑n  ⊢ ∫ (y : ℝ), e y ≤ ↑n * (Numerics.lowerBound + μ + c + 2 * ε) -/ linarith
  have part (a b) : ∫ y in Set.Ioc a b, e y ≤ ∫ y, e y := setIntegral_le_integral ie (.of_forall fun y => (pe y).1)
  have lin (p q r a b : ℝ) (h : a ≤ b) : IntegrableOn (fun y => p + q * s.ρ y + r * e y) (Set.Ioc a b) ∧
      ∫ y in Set.Ioc a b, p + q * s.ρ y + r * e y = (b - a) * p + q * (∫ y in Set.Ioc a b, s.ρ y) + r * ∫ y in Set.Ioc a b, e y := by
    have i1 : IntegrableOn (fun _ : ℝ => p) (Set.Ioc a b) := continuous_const.integrableOn_Ioc
    --> i1 : IntegrableOn (fun x => p) (Set.Ioc a b) volume
    have i2 := (s.int_ρ lv a b).1.const_mul q; have i3 := (ie.const_mul r).integrableOn (s := Set.Ioc a b)
    --> i2 : Integrable (fun x => q * s.ρ x) (volume.restrict (Set.Ioc a b))
    --> i3 : IntegrableOn (fun x => r * e x) (Set.Ioc a b) volume
    refine ⟨(i1.add i2).add i3, ?_⟩
    --> ⊢ ∫ (y : ℝ) in Set.Ioc a b, p + q * s.ρ y + r * e y = ((b - a) * p + q * ∫ (y : ℝ) in Set.Ioc a b, s.ρ y) + r * ∫ (y : ℝ) in Set.Ioc a b, e y
    rw [integral_add (Integrable.fun_add i1 i2) i3, integral_add i1 i2]; /-> ⊢ ((∫ (a : ℝ) in Set.Ioc a b, p) + ∫ (a : ℝ) in Set.Ioc a b, q * s.ρ a) + ∫ (a : ℝ) in Set.Ioc a b, r * e a = … -/ simp [integral_const_mul, h]
  have pick (a) (h0 : 0 ≤ a) (h1 : a + ε * n ≤ spacing * n) : ∃ y ∈ Set.Ioc a (a + ε * n), |s.S y| ≤ |C| * C2 := by
    obtain ⟨i, k⟩ := lin 4 2 (2 + 1 / Numerics.slackF) 0 (spacing * n) (by positivity)
    --> i : IntegrableOn (fun y => 4 + 2 * s.ρ y + (2 + 1 / Numerics.slackF) * e y) (Set.Ioc 0 (spacing * ↑n)) volume
    --> k : ∫ (y : ℝ) in Set.Ioc 0 (spacing * ↑n), 4 + 2 * s.ρ y + (2 + 1 / Numerics.slackF) * e y = ((spacing * ↑n - 0) * 4 + 2 * ∫ (y : ℝ) in Set.Ioc 0 (spacing * ↑n), s.ρ y) + (2 + 1 / Numerics.slackF) * ∫ (y : ℝ) in Set.Ioc 0 (spacing * ↑n), e y
    have w (y) : 0 ≤ s.ω y := by have := s.ω_ge y; /-> this : 0 ≤ s.ρ y ∧ 0 ≤ s.τ y ∧ 4 + 2 * s.ρ y + s.τ y ≤ s.ω y -/ linarith
    obtain ⟨y, a, b⟩ := exists_le (C := C2) i (fun y => (w y).trans (pe y).2) (by
      --> ⊢ ∫ (y : ℝ) in Set.Ioc 0 (spacing * ↑n), 4 + 2 * s.ρ y + (2 + 1 / Numerics.slackF) * e y ≤ ε * ↑n * C2
      have := mul_le_mul_of_nonneg_left ((part 0 (spacing * n)).trans E1) (show 0 ≤ 2 + 1 / Numerics.slackF by positivity)
      --> this : (2 + 1 / Numerics.slackF) * ∫ (y : ℝ) in Set.Ioc 0 (spacing * ↑n), e y ≤ (2 + 1 / Numerics.slackF) * (↑n * C1)
      rw [k]; linear_combination this + 2 * cnt 0 (spacing * n) - n * e2) n0' h0 h1
    --> h0 : 0 ≤ a✝;  h1 : a✝ + ε * ↑n ≤ spacing * ↑n;  y : ℝ;  a : y ∈ Set.Ioc a✝ (a✝ + ε * ↑n)
    --> b : 4 + 2 * s.ρ y + (2 + 1 / Numerics.slackF) * e y ≤ C2
    --> ⊢ ∃ y ∈ Set.Ioc a✝ (a✝ + ε * ↑n), |s.S y| ≤ |C| * C2
    exact ⟨y, a, (hS s y).trans (mul_le_mul (le_abs_self _) ((pe y).2.trans b) (w y) (abs_nonneg _))⟩
  obtain ⟨a, ⟨a1, a2⟩, Sa⟩ := pick 0 le_rfl (by linarith)
  --> a : ℝ;  Sa : |s.S a| ≤ |C| * C2;  a1 : 0 < a;  a2 : a ≤ 0 + ε * ↑n
  obtain ⟨b, ⟨a3, a4⟩, Sb⟩ := pick (spacing * n - 2 * (ε * n)) (by linarith) (by linarith)
  --> b : ℝ;  Sb : |s.S b| ≤ |C| * C2;  a3 : spacing * ↑n - 2 * (ε * ↑n) < b
  --> a4 : b ≤ spacing * ↑n - 2 * (ε * ↑n) + ε * ↑n
  have ab : a ≤ b := by linarith
  have loc (y) (h : y ∈ Set.Icc a b) := by
    have j : s.bg =ᶠ[𝓝 y] fun _ => 1 / Numerics.sp := by
      filter_upwards [Ioc_mem_nhds (a := 0) (b := spacing * n) (x := y) (by linarith [h.1]) (by linarith [h.2])] with t ht
      --> t : ℝ;  ht : t ∈ Set.Ioc 0 (spacing * ↑n)  ⊢ s.bg t = 1 / Numerics.sp
      simp only [s, jelly, box, Set.indicator_of_mem ht, Pi.one_apply, mul_one, sp_eq]
    --> j : s.bg =ᶠ[𝓝 y] fun x => 1 / Numerics.sp
    exact s.local_bound y j.continuousAt j.eq_of_nhds
  --> loc : ∀ y ∈ Set.Icc a b, ∃ d, HasDerivAt s.S d y ∧ d ≤ Numerics.offset - (Numerics.chem - 2 * Numerics.slack) * s.ρ y + (s.τ y / 2 + D2 (Numerics.size 1) Numerics.weight (s.FF y))
  choose! d d1 d2 using loc
  --> d : ℝ → ℝ;  d1 : ∀ y ∈ Set.Icc a b, HasDerivAt s.S (d y) y
  --> d2 : ∀ y ∈ Set.Icc a b, d y ≤ Numerics.offset - (Numerics.chem - 2 * Numerics.slack) * s.ρ y + (s.τ y / 2 + D2 (Numerics.size 1) Numerics.weight (s.FF y))
  obtain ⟨i, k⟩ := lin Numerics.offset (-μ) 1 a b ab
  --> i : IntegrableOn (fun y => Numerics.offset + -μ * s.ρ y + 1 * e y) (Set.Ioc a b) volume
  --> k : ∫ (y : ℝ) in Set.Ioc a b, Numerics.offset + -μ * s.ρ y + 1 * e y = ((b - a) * Numerics.offset + -μ * ∫ (y : ℝ) in Set.Ioc a b, s.ρ y) + 1 * ∫ (y : ℝ) in Set.Ioc a b, e y
  have ftc := intervalIntegral.sub_le_integral_of_hasDeriv_right_of_le ab (fun y h => (d1 y h).continuousAt.continuousWithinAt)
    (fun y h => (d1 y (Set.Ioo_subset_Icc_self h)).hasDerivWithinAt) ((integrableOn_Icc_iff_integrableOn_Ioc (by simp)).2 i)
    fun y h => (d2 y (Set.Ioo_subset_Icc_self h)).trans_eq (by simp only [e, eμ]; /-> y : ℝ;  h : y ∈ Set.Ioo a b  ⊢ Numerics.offset - μ * s.ρ y + (s.τ y / 2 + D2 (Numerics.size 1) Numerics.weight (s.FF y)) = Numerics.offset + -μ * s.ρ y + 1 * (s.τ y / 2 + D2 (Numerics.size 1) Numerics.weight (s.FF y)) -/ ring)
  --> ftc : s.S b - s.S a ≤ ∫ (y : ℝ) in a..b, Numerics.offset + -μ * s.ρ y + 1 * e y
  rw [intervalIntegral.integral_of_le ab, k] at ftc
  --> ftc : s.S b - s.S a ≤ ((b - a) * Numerics.offset + -μ * ∫ (y : ℝ) in Set.Ioc a b, s.ρ y) + 1 * ∫ (y : ℝ) in Set.Ioc a b, e y
  have k1 := key a b a1.le (by linarith) (by linarith)
  --> k1 : ((∫ (y : ℝ), e y) - μ * ∫ (y : ℝ) in Set.Ioc a b, s.ρ y) + (μ / spacing - ε) * (b - l1 - a) - ↑n * (c + ε) ≤ en (cou n) f
  have k2 : |(μ / spacing - ε - Numerics.offset) * (spacing * n - (b - a))| ≤ _ * (4 * (ε * n)) := abs_mul_le le_rfl (abs_le.2 ⟨by linarith, by linarith⟩)
  --> k2 : |(μ / spacing - ε - Numerics.offset) * (spacing * ↑n - (b - a))| ≤ |μ / spacing - ε - Numerics.offset| * (4 * (ε * ↑n))
  have k3 := mul_le_mul_of_nonneg_left h1.le (Nat.cast_nonneg n)
  --> k3 : ↑n * Numerics.lowerBound ≤ ↑n * (μ - spacing * Numerics.offset - c - ε * (spacing + 4 * |μ / spacing - ε - Numerics.offset| + 2))
  have k4 : μ / spacing * (spacing * n) = μ * n := by field_simp
  rw [abs_le] at Sa Sb k2; /-> Sa : -(|C| * C2) ≤ s.S a ∧ s.S a ≤ |C| * C2;  Sb : -(|C| * C2) ≤ s.S b ∧ s.S b ≤ |C| * C2;  k2 : -(|μ / spacing - ε - Numerics.offset| * (4 * (ε * ↑n))) ≤ … ∧ (μ / spacing - ε - Numerics.offset) * (spacing * ↑n - (b - a)) ≤ … -/ linarith [part a b]

end W
end

/-- The assertions of numerics.py that the upper bound adds. -/
structure UpperFacts : Prop where
  h0 : (∀ «i» : ℕ, «i» < (Numerics.«farn») → (((0 : ℝ) < (Numerics.«fara» «i»)) ∧ (((Numerics.«fara» «i») * Numerics.«sp») ≤ (16 : ℝ))))
  h1 : (∀ «k» : ℕ, «k» < (Numerics.«gridn») → (((Numerics.«grid» … (the rest restates the numerics in Lean)

/-! ## Orthonormal finite elements -/
noncomputable section
namespace W
open Finset Filter Topology

def shapeQ (o a : ℕ) : ℚ := if o = 0 then (if a = 0 then 9030834230770398088854493403786180931119882497950622754352080306135656857600 else i… (a table of numbers)
 
def normQ (o : ℕ) : ℚ := (if o = 0 then 310545112774349626623736…(100 characters)… (a table of numbers)
lemma shape_eq {o a} (ho : o < 5) (ha : a ∈ range 8) : Numerics.poly o a = shapeQ o a / √(normQ o) := by
  have ha := mem_range.1 ha
  --> ha : a < 8
  rw [Numerics.poly]; congr 1
  --> ⊢ Numerics.shape o a = ↑(shapeQ o a)
  · interval_cases o <;> interval_cases a <;> norm_num [Numerics.shape, shapeQ]
  --> ⊢ √(Numerics.shapeNorm o) = √↑(normQ o)
  · congr 1; /-> ⊢ Numerics.shapeNorm o = ↑(normQ o) -/ interval_cases o <;> norm_num [Numerics.shapeNorm, normQ]
def gramQ (o p : ℕ) : ℚ := ∑ a ∈ range 8, ∑ b ∈ range 8, shapeQ o a * shapeQ p b / ((a + b : ℕ) + 1)
lemma shape_facts : (∀ o < 5, 0 < normQ o ∧ (o ≠ 0 → shapeQ o 0 = 0) ∧ (o ≠ 4 → ∑ a ∈ range 8, shapeQ o a = 0) ∧ (o ≠ 0 → o ≠ 4 → gramQ o o / normQ o = 1) ∧
    ∀ p < 5, o ≠ p → gramQ o p = 0) ∧ normQ 4 = normQ 0 ∧ ∑ a ∈ range 8, shapeQ 4 a = shapeQ 0 0 ∧ gramQ 4 4 / normQ 4 + gramQ 0 0 / normQ 0 = 1 := by decide +kernel
def Pl (o : ℕ) (x : ℝ) : ℝ := ∑ a ∈ range 8, Numerics.poly o a * x ^ a
def Pl' (o : ℕ) (x : ℝ) : ℝ := ∑ a ∈ range 8, Numerics.poly o a * a * x ^ (a - 1)
@[fun_prop] lemma Pl_cont (o) : Continuous (Pl o) := by unfold Pl; /-> ⊢ Continuous fun x => ∑ a ∈ range 8, Numerics.poly o a * x ^ a -/ fun_prop
@[fun_prop] lemma Pl'_cont (o) : Continuous (Pl' o) := by unfold Pl'; /-> ⊢ Continuous fun x => ∑ a ∈ range 8, Numerics.poly o a * ↑a * x ^ (a - 1) -/ fun_prop
lemma Pl_der (o x) : HasDerivAt (Pl o) (Pl' o x) x := .fun_sum fun a _ => ((hasDerivAt_pow a x).const_mul _).congr_deriv (by ring)
lemma Pl_ends {o} (h : o < 5) : Pl o 0 = shapeQ o 0 / √(normQ o) ∧ Pl o 1 = (∑ a ∈ range 8, shapeQ o a : ℚ) / √(normQ o) := by
  have e (x) : Pl o x = ∑ a ∈ range 8, shapeQ o a / √(normQ o) * x ^ a := sum_congr rfl fun a ha => by rw [shape_eq h ha]
  exact ⟨by simp [e, sum_range_succ], by simp [e, sum_div]⟩
lemma Pl_zero {o} (h : o < 5) (e : o ≠ 0) : Pl o 0 = 0 := by rw [(Pl_ends h).1, (shape_facts.1 o h).2.1 e]; /-> ⊢ ↑0 / √↑(normQ o) = 0 -/ simp
lemma Pl_one {o} (h : o < 5) : Pl o 1 = if o = 4 then Pl 0 0 else 0 := by
  rw [(Pl_ends h).2]; split_ifs with e
  --> e : o = 4  ⊢ ↑(∑ a ∈ range 8, shapeQ o a) / √↑(normQ o) = Pl 0 0
  · rw [e, (Pl_ends (by omega)).1, shape_facts.2.1, shape_facts.2.2.1]
  --> e : ¬o = 4  ⊢ ↑(∑ a ∈ range 8, shapeQ o a) / √↑(normQ o) = 0
  · rw [(shape_facts.1 o h).2.2.1 e]; simp
lemma int01 {ι} (s : Finset ι) (c : ι → ℝ) (f : ι → ℝ → ℝ) (h : ∀ i, Continuous (f i) := by fun_prop) :
    ∫ x in (0 : ℝ)..1, ∑ i ∈ s, c i * f i x = ∑ i ∈ s, c i * ∫ x in (0 : ℝ)..1, f i x := by
  rw [intervalIntegral.integral_finset_sum fun i _ => ((h i).const_mul _).intervalIntegrable _ _]; /-> ⊢ ∑ i ∈ s, ∫ (x : ℝ) in 0..1, c i * f i x = ∑ i ∈ s, c i * ∫ (x : ℝ) in 0..1, f i x -/ simp only [intervalIntegral.integral_const_mul]
lemma int_poly (c d : ℕ → ℝ) (e : ℕ → ℕ) {f : ℝ → ℝ} (h : Continuous f) :
    ∫ x in (0 : ℝ)..1, (∑ a ∈ range 8, c a * x ^ e a) * (∑ b ∈ range 8, d b * x ^ e b) * f x
      = ∑ a ∈ range 8, ∑ b ∈ range 8, c a * d b * ∫ x in (0 : ℝ)..1, x ^ (e a + e b) * f x := by
  rw [← sum_product', ← int01 _ _ fun (k : ℕ × ℕ) x => x ^ (e k.1 + e k.2) * f x]; congr 1; ext x
  --> x : ℝ  ⊢ … = ∑ i ∈ range 8 ×ˢ range 8, c i.1 * d i.2 * (x ^ (e i.1 + e i.2) * f x)
  rw [sum_mul_sum, ← sum_product', sum_mul]; /-> ⊢ ∑ i ∈ range 8 ×ˢ range 8, c i.1 * x ^ e i.1 * (d i.2 * x ^ e i.2) * f x = … -/ exact sum_congr rfl fun _ _ => by ring
lemma Pl_gram {o p} (ho : o < 5) (hp : p < 5) : ∫ x in (0 : ℝ)..1, Pl o x * Pl p x = if o = p then (gramQ o o / normQ o : ℚ) else 0 := by
  trans gramQ o p / (√(normQ o) * √(normQ p))
  --> ⊢ ∫ (x : ℝ) in 0..1, Pl o x * Pl p x = ↑(gramQ o p) / (√↑(normQ o) * √↑(normQ p))
  · have := int_poly (Numerics.poly o) (Numerics.poly p) (fun a => a) (continuous_const (y := 1))
    --> this : ∫ (x : ℝ) in 0..1, ((∑ a ∈ range 8, Numerics.poly o a * x ^ a) * ∑ b ∈ range 8, Numerics.poly p b * x ^ b) * 1 = ∑ a ∈ range 8, ∑ b ∈ range 8, Numerics.poly o a * Numerics.poly p b * ∫ (x : ℝ) in 0..1, x ^ (a + b) * 1
    simp only [mul_one] at this; refine this.trans ?_
    --> this : ∫ (x : ℝ) in 0..1, … * … = ∑ x ∈ range 8, ∑ x_1 ∈ range 8, Numerics.poly o x * Numerics.poly p x_1 * ∫ (x_2 : ℝ) in 0..1, x_2 ^ (x + x_1)
    --> ⊢ ∑ x ∈ range 8, ∑ x_1 ∈ range 8, Numerics.poly o x * Numerics.poly p x_1 * ∫ (x_2 : ℝ) in 0..1, x_2 ^ (x + x_1) = …
    rw [gramQ]; push_cast; simp only [sum_div]; refine sum_congr rfl fun a ha => sum_congr rfl fun b hb => ?_
    --> a : ℕ;  ha : a ∈ range 8;  b : ℕ;  hb : b ∈ range 8
    --> ⊢ Numerics.poly o a * Numerics.poly p b * ∫ (x : ℝ) in 0..1, x ^ (a + b) = ↑(shapeQ o a) * ↑(shapeQ p b) / (↑a + ↑b + 1) / (√↑(normQ o) * √↑(normQ p))
    simp [shape_eq ho ha, shape_eq hp hb]; /-> ⊢ ↑(shapeQ o a) / √↑(normQ o) * (↑(shapeQ p b) / √↑(normQ p)) * (↑a + ↑b + 1)⁻¹ = … -/ ring
  --> ⊢ ↑(gramQ o p) / (√↑(normQ o) * √↑(normQ p)) = ↑(if o = p then gramQ o o / normQ o else 0)
  obtain ⟨a, -, -, -, b⟩ := shape_facts.1 o ho
  --> a : 0 < normQ o;  b : ∀ p < 5, o ≠ p → gramQ o p = 0
  split_ifs with e
  --> e : o = p  ⊢ ↑(gramQ o p) / (√↑(normQ o) * √↑(normQ p)) = ↑(gramQ o o / normQ o)
  · rw [← e, Real.mul_self_sqrt (mod_cast a.le)]; /-> ⊢ ↑(gramQ o o) / ↑(normQ o) = ↑(gramQ o o / normQ o) -/ simp
  --> e : ¬o = p  ⊢ ↑(gramQ o p) / (√↑(normQ o) * √↑(normQ p)) = ↑0
  · simp [b p hp e]

/-- Every point lies in one element. -/
lemma exists_cell (x : ℝ) : ∃ J : ℤ, ∃ ξ ∈ Set.Ioc (0 : ℝ) 1, x = spacing * (J + ξ) :=
  ⟨⌈x / spacing⌉ - 1, x / spacing - ⌈x / spacing⌉ + 1, ⟨by linarith [Int.ceil_lt_add_one (x / spacing)], by linarith [Int.le_ceil (x / spacing)]⟩,
    by have := spacing_pos; push_cast; field_simp; /-> this : 0 < spacing  ⊢ x = spacing * (↑⌈x / spacing⌉ - 1) + (x - spacing * ↑⌈x / spacing⌉ + spacing) -/ ring⟩
lemma int_cells {F : ℝ → ℝ} (G : ℤ → ℝ → ℝ) (T : Finset ℤ) (c : ∀ J, Continuous (G J))
    (h : ∀ J : ℤ, ∀ ξ ∈ Set.Ioc (0 : ℝ) 1, spacing * F (spacing * (J + ξ)) = if J ∈ T then G J ξ else 0) : ∫ x, F x = ∑ J ∈ T, ∫ ξ in (0 : ℝ)..1, G J ξ := by
  have S := spacing_pos
  --> S : 0 < spacing
  have e (x) : spacing * F (spacing * x) = ∑ J ∈ T, (Set.Ioc 0 1).indicator (G J) (x - J) := by
    obtain ⟨J, ξ, k, e⟩ := exists_cell (spacing * x); obtain rfl := mul_left_cancel₀ S.ne' e
    --> J : ℤ;  ξ : ℝ;  k : ξ ∈ Set.Ioc 0 1;  e : spacing * (↑J + ξ) = spacing * (↑J + ξ)
    --> ⊢ spacing * F (spacing * (↑J + ξ)) = ∑ J_1 ∈ T, (Set.Ioc 0 1).indicator (G J_1) (↑J + ξ - ↑J_1)
    rw [h J ξ k, ← sum_ite_eq T J fun J => G J ξ]; refine sum_congr rfl fun I _ => ?_
    --> I : ℤ;  x✝ : I ∈ T  ⊢ (if J = I then G I ξ else 0) = (Set.Ioc 0 1).indicator (G I) (↑J + ξ - ↑I)
    split_ifs with e; /-> e : J = I  ⊢ G I ξ = (Set.Ioc 0 1).indicator (G I) (↑J + ξ - ↑I) -/ rw [e, add_sub_cancel_left, Set.indicator_of_mem k]
    --> e : ¬J = I  ⊢ 0 = (Set.Ioc 0 1).indicator (G I) (↑J + ξ - ↑I)
    refine (Set.indicator_of_notMem (fun l => e ?_) _).symm
    --> l : ↑J + ξ - ↑I ∈ Set.Ioc 0 1  ⊢ J = I
    have : J < I + 1 := by rify; /-> ⊢ ↑J < ↑I + 1 -/ linarith [k.1, l.2]
    have : I < J + 1 := by rify; /-> ⊢ ↑I < ↑J + 1 -/ linarith [k.2, l.1]
    omega
  have := congrArg (integral volume) (funext e)
  --> this : ∫ (x : ℝ), spacing * F (spacing * x) = ∫ (x : ℝ), ∑ J ∈ T, (Set.Ioc 0 1).indicator (G J) (x - ↑J)
  rw [integral_const_mul, Measure.integral_comp_mul_left, abs_of_pos (inv_pos.2 S), smul_eq_mul, mul_inv_cancel_left₀ S.ne',
    integral_finset_sum _ fun J _ => ((integrable_indicator_iff measurableSet_Ioc).2 (c J).integrableOn_Ioc).comp_sub_right _] at this
  --> this : ∫ (y : ℝ), F y = ∑ i ∈ T, ∫ (a : ℝ), (Set.Ioc 0 1).indicator (G i) (a - ↑i) ∂volume
  simpa only [integral_sub_right_eq_self, integral_indicator measurableSet_Ioc, intervalIntegral.integral_of_le zero_le_one] using this

def gspin (g : ℕ) : Fin 2 := ⟨(g + (g + 6) / 8 + 1) % 2, by omega⟩
def gcell (g : ℕ) : ℕ := (g + 6) / 8
def gorb (g : ℕ) : ℕ := (g + 6) % 8 / 2 + 1
/-- The orbital of mode `g`. The function `c` clamps to `[0, 1]`, either sharply or smoothly. -/
def orb (c : ℝ → ℝ) (g : ℕ) (x : ℝ) : ℝ :=
  (Pl (gorb g) (c (x / spacing - gcell g + 1)) + (if gorb g = 4 then 1 else 0) * (Pl 0 (c (x / spacing - gcell g)) - Pl 0 0)) / √spacing
def orb' (c c' : ℝ → ℝ) (g : ℕ) (x : ℝ) : ℝ := (Pl' (gorb g) (c (x / spacing - gcell g + 1)) * c' (x / spacing - gcell g + 1)
  + (if gorb g = 4 then 1 else 0) * (Pl' 0 (c (x / spacing - gcell g)) * c' (x / spacing - gcell g))) / spacing / √spacing
def clamp (t : ℝ) : ℝ := max t 0 - max (t - 1) 0
/-- On each element, the orbitals `w` are the functions `B`. -/
def Pieces (w B : ℕ → ℝ → ℝ) : Prop := ∀ (g : ℕ) (J : ℤ), ∀ ξ ∈ Set.Ioc (0 : ℝ) 1,
  w g (spacing * (J + ξ)) = (if J + 1 = gcell g then B (gorb g) ξ else if J = gcell g ∧ gorb g = 4 then B 0 ξ else 0) / √spacing
lemma gorb_ends (g) : Pl (gorb g) 0 = 0 ∧ (Pl (gorb g) 1 = if gorb g = 4 then Pl 0 0 else 0) ∧ Pl 0 1 = 0 :=
  ⟨Pl_zero (by unfold gorb; omega) (by simp [gorb]), Pl_one (by unfold gorb; omega), Pl_one (o := 0) (by omega)⟩
lemma orb_pieces : Pieces (orb clamp) Pl ∧ Pieces (orb' clamp (box 0 1)) fun o ξ => Pl' o ξ / spacing := by
  have k {ξ : ℝ} (h : ξ ∈ Set.Ioc (0 : ℝ) 1) (I : ℤ) : clamp (I + ξ) = (if I < 0 then 0 else if I = 0 then ξ else 1) ∧ box 0 1 (I + ξ) = if I = 0 then 1 else 0 := by
    have a : I < 0 → (I : ℝ) + 1 ≤ 0 := fun l => mod_cast l
    have b : 0 < I → 1 ≤ (I : ℝ) := fun l => mod_cast l
    have c : I = 0 → (I : ℝ) = 0 := fun l => mod_cast l
    generalize (I : ℝ) = r at *; simp only [clamp, box, Set.indicator, Pi.one_apply]; /-> r : ℝ;  a : I < 0 → r + 1 ≤ 0;  b : 0 < I → 1 ≤ r;  c : I = 0 → r = 0  ⊢ (max (r + ξ) 0 - max (r + ξ - 1) 0 = …) ∧ (if r + ξ ∈ Set.Ioc 0 1 then 1 else 0) = if I = 0 then 1 else 0 -/ grind
  constructor <;> intro g J ξ h <;>
    have e : spacing * (J + ξ) / spacing - gcell g = (J - gcell g : ℤ) + ξ := (by have := spacing_pos; push_cast; field_simp; ring) <;>
    have e' : ((J - gcell g : ℤ) : ℝ) + ξ + 1 = (J - gcell g + 1 : ℤ) + ξ := (by push_cast; ring) <;> simp only [orb, orb', e, e', k h] <;> congr 1 <;>
    split_ifs <;> first | omega | simp [gorb_ends g] <;> simp [*]
lemma orb_orth (g h) : (if gspin g = gspin h then ∫ x, orb clamp g x * orb clamp h x else 0) = if g = h then 1 else 0 := by
  have S := spacing_pos
  --> S : 0 < spacing
  let G (g : ℕ) (J : ℤ) : ℝ → ℝ := if J + 1 = gcell g then Pl (gorb g) else if J = gcell g ∧ gorb g = 4 then Pl 0 else fun _ => 0
  have c (g J) : Continuous (G g J) := by simp only [G]; /-> ⊢ Continuous (if J + 1 = ↑(gcell g) then Pl (gorb g) else if J = ↑(gcell g) ∧ gorb g = 4 then Pl 0 else fun x => 0) -/ split_ifs <;> fun_prop
  have r (g) : gorb g < 5 ∧ gorb g ≠ 0 ∧ 0 ≠ gorb g := by unfold gorb; /-> ⊢ (g + 6) % 8 / 2 + 1 < 5 ∧ (g + 6) % 8 / 2 + 1 ≠ 0 ∧ 0 ≠ (g + 6) % 8 / 2 + 1 -/ omega
  rw [int_cells (fun J ξ => G g J ξ * G h J ξ) {(gcell g : ℤ) - 1, (gcell g : ℤ)} (fun J => (c ..).mul (c ..)) fun J ξ k => by
    --> J : ℤ;  ξ : ℝ;  k : ξ ∈ Set.Ioc 0 1
    --> ⊢ spacing * (orb clamp g (spacing * (↑J + ξ)) * orb clamp h (spacing * (↑J + ξ))) = if J ∈ {↑(gcell g) - 1, ↑(gcell g)} then G g J ξ * G h J ξ else 0
    rw [orb_pieces.1 g J ξ k, orb_pieces.1 h J ξ k, div_mul_div_comm, Real.mul_self_sqrt S.le, mul_div_cancel₀ _ S.ne']
    --> ⊢ ((if J + 1 = ↑(gcell g) then Pl (gorb g) ξ else if J = ↑(gcell g) ∧ gorb g = 4 then Pl 0 ξ else 0) * if J + 1 = ↑(gcell h) then Pl (gorb h) ξ else if J = ↑(gcell h) ∧ gorb h = 4 then Pl 0 ξ else 0) = …
    simp only [G, ite_apply, mem_insert, mem_singleton]; split_ifs <;> first | omega | simp, sum_pair (by omega)]
  --> ⊢ (if gspin g = gspin h then (∫ (ξ : ℝ) in 0..1, G g (↑(gcell g) - 1) ξ * G h (↑(gcell g) - 1) ξ) + ∫ (ξ : ℝ) in 0..1, G g (↑(gcell g)) ξ * G h (↑(gcell g)) ξ else 0) = if g = h then 1 else 0
  have e : g = h ↔ gspin g = gspin h ∧ gcell g = gcell h ∧ gorb g = gorb h := by simp only [gspin, Fin.ext_iff, gcell, gorb]; /-> ⊢ g = h ↔ (g + (g + 6) / 8 + 1) % 2 = (h + (h + 6) / 8 + 1) % 2 ∧ (g + 6) / 8 = (h + 6) / 8 ∧ (g + 6) % 8 / 2 + 1 = (h + 6) % 8 / 2 + 1 -/ omega
  simp only [e, ite_and]; congr 1
  --> ⊢ … = if gcell g = gcell h then if gorb g = gorb h then 1 else 0 else 0
  have q : gorb g ≠ 4 → ((gramQ (gorb g) (gorb g) / normQ (gorb g) : ℚ) : ℝ) = 1 := fun l => mod_cast (shape_facts.1 _ (r g).1).2.2.2.1 (r g).2.1 l
  have q' : gorb g = 4 → ((gramQ (gorb g) (gorb g) / normQ (gorb g) : ℚ) : ℝ) + (gramQ 0 0 / normQ 0 : ℚ) = 1 := fun l => by rw [l]; /-> l : gorb g = 4  ⊢ ↑(gramQ 4 4 / normQ 4) + ↑(gramQ 0 0 / normQ 0) = 1 -/ exact mod_cast shape_facts.2.2.2
  simp only [G]; split_ifs <;> first | omega |
    simp only [Pl_gram (r _).1 (r _).1, Pl_gram (r _).1 (Nat.succ_pos 4), Pl_gram (Nat.succ_pos 4) (r _).1, Pl_gram (Nat.succ_pos 4) (Nat.succ_pos 4), r, mul_zero, zero_mul,
      intervalIntegral.integral_zero, add_zero, zero_add, if_true, if_false, Rat.cast_zero] <;> (try split_ifs) <;> first | omega | (apply q; grind) | (apply q'; grind) | (simp; done) | grind

def ramp (k : ℕ) (t : ℝ) : ℝ := t * Real.smoothTransition ((k + 1) * t)
def step (u : ℝ) : ℝ := Real.smoothTransition u + u * deriv Real.smoothTransition u
def sclamp (k : ℕ) (t : ℝ) : ℝ := ramp k t - ramp k (t - 1)
def sclamp' (k : ℕ) (t : ℝ) : ℝ := step ((k + 1) * t) - step ((k + 1) * (t - 1))
lemma step_ends (u : ℝ) : (u ≤ 0 → Real.smoothTransition u = 0 ∧ step u = 0) ∧ (1 ≤ u → Real.smoothTransition u = 1 ∧ step u = 1) := by
  constructor <;> intro h
  --> h : u ≤ 0  ⊢ u.smoothTransition = 0 ∧ step u = 0
  · have e := Real.smoothTransition.zero_of_nonpos h
    --> e : u.smoothTransition = 0
    simp [step, e, IsLocalMin.deriv_eq_zero (f := Real.smoothTransition) (a := u) (.of_forall fun x => e ▸ Real.smoothTransition.nonneg x)]
  --> h : 1 ≤ u  ⊢ u.smoothTransition = 1 ∧ step u = 1
  · have e := Real.smoothTransition.one_of_one_le h
    --> e : u.smoothTransition = 1
    simp [step, e, IsLocalMax.deriv_eq_zero (f := Real.smoothTransition) (a := u) (.of_forall fun x => e ▸ Real.smoothTransition.le_one x)]
lemma ramp_neg (k : ℕ) {t} (h : t ≤ 0) : ramp k t = 0 ∧ step ((k + 1) * t) = 0 := by
  simp only [ramp, (step_ends ((k + 1) * t)).1 (mul_nonpos_of_nonneg_of_nonpos (by positivity) h), mul_zero, and_self]
lemma ramp_pos (k : ℕ) {t : ℝ} (h : 1 ≤ (k + 1) * t) : ramp k t = t ∧ step ((k + 1) * t) = 1 := by simp only [ramp, (step_ends _).2 h, mul_one, and_self]
lemma sclamp_neg (k) {t} (h : t ≤ 0) : sclamp k t = 0 ∧ sclamp' k t = 0 := by simp [sclamp, sclamp', ramp_neg k h, ramp_neg k (t := t - 1) (by linarith)]
lemma sclamp_pos (k : ℕ) {t} (h : 2 ≤ t) : sclamp k t = 1 ∧ sclamp' k t = 0 := by
  have := k.cast_nonneg (α := ℝ); /-> this : 0 ≤ ↑k -/ simp [sclamp, sclamp', ramp_pos k (t := t) (by nlinarith), ramp_pos k (t := t - 1) (by nlinarith)]
lemma sclamp_lim (t) : ∀ᶠ k in atTop, sclamp k t = clamp t ∧ sclamp' k t = box 0 1 t := by
  have e (t : ℝ) : ∀ᶠ k : ℕ in atTop, ramp k t = max t 0 ∧ step ((k + 1) * t) = if 0 < t then 1 else 0 := by
    rcases le_or_gt t 0 with h | h
    --> h : t ≤ 0
    · simp [ramp_neg _ h, h, h.not_gt]
    --> h : 0 < t
    filter_upwards [(tendsto_natCast_atTop_atTop.atTop_mul_const h).eventually_ge_atTop 1] with k l
    --> k : ℕ;  l : 1 ≤ ↑k * t
    simp [ramp_pos k (t := t) (by linarith), h, h.le]
  filter_upwards [e t, e (t - 1)] with k a b
  --> k : ℕ;  a : ramp k t = max t 0 ∧ step ((↑k + 1) * t) = if 0 < t then 1 else 0
  --> b : ramp k (t - 1) = max (t - 1) 0 ∧ step ((↑k + 1) * (t - 1)) = if 0 < t - 1 then 1 else 0
  simp only [sclamp, sclamp', a, b, clamp, box, Set.indicator, Pi.one_apply]; /-> ⊢ True ∧ ((if 0 < t then 1 else 0) - if 0 < t - 1 then 1 else 0) = if t ∈ Set.Ioc 0 1 then 1 else 0 -/ grind
lemma sclamp_der (k t) : HasDerivAt (sclamp k) (sclamp' k t) t := by
  have d (t) : HasDerivAt (ramp k) (step ((k + 1) * t)) t := ((hasDerivAt_id' t).mul
    (((Real.smoothTransition.contDiff (n := 1)).differentiable (by simp) _).hasDerivAt.comp t (hasDerivAt_const_mul ((k : ℝ) + 1)))).congr_deriv (by simp [step]; /-> ⊢ t * (deriv Real.smoothTransition ((↑k + 1) * t) * (↑k + 1)) = (↑k + 1) * t * deriv Real.smoothTransition ((↑k + 1) * t) -/ ring)
  exact (d t).sub ((d _).comp_sub_const t 1)
lemma sclamp_bm : (BM fun p : ℕ × ℝ => sclamp p.1 p.2) ∧ BM fun p : ℕ × ℝ => sclamp' p.1 p.2 := by
  have c0 := Real.smoothTransition.continuous
  --> c0 : Continuous Real.smoothTransition
  constructor
  --> ⊢ BM fun p => sclamp p.1 p.2
  · refine ⟨by unfold sclamp ramp; fun_prop, 2 * 1 + 1 * 1, fun ⟨k, t⟩ => ?_⟩
    --> x✝ : ℕ × ℝ;  k : ℕ;  t : ℝ  ⊢ |(fun p => sclamp p.1 p.2) (k, t)| ≤ 2 * 1 + 1 * 1
    rcases le_total t 0 with a | a; /-> a : t ≤ 0 -/ norm_num [sclamp_neg k a]
    --> a : 0 ≤ t
    rcases le_total 2 t with b | b; /-> b : 2 ≤ t -/ norm_num [sclamp_pos k b]
    --> b : t ≤ 2
    have l (u) : |Real.smoothTransition u| ≤ 1 := (abs_of_nonneg (Real.smoothTransition.nonneg u)).trans_le (Real.smoothTransition.le_one u)
    exact (abs_sub _ _).trans (add_le_add (abs_mul_le (by grind) (l _)) (abs_mul_le (by grind) (l _)))
  --> ⊢ BM fun p => sclamp' p.1 p.2
  have c : Continuous step := c0.add (continuous_id.mul ((Real.smoothTransition.contDiff (n := 1)).continuous_deriv le_rfl))
  obtain ⟨C, h⟩ := (isCompact_Icc (a := 0) (b := 1)).exists_bound_of_continuousOn c.continuousOn
  --> C : ℝ;  h : ∀ x ∈ Set.Icc 0 1, ‖step x‖ ≤ C
  have : BM step := ⟨c.measurable, max C 1, fun u => by have := step_ends u; have := h u; rw [Real.norm_eq_abs] at this; /-> u : ℝ;  this✝ : (u ≤ 0 → u.smoothTransition = 0 ∧ step u = 0) ∧ (1 ≤ u → u.smoothTransition = 1 ∧ step u = 1);  this : u ∈ Set.Icc 0 1 → |step u| ≤ C  ⊢ |step u| ≤ max C 1 -/ grind⟩
  exact (this.comp (by fun_prop)).sub (this.comp (by fun_prop))
lemma orb_der (k g x) : HasDerivAt (orb (sclamp k) g) (orb' (sclamp k) (sclamp' k) g x) x := by
  have d := ((hasDerivAt_id' x).div_const spacing).sub_const (gcell g : ℝ)
  --> d : HasDerivAt (fun x => x / spacing - ↑(gcell g)) (1 / spacing) x
  exact ((((Pl_der ..).comp x ((sclamp_der k _).comp x (d.add_const 1))).add
    ((((Pl_der ..).comp x ((sclamp_der k _).comp x d)).sub_const _).const_mul _)).div_const _).congr_deriv (by simp only [orb', Function.comp]; ring)
lemma orb_lim (g x) : ∀ᶠ k in atTop, orb (sclamp k) g x = orb clamp g x ∧ orb' (sclamp k) (sclamp' k) g x = orb' clamp (box 0 1) g x := by
  filter_upwards [sclamp_lim (x / spacing - gcell g + 1), sclamp_lim (x / spacing - gcell g)] with k a b; /-> k : ℕ;  a : sclamp k (x / spacing - ↑(gcell g) + 1) = clamp (x / spacing - ↑(gcell g) + 1) ∧ sclamp' k (x / spacing - ↑(gcell g) + 1) = box 0 1 (x / spacing - ↑(gcell g) + 1);  b : sclamp k (x / spacing - ↑(gcell g)) = clamp (x / spacing - ↑(gcell g)) ∧ sclamp' k (x / spacing - ↑(gcell g)) = box 0 1 (x / spacing - ↑(gcell g)) -/ simp only [orb, orb', a, b, and_self]
lemma orb_zero (k g x) (h : x ∉ Set.Ioc ((gcell g - 1) * spacing) ((gcell g + 2) * spacing)) : orb (sclamp k) g x = 0 ∧ orb' (sclamp k) (sclamp' k) g x = 0 := by
  rw [Set.mem_Ioc, ← lt_div_iff₀ spacing_pos, ← div_le_iff₀ spacing_pos, not_and_or, not_lt, not_le] at h
  --> h : x / spacing ≤ ↑(gcell g) - 1 ∨ ↑(gcell g) + 2 < x / spacing
  rcases h with h | h
  --> h : x / spacing ≤ ↑(gcell g) - 1
  · simp [orb, orb', sclamp_neg k (t := x / spacing - gcell g + 1) (by linarith), sclamp_neg k (t := x / spacing - gcell g) (by linarith), gorb_ends]
  --> h : ↑(gcell g) + 2 < x / spacing
  · simp only [orb, orb', sclamp_pos k (t := x / spacing - gcell g + 1) (by linarith), sclamp_pos k (t := x / spacing - gcell g) (by linarith), gorb_ends g]; /-> ⊢ ((if gorb g = 4 then Pl 0 0 else 0) + (if gorb g = 4 then 1 else 0) * (0 - Pl 0 0)) / √spacing = 0 ∧ (Pl' (gorb g) 1 * 0 + (if gorb g = 4 then 1 else 0) * (Pl' 0 1 * 0)) / spacing / √spacing = 0 -/ split_ifs <;> simp
lemma orb_test (k g) : ContDiff ℝ (⊤ : ℕ∞) (orb (sclamp k) g) ∧ HasCompactSupport (orb (sclamp k) g) :=
  ⟨by have := Real.smoothTransition.contDiff (n := ⊤); unfold orb Pl sclamp ramp; /-> this : ContDiff ℝ (↑⊤) Real.smoothTransition  ⊢ (long) -/ fun_prop,
    .intro isCompact_Icc fun x h => (orb_zero k g x fun l => h (Set.Ioc_subset_Icc_self l)).1⟩
/-- Dominated convergence of orbitals. -/
structure Near (f : ℕ → ℝ → ℝ) (g : ℝ → ℝ) : Prop where
  meas : ∀ k, Measurable (f k)
  dom : ∃ C, ∀ k x, |f k x| ≤ C * wt x
  lim : ∀ x, Tendsto (f · x) atTop (𝓝 (g x))
lemma Near.good {f g} (h : Near f g) (k) : Good (f k) := ⟨h.1 k, h.2.imp fun _ l => l k⟩
lemma Near.good' {f g} (h : Near f g) : Good g :=
  ⟨measurable_of_tendsto_metrizable h.1 (tendsto_pi_nhds.2 h.3), h.2.imp fun _ l x => le_of_tendsto' (h.3 x).abs fun k => l k x⟩
lemma orb_near (g) : Near (fun k => orb (sclamp k) g) (orb clamp g) ∧ Near (fun k => orb' (sclamp k) (sclamp' k) g) (orb' clamp (box 0 1) g) := by
  have mk {f : ℕ → ℝ → ℝ} {g : ℝ → ℝ} {a b} (m : BM fun p : ℕ × ℝ => f p.1 p.2) (z : ∀ k, ∀ x ∉ Set.Ioc a b, f k x = 0) (l : ∀ x, ∀ᶠ k in atTop, f k x = g x) : Near f g := by
    obtain ⟨C, c⟩ := m.2; obtain ⟨D, d⟩ := (box_good a b).2
    --> C : ℝ;  c : ∀ (x : ℕ × ℝ), |(fun p => f p.1 p.2) x| ≤ C;  D : ℝ
    --> d : ∀ (x : ℝ), |box a b x| ≤ D * wt x
    refine ⟨fun k => m.1.comp measurable_prodMk_left, ⟨C * D, fun k x => ?_⟩, fun x => tendsto_nhds_of_eventually_eq (l x)⟩
    --> k : ℕ;  x : ℝ  ⊢ |f k x| ≤ C * D * wt x
    rw [mul_assoc]; refine le_trans ?_ (abs_mul_le (c (k, x)) (d x))
    --> ⊢ |f k x| ≤ |(fun p => f p.1 p.2) (k, x) * box a b x|
    by_cases h : x ∈ Set.Ioc a b; simp only [box, Set.indicator_of_mem h, Pi.one_apply, mul_one, le_rfl]; /-> h : x ∉ Set.Ioc a b -/ simp [z k x h]
  have p {f : ℕ × ℝ → ℝ} (h : BM f) (c : ℕ → ℝ) (e : ℕ → ℕ) : BM fun p => ∑ a ∈ range 8, c a * f p ^ e a := .sum _ fun a _ => .mul (.const _) <| by
    --> f : ℕ × ℝ → ℝ;  h : BM f;  c : ℕ → ℝ;  e : ℕ → ℕ;  a : ℕ;  x✝ : a ∈ range 8  ⊢ BM fun p => f p ^ e a
    induction e a with | zero => exact .const _ | succ n ih => exact ih.mul h
  have m1 : Measurable fun p : ℕ × ℝ => (p.1, p.2 / spacing - gcell g + 1) := by fun_prop
  have m0 : Measurable fun p : ℕ × ℝ => (p.1, p.2 / spacing - gcell g) := by fun_prop
  obtain ⟨a, b⟩ := sclamp_bm
  --> a : BM fun p => sclamp p.1 p.2;  b : BM fun p => sclamp' p.1 p.2
  exact ⟨mk (((p (a.comp m1) ..).add (.mul (.const _) ((p (a.comp m0) ..).sub (.const _)))).div _) (fun k x h => (orb_zero k g x h).1) fun x => (orb_lim g x).mono fun _ h => h.1,
    mk (((((p (a.comp m1) ..).mul (b.comp m1)).add (.mul (.const _) ((p (a.comp m0) ..).mul (b.comp m0)))).div _).div _) (fun k x h => (orb_zero k g x h).2)
      fun x => (orb_lim g x).mono fun _ h => h.2⟩
lemma orb_good (g) : Good (orb clamp g) := (orb_near g).1.good'

def an (g : ℕ) : V →ₗ[ℝ] V := ann (orb clamp g) (gspin g)
def cr (g : ℕ) : V →ₗ[ℝ] V := cre (orb clamp g) (gspin g)
lemma an_cr (g h F) : an g (cr h F) = Numerics.kd g h • F - cr h (an g F) := by rw [an, cr, ann_cre (orb_good g) (orb_good h), orb_orth]; /-> ⊢ (if g = h then 1 else 0) • F - (cre (orb clamp h) (gspin h)) ((ann (orb clamp g) (gspin g)) F) = Numerics.kd g h • F - (cre (orb clamp h) (gspin h)) ((ann (orb clamp g) (gspin g)) F) -/ rfl
lemma an_an (g h F) : an g (an h F) = -an h (an g F) := ann_ann ..
def vac : V := ⟨fun n _ => if n = 0 then 1 else 0, fun _ => measurable_const, by rintro (_ | n) i; exact i.elim0; simp, 1, 1, by
  --> ⊢ Dom 1 1 fun n x => if n = 0 then 1 else 0
  rintro (_ | n) z; simp [wts]; /-> n : ℕ;  z : Fin (n + 1) → X  ⊢ |(fun n x => if n = 0 then 1 else 0) (n + 1) z| ≤ 1 * wts z ∧ (1 ≤ n + 1 → (fun n x => if n = 0 then 1 else 0) (n + 1) z = 0) -/ simp [(wts_pos z).le]⟩
lemma vac_f (n z) : vac.f n z = if n = 0 then 1 else 0 := rfl
lemma an_vac (g) : an g vac = 0 := by ext; /-> z✝ : Fin n✝ → X  ⊢ ((an g) vac).f n✝ z✝ = V.f 0 n✝ z✝ -/ simp [an, ann_f (orb_good g), vac_f]
lemma ip_vac : ip vac vac = 1 := by rw [Level.ip (N := 0) (by simp [Level, vac_f])]; /-> ⊢ lev 0 vac vac / ↑(Nat.factorial 0) = 1 -/ simp [lev, vac_f, Measure.real, volume_pi]

end W
end

/-! ## The variational principle for states built from the finite elements -/
noncomputable section
namespace W
open Finset Filter Topology

lemma Dom.cre {N C D F} {f : ℝ → ℝ} (h : Dom N C F) (k : ∀ x, |f x| ≤ D * wt x) (σ) : Dom (N + 1) (N * (D * C)) (creR (spinor f σ) F) := by
  have hD : 0 ≤ D := nonneg_of_mul_nonneg_left ((abs_nonneg _).trans (k 0)) (wt_pos _)
  have hC := h.nonneg
  --> hC : 0 ≤ C
  have k' (p) : |spinor f σ p| ≤ D * wt p.1 := by
    unfold spinor; split; exact k _; simpa using (abs_nonneg _).trans (k _)
  rintro (_ | n) z <;> have := wts_pos z
  --> z : Fin 0 → X;  this : 0 < wts z
  --> ⊢ |creR (spinor f σ) F 0 z| ≤ ↑N * (D * C) * wts z ∧ (N + 1 ≤ 0 → creR (spinor f σ) F 0 z = 0)
  · simp only [creR, abs_zero]; exact ⟨by positivity, by simp⟩
  --> n : ℕ;  z : Fin (n + 1) → X;  this : 0 < wts z
  --> ⊢ |creR (spinor f σ) F (n + 1) z| ≤ ↑N * (D * C) * wts z ∧ (N + 1 ≤ n + 1 → creR (spinor f σ) F (n + 1) z = 0)
  by_cases l : N ≤ n
  --> l : N ≤ n
  · simp only [creR, (h n _).2 l, mul_zero, sum_const_zero, abs_zero]; exact ⟨by positivity, by simp⟩
  --> l : ¬N ≤ n
  refine ⟨(abs_sum_le (g := fun _ => D * C * wts z) fun i _ => ?_).trans ?_, fun _ => by omega⟩
  --> i : Fin (n + 1);  x✝ : i ∈ univ
  --> ⊢ |(-1) ^ ↑i * spinor f σ (z i) * F n (z ∘ i.succAbove)| ≤ D * C * wts z
  · refine (abs_mul_le (abs_mul_le (abs_neg_one_pow _).le (k' _)) (h _ _).1).trans_eq ?_
    --> ⊢ 1 * (D * wt (z i).1) * (C * wts (z ∘ i.succAbove)) = D * C * wts z
    simp only [wts, Fin.prod_univ_succAbove _ i, Function.comp]; ring
  --> ⊢ ∑ i, D * C * wts z ≤ ↑N * (D * C) * wts z
  · simp only [sum_const, card_univ, Fintype.card_fin, nsmul_eq_mul, mul_assoc]; gcongr; omega
/-- States of `N` electrons, `u` of them up, in modes from 2 to `G`, in which the `k`-th electron is near the `k`-th element. -/
inductive Gen (q G : ℕ) : ℕ → ℕ → V → Prop
  | vac : Gen q G 0 0 vac
  | zero {N u} : Gen q G N u 0
  | add {N u F F'} (c : ℝ) : Gen q G N u F → Gen q G N u F' → Gen q G N u (F + c • F')
  | cre {N u F} (g) : 2 ≤ g ∧ g < G ∧ N + 1 ≤ gcell g + q ∧ gcell g + 2 ≤ N + q → Gen q G N u F →
      Gen q G (N + 1) (u + if gspin g = 0 then 1 else 0) (cr g F)
lemma cre_ne {f σ F n z} (hf : Good f) (h : (cre f σ F).f (n + 1) z ≠ 0) : ∃ i, (z i).2 = σ ∧ f (z i).1 ≠ 0 ∧ F.f n (z ∘ i.succAbove) ≠ 0 := by
  rw [cre_f hf, creR] at h; obtain ⟨i, _, h⟩ := exists_ne_zero_of_sum_ne_zero h
  --> h✝ : ∑ i, (-1) ^ ↑i * spinor f σ (z i) * F.f n (z ∘ i.succAbove) ≠ 0;  i : Fin (n + 1)
  --> left✝ : i ∈ univ;  h : (-1) ^ ↑i * spinor f σ (z i) * F.f n (z ∘ i.succAbove) ≠ 0
  exact ⟨i, by simpa [spinor, and_assoc] using h⟩
lemma cre_zero {f σ F z} (hf : Good f) : (cre f σ F).f 0 z = 0 := by rw [cre_f hf, creR]
lemma add_ne {F F' : V} {c : ℝ} {n z} (h : (F + c • F').f n z ≠ 0) : F.f n z ≠ 0 ∨ F'.f n z ≠ 0 := by contrapose! h; /-> h : F.f n z = 0 ∧ F'.f n z = 0  ⊢ (F + c • F').f n z = 0 -/ simp [h]
lemma Gen.support {q G N u F} (h : Gen q G N u F) : ∀ n z, F.f n z ≠ 0 → ∃ p : ℕ → ℝ, (∀ k < N, |p k - spacing * k| ≤ spacing * q) ∧
    ∀ f : ℝ → ℝ, ∑ i, f (pos z i) = ∑ k ∈ range N, f (p k) := by
  induction h with
  --> ⊢ ∀ (n : ℕ) (z : Fin n → X), W.vac.f n z ≠ 0 → ∃ p, (∀ k < 0, |p k - spacing * ↑k| ≤ spacing * ↑q) ∧ ∀ (f : ℝ → ℝ), ∑ i, f (pos z i) = ∑ k ∈ range 0, f (p k)
  | vac => rintro (_ | n) z <;> simp [vac_f]
  --> ⊢ ∀ (n : ℕ) (z : Fin n → X), V.f 0 n z ≠ 0 → ∃ p, (∀ k < N✝, |p k - spacing * ↑k| ≤ spacing * ↑q) ∧ ∀ (f : ℝ → ℝ), ∑ i, f (pos z i) = ∑ k ∈ range N✝, f (p k)
  | zero => simp
  --> c : ℝ;  a✝¹ : Gen q G N✝ u✝ F✝;  a✝ : Gen q G N✝ u✝ F'✝
  --> a : ∀ (n : ℕ) (z : Fin n → X), F✝.f n z ≠ 0 → ∃ p, (∀ k < N✝, |p k - spacing * ↑k| ≤ spacing * ↑q) ∧ ∀ (f : ℝ → ℝ), ∑ i, f (pos z i) = ∑ k ∈ range N✝, f (p k)
  --> b : ∀ (n : ℕ) (z : Fin n → X), F'✝.f n z ≠ 0 → ∃ p, (∀ k < N✝, |p k - spacing * ↑k| ≤ spacing * ↑q) ∧ ∀ (f : ℝ → ℝ), ∑ i, f (pos z i) = ∑ k ∈ range N✝, f (p k)
  --> ⊢ ∀ (n : ℕ) (z : Fin n → X), (F✝ + c • F'✝).f n z ≠ 0 → ∃ p, (∀ k < N✝, |p k - spacing * ↑k| ≤ spacing * ↑q) ∧ ∀ (f : ℝ → ℝ), ∑ i, f (pos z i) = ∑ k ∈ range N✝, f (p k)
  | add c _ _ a b => exact fun n z h => (add_ne h).elim (a n z) (b n z)
  | @cre N u F g hg _ ih =>
    --> g : ℕ;  hg : 2 ≤ g ∧ g < G ∧ N + 1 ≤ gcell g + q ∧ gcell g + 2 ≤ N + q
    --> ih : ∀ (n : ℕ) (z : Fin n → X), F.f n z ≠ 0 → ∃ p, (∀ k < N, |p k - spacing * ↑k| ≤ spacing * ↑q) ∧ ∀ (f : ℝ → ℝ), ∑ i, f (pos z i) = ∑ k ∈ range N, f (p k)
    --> ⊢ ∀ (n : ℕ) (z : Fin n → X), ((cr g) F).f n z ≠ 0 → ∃ p, (∀ k < N + 1, |p k - spacing * ↑k| ≤ spacing * ↑q) ∧ ∀ (f : ℝ → ℝ), ∑ i, f (pos z i) = ∑ k ∈ range (N + 1), f (p k)
    rintro (_ | n) z h; /-> z : Fin 0 → X;  h : ((cr g) F).f 0 z ≠ 0 -/ exact (h (cre_zero (orb_good g))).elim
    --> n : ℕ;  z : Fin (n + 1) → X;  h : ((cr g) F).f (n + 1) z ≠ 0
    obtain ⟨i, -, a, b⟩ := cre_ne (orb_good g) h; obtain ⟨p, c, d⟩ := ih _ _ b
    --> i : Fin (n + 1);  a : orb clamp g (z i).1 ≠ 0;  b : F.f n (z ∘ i.succAbove) ≠ 0;  p : ℕ → ℝ
    --> c : ∀ k < N, |p k - spacing * ↑k| ≤ spacing * ↑q
    --> d : ∀ (f : ℝ → ℝ), ∑ i_1, f (pos (z ∘ i.succAbove) i_1) = ∑ k ∈ range N, f (p k)
    refine ⟨Function.update p N (z i).1, fun k hk => ?_, fun f => ?_⟩
    --> k : ℕ;  hk : k < N + 1  ⊢ |Function.update p N (z i).1 k - spacing * ↑k| ≤ spacing * ↑q
    · by_cases e : k = N; swap; /-> e : ¬k = N -/ simpa [e] using c k (by omega)
      --> e : k = N
      obtain ⟨j, l, -⟩ := (orb_lim g (z i).1).exists
      --> j : ℕ;  l : orb (sclamp j) g (z i).1 = orb clamp g (z i).1
      obtain ⟨l1, l2⟩ := not_not.1 (mt (fun h => (orb_zero j g _ h).1) (l ▸ a))
      --> l1 : (↑(gcell g) - 1) * spacing < (z i).1;  l2 : (z i).1 ≤ (↑(gcell g) + 2) * spacing
      obtain ⟨-, -, h1, h2⟩ := hg; rify at h1 h2; have := spacing_pos
      --> h1 : ↑N + 1 ≤ ↑(gcell g) + ↑q;  h2 : ↑(gcell g) + 2 ≤ ↑N + ↑q;  this : 0 < spacing
      rw [e, Function.update_self, abs_le]; /-> ⊢ -(spacing * ↑q) ≤ (z i).1 - spacing * ↑N ∧ (z i).1 - spacing * ↑N ≤ spacing * ↑q -/ constructor <;> nlinarith
    --> f : ℝ → ℝ  ⊢ ∑ i, f (pos z i) = ∑ k ∈ range (N + 1), f (Function.update p N (z i).1 k)
    · rw [Fin.sum_univ_succAbove _ i, sum_range_succ, Function.update_self, add_comm]; congr 1
      --> ⊢ ∑ i_1, f (pos z (i.succAbove i_1)) = ∑ x ∈ range N, f (Function.update p N (z i).1 x)
      exact (d f).trans (sum_congr rfl fun k hk => by rw [Function.update_of_ne (by grind)])
def Count (N u : ℕ) (F : V) : Prop := ∀ n z, F.f n z ≠ 0 → n = N ∧ ∑ i, (if (z i).2 = 0 then 1 else 0) = u
def Conv (F : ℕ → V) (G : V) : Prop := Bdd F ∧ ∀ n z, Tendsto (fun k => (F k).f n z) atTop (𝓝 (G.f n z))
lemma Conv.const (F) : Conv (fun _ => F) F := ⟨.const F, fun _ _ => tendsto_const_nhds⟩
lemma Conv.add {F G F' G'} (a : Conv F G) (b : Conv F' G') (c : ℝ) : Conv (fun k => F k + c • F' k) (G + c • G') :=
  ⟨a.1.add (b.1.smul c), fun n z => (a.2 n z).add ((b.2 n z).const_mul c)⟩
lemma Conv.sub {F G F' G'} (a : Conv F G) (b : Conv F' G') (c : ℝ) : Conv (fun k => c • F k - F' k) (c • G - G') :=
  ⟨(a.1.smul c).sub b.1, fun n z => ((a.2 n z).const_mul c).sub (b.2 n z)⟩
lemma Conv.cre {F G f g} (a : Conv F G) (h : Near f g) (σ) : Conv (fun k => cre (f k) σ (F k)) (cre g σ G) := by
  obtain ⟨N, C, b⟩ := a.1; obtain ⟨D, d⟩ := h.2
  --> N : ℕ;  C : ℝ;  b : ∀ (i : ℕ), Dom N C (F i).f;  D : ℝ;  d : ∀ (k : ℕ) (x : ℝ), |f k x| ≤ D * wt x
  simp only [Conv, Bdd, cre_f (h.good _), cre_f h.good']
  --> ⊢ (∃ N C, ∀ (i : ℕ), Dom N C (creR (spinor (f i) σ) (F i).f)) ∧ ∀ (n : ℕ) (z : Fin n → X), Tendsto (fun k => creR (spinor (f k) σ) (F k).f n z) atTop (𝓝 (creR (spinor g σ) G.f n z))
  refine ⟨⟨_, _, fun k => (b k).cre (d k) σ⟩, ?_⟩
  --> ⊢ ∀ (n : ℕ) (z : Fin n → X), Tendsto (fun k => creR (spinor (f k) σ) (F k).f n z) atTop (𝓝 (creR (spinor g σ) G.f n z))
  rintro (_ | n) z; /-> z : Fin 0 → X  ⊢ Tendsto (fun k => creR (spinor (f k) σ) (F k).f 0 z) atTop (𝓝 (creR (spinor g σ) G.f 0 z)) -/ exact tendsto_const_nhds
  --> n : ℕ;  z : Fin (n + 1) → X
  --> ⊢ Tendsto (fun k => creR (spinor (f k) σ) (F k).f (n + 1) z) atTop (𝓝 (creR (spinor g σ) G.f (n + 1) z))
  exact tendsto_finset_sum _ fun i _ => (Tendsto.const_mul _ (by unfold spinor; split_ifs; exacts [h.3 _, tendsto_const_nhds])).mul (a.2 _ _)
lemma Conv.int {F G F' G' n} (a : Conv F G) (b : Conv F' G') {U : (Fin n → X) → ℝ} (h : BM U) :
    Tendsto (fun k => ∫ z, U z * ((F k).f n z * (F' k).f n z)) atTop (𝓝 (∫ z, U z * (G.f n z * G'.f n z))) := by
  obtain ⟨_, C, c⟩ := a.1; obtain ⟨_, D, d⟩ := b.1; obtain ⟨E, e⟩ := h.2
  --> C : ℝ;  c : ∀ (i : ℕ), Dom w✝¹ C (F i).f;  D : ℝ;  d : ∀ (i : ℕ), Dom w✝ D (F' i).f;  E : ℝ
  --> e : ∀ (x : Fin n → X), |U x| ≤ E
  exact tendsto_integral_of_dominated_convergence _ (fun k => (h.int (V.int ..)).1) ((((wts_int n).const_mul C).mul_const D).const_mul E)
    (fun k => .of_forall fun z => abs_mul_le (e z) (abs_mul_le (c k n z).1 ((d k).le n z))) (.of_forall fun z => ((a.2 n z).mul (b.2 n z)).const_mul _)
lemma Conv.ip {F G F' G'} (a : Conv F G) (b : Conv F' G') : Tendsto (fun k => ip (F k) (F' k)) atTop (𝓝 (ip G G')) := by
  obtain ⟨N, C, c⟩ := a.1
  --> N : ℕ;  C : ℝ;  c : ∀ (i : ℕ), Dom N C (F i).f
  rw [ip_eq (N := N) (C := C) fun n z => ⟨le_of_tendsto' (a.2 n z).abs fun k => (c k n z).1, fun l => tendsto_nhds_unique (a.2 n z) (by simp [(c _ n z).2 l])⟩]
  --> ⊢ Tendsto (fun k => (W.ip (F k)) (F' k)) atTop (𝓝 (∑ n ∈ range N, lev n G G' / ↑n.factorial))
  simp only [ip_eq (c _)]; /-> ⊢ Tendsto (fun k => ∑ n ∈ range N, lev n (F k) (F' k) / ↑n.factorial) atTop … -/ exact tendsto_finset_sum _ fun n _ => .div_const (by simpa [lev] using a.int (n := n) b (.const 1)) _
lemma Smooth.cre {F f} (h : Smooth F) (g : Good f) (t : ContDiff ℝ (⊤ : ℕ∞) f ∧ HasCompactSupport f) (σ) : Smooth (cre f σ F) := by
  rintro (_ | n) s <;> unfold slice <;> simp only [cre_f g, creR]; /-> s : Fin 0 → Fin 2  ⊢ Test fun x => 0 -/ exact .zero
  --> n : ℕ;  s : Fin (n + 1) → Fin 2
  --> ⊢ Test fun x => ∑ x_1, (-1) ^ ↑x_1 * spinor f σ (x x_1, s x_1) * F.f n ((fun i => (x i, s i)) ∘ x_1.succAbove)
  refine .sum _ fun i => ?_; simp only [spinor]; split_ifs; swap; /-> i : Fin (n + 1);  h✝ : ¬s i = σ  ⊢ Test fun x => (-1) ^ ↑i * 0 * F.f n ((fun i => (x i, s i)) ∘ i.succAbove) -/ simpa using Test.zero
  --> i : Fin (n + 1);  h✝ : s i = σ
  --> ⊢ Test fun x => (-1) ^ ↑i * f (x i) * F.f n ((fun i => (x i, s i)) ∘ i.succAbove)
  have k := h n (s ∘ i.succAbove)
  --> k : Test (slice F (s ∘ i.succAbove))
  refine ⟨(contDiff_const.mul (t.1.comp (contDiff_apply ..))).mul (k.1.comp (contDiff_pi.2 fun _ => contDiff_apply ..)),
    .intro ((t.2.prod k.2).image (f := fun p => (i.insertNth p.1 p.2 : Fin (n + 1) → ℝ)) (by fun_prop)) fun x e => ?_⟩
  --> x : Fin (n + 1) → ℝ
  --> e : x ∉ (fun p => i.insertNth p.1 p.2) '' tsupport f ×ˢ tsupport (slice F (s ∘ i.succAbove))
  --> ⊢ (-1) ^ ↑i * f (x i) * F.f n ((fun i => (x i, s i)) ∘ i.succAbove) = 0
  contrapose! e
  --> e : (-1) ^ ↑i * f (x i) * F.f n ((fun i => (x i, s i)) ∘ i.succAbove) ≠ 0
  --> ⊢ x ∈ (fun p => i.insertNth p.1 p.2) '' tsupport f ×ˢ tsupport (slice F (s ∘ i.succAbove))
  exact ⟨(x i, i.removeNth x), ⟨subset_tsupport _ (right_ne_zero_of_mul (left_ne_zero_of_mul e)), subset_tsupport _ (right_ne_zero_of_mul e)⟩, by simp⟩
/-- An expansion of the field operator in the modes. -/
def expand (G : ℕ) (w : ℕ → ℝ → ℝ) (F : ℕ → V) (x : ℝ) (σ : Fin 2) : V := ∑ g ∈ range G, (if σ = gspin g then w g x else 0) • F g
lemma expand_cre {G w F F' g} (hg : g < G) (k : Good (w g)) (h : ∀ x σ, psi x σ F = expand G w F' x σ) (x σ) :
    psi x σ (cre (w g) (gspin g) F) = expand G w (fun j => Numerics.kd j g • F - cre (w g) (gspin g) (F' j)) x σ := by
  simp only [psi_cre k, h, expand, smul_sub, sum_sub_distrib, map_sum, map_smul]; congr 1
  --> ⊢ (if σ = gspin g then w g x else 0) • F = ∑ x_1 ∈ range G, (if σ = gspin x_1 then w x_1 x else 0) • Numerics.kd x_1 g • F
  rw [sum_eq_single_of_mem g (mem_range.2 hg) fun j _ e => by simp [Numerics.kd, e]]; /-> ⊢ (if σ = gspin g then w g x else 0) • F = (if σ = gspin g then w g x else 0) • Numerics.kd g g • F -/ simp only [Numerics.kd, if_true, one_smul]
lemma Gen.psi {q G N u F} (h : Gen q G N u F) : (∀ x σ, psi x σ F = expand G (orb clamp) (an · F) x σ) ∧ ∀ g, g < 2 ∨ G ≤ g → an g F = 0 := by
  induction h with
  --> ⊢ (∀ (x : ℝ) (σ : Fin 2), (W.psi x σ) W.vac = expand G (orb clamp) (fun x => (an x) W.vac) x σ) ∧ ∀ (g : ℕ), g < 2 ∨ G ≤ g → (an g) W.vac = 0
  | vac => exact ⟨fun x σ => by simp only [expand, an_vac, smul_zero, sum_const_zero]; rfl, fun g _ => an_vac g⟩
  --> ⊢ (∀ (x : ℝ) (σ : Fin 2), (W.psi x σ) 0 = expand G (orb clamp) (fun x => (an x) 0) x σ) ∧ ∀ (g : ℕ), g < 2 ∨ G ≤ g → (an g) 0 = 0
  | zero => simp [expand]
  --> c : ℝ;  a✝¹ : Gen q G N✝ u✝ F✝;  a✝ : Gen q G N✝ u✝ F'✝
  --> a : (∀ (x : ℝ) (σ : Fin 2), (W.psi x σ) F✝ = expand G (orb clamp) (fun x => (an x) F✝) x σ) ∧ ∀ (g : ℕ), g < 2 ∨ G ≤ g → (an g) F✝ = 0
  --> b : (∀ (x : ℝ) (σ : Fin 2), (W.psi x σ) F'✝ = expand G (orb clamp) (fun x => (an x) F'✝) x σ) ∧ ∀ (g : ℕ), g < 2 ∨ G ≤ g → (an g) F'✝ = 0
  --> ⊢ (∀ (x : ℝ) (σ : Fin 2), (W.psi x σ) (F✝ + c • F'✝) = expand G (orb clamp) (fun x => (an x) (F✝ + c • F'✝)) x σ) ∧ ∀ (g : ℕ), g < 2 ∨ G ≤ g → (an g) (F✝ + c • F'✝) = 0
  | add c _ _ a b => exact ⟨fun x σ => by simp only [map_add, map_smul, a.1, b.1, expand, smul_add, sum_add_distrib, smul_sum, smul_comm c], fun g h => by simp [a.2 g h, b.2 g h]⟩
  --> g : ℕ;  hg : 2 ≤ g ∧ g < G ∧ N✝ + 1 ≤ gcell g + q ∧ gcell g + 2 ≤ N✝ + q;  a✝ : Gen q G N✝ u✝ F✝
  --> a : (∀ (x : ℝ) (σ : Fin 2), (W.psi x σ) F✝ = expand G (orb clamp) (fun x => (an x) F✝) x σ) ∧ ∀ (g : ℕ), g < 2 ∨ G ≤ g → (an g) F✝ = 0
  --> ⊢ (∀ (x : ℝ) (σ : Fin 2), (W.psi x σ) ((cr g) F✝) = expand G (orb clamp) (fun x => (an x) ((cr g) F✝)) x σ) ∧ ∀ (g_1 : ℕ), g_1 < 2 ∨ G ≤ g_1 → (an g_1) ((cr g) F✝) = 0
  | cre g hg _ a => simp only [an_cr]; /-> ⊢ (∀ (x : ℝ) (σ : Fin 2), (W.psi x σ) ((cr g) F✝) = expand G (orb clamp) (fun x => Numerics.kd x g • F✝ - (cr g) ((an x) F✝)) x σ) ∧ ∀ (g_1 : ℕ), g_1 < 2 ∨ G ≤ g_1 → Numerics.kd g_1 g • F✝ - (cr g) ((an g_1) F✝) = 0 -/ exact ⟨expand_cre hg.2.1 (orb_good g) a.1, fun j h => by simp [a.2 j h, Numerics.kd, show j ≠ g by omega]⟩
lemma Gen.approx {q G N u F} (h : Gen q G N u F) : ∃ (A : ℕ → V) (B : ℕ → ℕ → V), Conv A F ∧ (∀ g, Conv (B · g) (an g F)) ∧
    ∀ k, Smooth (A k) ∧ Count N u (A k) ∧ ∀ x σ, W.psi x σ (A k) = expand G (orb (sclamp k)) (B k) x σ := by
  induction h with
  | vac =>
    --> ⊢ ∃ A B, Conv A W.vac ∧ (∀ (g : ℕ), Conv (fun x => B x g) ((an g) W.vac)) ∧ ∀ (k : ℕ), Smooth (A k) ∧ Count 0 0 (A k) ∧ …
    refine ⟨_, fun _ _ => 0, .const _, fun g => an_vac g ▸ .const _, fun k => ⟨?_, ?_, fun x σ => by simp only [expand, smul_zero, sum_const_zero]; /-> k : ℕ;  x : ℝ;  σ : Fin 2  ⊢ (W.psi x σ) W.vac = 0 -/ rfl⟩⟩
    --> k : ℕ  ⊢ Smooth W.vac
    · rintro (_ | n) s; /-> s : Fin 0 → Fin 2  ⊢ Test (slice W.vac s) -/ exacts [⟨contDiff_const, .of_compactSpace _⟩, Test.zero]
    --> k : ℕ  ⊢ Count 0 0 W.vac
    · rintro (_ | n) z <;> simp [vac_f]
  --> ⊢ ∃ A B, Conv A 0 ∧ (∀ (g : ℕ), Conv (fun x => B x g) ((an g) 0)) ∧ ∀ (k : ℕ), Smooth (A k) ∧ Count N✝ u✝ (A k) ∧ …
  | zero => exact ⟨_, fun _ _ => 0, .const _, fun g => by simpa using .const _, fun k => ⟨fun _ _ => Test.zero, by simp [Count], by simp [expand]⟩⟩
  | add c _ _ a b =>
    --> c : ℝ;  a✝¹ : Gen q G N✝ u✝ F✝;  a✝ : Gen q G N✝ u✝ F'✝
    --> a : ∃ A B, Conv A F✝ ∧ (∀ (g : ℕ), Conv (fun x => B x g) ((an g) F✝)) ∧ ∀ (k : ℕ), Smooth (A k) ∧ Count N✝ u✝ (A k) ∧ ∀ (x : ℝ) (σ : Fin 2), (W.psi x σ) (A k) = expand G (orb (sclamp k)) (B k) x σ
    --> b : ∃ A B, Conv A F'✝ ∧ (∀ (g : ℕ), Conv (fun x => B x g) ((an g) F'✝)) ∧ ∀ (k : ℕ), Smooth (A k) ∧ Count N✝ u✝ (A k) ∧ ∀ (x : ℝ) (σ : Fin 2), (W.psi x σ) (A k) = expand G (orb (sclamp k)) (B k) x σ
    --> ⊢ ∃ A B, Conv A (F✝ + c • F'✝) ∧ (∀ (g : ℕ), Conv (fun x => B x g) ((an g) (F✝ + c • F'✝))) ∧ ∀ (k : ℕ), Smooth (A k) ∧ Count N✝ u✝ (A k) ∧ …
    obtain ⟨A, B, a1, a2, a3⟩ := a; obtain ⟨A', B', b1, b2, b3⟩ := b
    --> A : ℕ → V;  B : ℕ → ℕ → V;  a1 : Conv A F✝;  a2 : ∀ (g : ℕ), Conv (fun x => B x g) ((an g) F✝)
    --> a3 : ∀ (k : ℕ), Smooth (A k) ∧ Count N✝ u✝ (A k) ∧ ∀ (x : ℝ) (σ : Fin 2), (W.psi x σ) (A k) = expand G (orb (sclamp k)) (B k) x σ
    --> A' : ℕ → V;  B' : ℕ → ℕ → V;  b1 : Conv A' F'✝;  b2 : ∀ (g : ℕ), Conv (fun x => B' x g) ((an g) F'✝)
    --> b3 : ∀ (k : ℕ), Smooth (A' k) ∧ Count N✝ u✝ (A' k) ∧ ∀ (x : ℝ) (σ : Fin 2), (W.psi x σ) (A' k) = expand G (orb (sclamp k)) (B' k) x σ
    refine ⟨_, fun k g => B k g + c • B' k g, a1.add b1 c, fun g => by simpa using (a2 g).add (b2 g) c, fun k => ⟨fun n s => ?_,
      fun n z h => (add_ne h).elim ((a3 k).2.1 n z) ((b3 k).2.1 n z), fun x σ => ?_⟩⟩
    --> k n : ℕ;  s : Fin n → Fin 2  ⊢ Test (slice (A k + c • A' k) s)
    · have x := (a3 k).1 n s; have y := ((b3 k).1 n s).perm c 1; /-> x : Test (slice (A k) s);  y : Test fun x => c * slice (A' k) s (x ∘ ⇑1) -/ exact ⟨x.1.add y.1, x.2.add y.2⟩
    --> k : ℕ;  x : ℝ;  σ : Fin 2
    --> ⊢ (W.psi x σ) (A k + c • A' k) = expand G (orb (sclamp k)) ((fun k g => B k g + c • B' k g) k) x σ
    · simp only [map_add, map_smul, (a3 k).2.2, (b3 k).2.2, expand, smul_add, sum_add_distrib, smul_sum, smul_comm c]
  | cre g hg _ a =>
    --> g : ℕ;  hg : 2 ≤ g ∧ g < G ∧ N✝ + 1 ≤ gcell g + q ∧ gcell g + 2 ≤ N✝ + q;  a✝ : Gen q G N✝ u✝ F✝
    --> a : ∃ A B, Conv A F✝ ∧ (∀ (g : ℕ), Conv (fun x => B x g) ((an g) F✝)) ∧ ∀ (k : ℕ), Smooth (A k) ∧ Count N✝ u✝ (A k) ∧ ∀ (x : ℝ) (σ : Fin 2), (W.psi x σ) (A k) = expand G (orb (sclamp k)) (B k) x σ
    --> ⊢ ∃ A B, Conv A ((cr g) F✝) ∧ (∀ (g_1 : ℕ), Conv (fun x => B x g_1) ((an g_1) ((cr g) F✝))) ∧ ∀ (k : ℕ), Smooth (A k) ∧ Count (N✝ + 1) (u✝ + if gspin g = 0 then 1 else 0) (A k) ∧ …
    obtain ⟨A, B, a1, a2, a3⟩ := a; have nr := (orb_near g).1
    --> A : ℕ → V;  B : ℕ → ℕ → V;  a1 : Conv A F✝;  a2 : ∀ (g : ℕ), Conv (fun x => B x g) ((an g) F✝)
    --> a3 : ∀ (k : ℕ), Smooth (A k) ∧ Count N✝ u✝ (A k) ∧ ∀ (x : ℝ) (σ : Fin 2), (W.psi x σ) (A k) = expand G (orb (sclamp k)) (B k) x σ
    --> nr : Near (fun k => orb (sclamp k) g) (orb clamp g)
    refine ⟨_, fun k j => Numerics.kd j g • A k - W.cre (orb (sclamp k) g) (gspin g) (B k j), a1.cre nr _, fun j => an_cr .. ▸ a1.sub ((a2 j).cre nr _) _,
      fun k => ⟨(a3 k).1.cre (nr.good k) (orb_test k g) _, ?_, expand_cre hg.2.1 (nr.good k) (a3 k).2.2⟩⟩
    --> k : ℕ
    --> ⊢ Count (N✝ + 1) (u✝ + if gspin g = 0 then 1 else 0) ((W.cre (orb (sclamp k) g) (gspin g)) (A k))
    rintro (_ | n) z h; /-> z : Fin 0 → X;  h : ((W.cre (orb (sclamp k) g) (gspin g)) (A k)).f 0 z ≠ 0  ⊢ 0 = N✝ + 1 ∧ (∑ i, if (z i).2 = 0 then 1 else 0) = u✝ + if gspin g = 0 then 1 else 0 -/ exact (h (cre_zero (nr.good k))).elim
    --> n : ℕ;  z : Fin (n + 1) → X;  h : ((W.cre (orb (sclamp k) g) (gspin g)) (A k)).f (n + 1) z ≠ 0
    --> ⊢ n + 1 = N✝ + 1 ∧ (∑ i, if (z i).2 = 0 then 1 else 0) = u✝ + if gspin g = 0 then 1 else 0
    obtain ⟨i, a, -, b⟩ := cre_ne (nr.good k) h; obtain ⟨rfl, rfl⟩ := (a3 k).2.1 _ _ b
    --> i : Fin (n + 1);  a : (z i).2 = gspin g;  b : (A k).f n (z ∘ i.succAbove) ≠ 0
    --> hg : 2 ≤ g ∧ g < G ∧ n + 1 ≤ gcell g + q ∧ gcell g + 2 ≤ n + q
    --> a✝ : Gen q G n (∑ i_1, if ((z ∘ i.succAbove) i_1).2 = 0 then 1 else 0) F✝
    --> a3 : ∀ (k : ℕ), Smooth (A k) ∧ Count n (∑ i_1, if ((z ∘ i.succAbove) i_1).2 = 0 then 1 else 0) (A k) ∧ …
    --> ⊢ n + 1 = n + 1 ∧ (∑ i, if (z i).2 = 0 then 1 else 0) = (∑ i_1, if ((z ∘ i.succAbove) i_1).2 = 0 then 1 else 0) + if gspin g = 0 then 1 else 0
    exact ⟨rfl, by rw [Fin.sum_univ_succAbove _ i, a, add_comm]; /-> ⊢ ((∑ i_1, if (z (i.succAbove i_1)).2 = 0 then 1 else 0) + if gspin g = 0 then 1 else 0) = … -/ rfl⟩

lemma fock_bound {N} {b : ℝ} (h : ∀ f : (Fin N → ℝ) → ℝ, Test f → Young (N / 2) f → ∫ x, f x ^ 2 = 1 → b ≤ en (cou N) f) {F} (sm : Smooth F) (ct : Count N (N / 2) F) :
    b * ip F F ≤ (∑ s : Fin N → Fin 2, en (cou N) (slice F s)) / N.factorial := by
  rw [ip_slice (N := N) fun n z e => by_contra fun l => e (ct n z l).1, ← mul_div_assoc, mul_sum]; gcongr with s
  --> s : Fin N → Fin 2;  a✝ : s ∈ univ  ⊢ b * ∫ (x : Fin N → ℝ), slice F s x ^ 2 ≤ en (cou N) (slice F s)
  have t := sm N s
  --> t : Test (slice F s)
  by_cases z : ∀ x, slice F s x = 0
  --> z : ∀ (x : Fin N → ℝ), slice F s x = 0
  · simp [show slice F s = fun _ => 0 from funext z, en, pd]
  --> z : ¬∀ (x : Fin N → ℝ), slice F s x = 0
  push Not at z; obtain ⟨x, hx⟩ := z
  --> x : Fin N → ℝ;  hx : slice F s x ≠ 0
  have p : 0 < ∫ x, slice F s x ^ 2 := (t.1.continuous.fun_pow 2).integral_pos_of_hasCompactSupport_nonneg_nonzero
    (t.2.comp_left (g := (· ^ 2)) (by simp)) (fun _ => sq_nonneg _) (pow_ne_zero 2 hx)
  have c0 : Fintype.card {i : Fin N // std (N / 2) i = 0} = Fintype.card {i // s i = 0} := by
    rw [Fintype.card_subtype, Fintype.card_subtype, card_filter (s · = 0), (ct N _ hx).2]
    --> ⊢ #{x | std (N / 2) x = 0} = N / 2
    simp [std, Fin.card_filter_val_lt]; /-> ⊢ N / 2 ≤ N -/ omega
  obtain ⟨e, he⟩ : ∃ e : Equiv.Perm (Fin N), ∀ i, s (e i) = std (N / 2) i := by
    refine ⟨(Fintype.equivOfCardEq c0).extendSubtype, fun i => ?_⟩
    --> i : Fin N  ⊢ s ((Fintype.equivOfCardEq c0).extendSubtype i) = std (N / 2) i
    have a := (Fintype.equivOfCardEq c0).extendSubtype_mem i; have b := (Fintype.equivOfCardEq c0).extendSubtype_not_mem i
    --> h : ∀ (f : (Fin N → ℝ) → ℝ), Test f → Young (N / 2) f → ∫ (x : Fin N → ℝ), f x ^ 2 = 1 → b✝ ≤ en (cou N) f
    --> a : std (N / 2) i = 0 → s ((Fintype.equivOfCardEq c0).extendSubtype i) = 0
    --> b : ¬std (N / 2) i = 0 → ¬s ((Fintype.equivOfCardEq c0).extendSubtype i) = 0
    omega
  have q : (√(∫ x, slice F s x ^ 2))⁻¹ ^ 2 = (∫ x, slice F s x ^ 2)⁻¹ := by rw [inv_pow, Real.sq_sqrt p.le]
  have := h _ (t.perm (√(∫ x, slice F s x ^ 2))⁻¹ e.symm) (fun i j ne l x => by
    --> hx : slice F s x✝ ≠ 0;  i j : Fin N;  ne : i ≠ j;  l : ↑i < N / 2 ↔ ↑j < N / 2
    --> ⊢ (√(∫ (x : Fin N → ℝ), slice F s x ^ 2))⁻¹ * slice F s ((x ∘ ⇑(Equiv.swap i j)) ∘ ⇑(Equiv.symm e)) = -((√(∫ (x : Fin N → ℝ), slice F s x ^ 2))⁻¹ * slice F s (x ∘ ⇑(Equiv.symm e)))
    have k : s (e i) = s (e j) := by simp only [he, std, l]
    rw [← mul_neg, slice, slice, ← F.anti N (e i) (e j) (by simpa)]; congr 2; funext m
    --> m : Fin N  ⊢ (… m, s m) = ((fun i => ((x ∘ ⇑(Equiv.symm e)) i, s i)) ∘ ⇑(Equiv.swap (e i) (e j))) m
    obtain ⟨m, rfl⟩ := e.surjective m
    --> ⊢ (… (e m), s (e m)) = … (e m)
    simp only [Function.comp_apply, e.injective.swap_apply, e.symm_apply_apply, Prod.mk.injEq, true_and]; rw [Equiv.swap_apply_def]; /-> ⊢ s (e m) = s (e (if m = i then j else if m = j then i else m)) -/ grind)
    (by rw [norm_perm, q, inv_mul_cancel₀ p.ne'])
  --> this : b ≤ en (cou N) fun x => (√(∫ (x : Fin N → ℝ), slice F s x ^ 2))⁻¹ * slice F s (x ∘ ⇑(Equiv.symm e))
  rwa [en_perm t, q, le_inv_mul_iff₀' p] at this
lemma int_expand {w : ℕ → ℝ → ℝ} (h : ∀ g, Good (w g)) (G F σ) : ∫ x, ip (expand G w F x σ) (expand G w F x σ) =
    ∑ k ∈ range G ×ˢ range G, (if σ = gspin k.1 ∧ σ = gspin k.2 then 1 else 0) * ip (F k.2) (F k.1) * ∫ x, w k.1 x * w k.2 x := by
  simp only [← integral_const_mul]; rw [← integral_finset_sum _ fun k _ => ((h _).mul (h _)).int.const_mul _]
  --> ⊢ … = ∫ (a : ℝ), ∑ i ∈ range G ×ˢ range G, (if σ = gspin i.1 ∧ σ = gspin i.2 then 1 else 0) * (ip (F i.2)) (F i.1) * (w i.1 a * w i.2 a)
  congr 1; ext x; simp only [expand, map_sum, map_smul, LinearMap.sum_apply, LinearMap.smul_apply, smul_eq_mul, mul_sum, sum_product]
  --> x : ℝ
  --> ⊢ ∑ x_1 ∈ range G, ∑ i ∈ range G, (if σ = gspin x_1 then w x_1 x else 0) * ((if σ = gspin i then w i x else 0) * (ip (F i)) (F x_1)) = ∑ x_1 ∈ range G, ∑ x_2 ∈ range G, (if σ = gspin x_1 ∧ σ = gspin x_2 then 1 else 0) * (ip (F x_2)) (F x_1) * (w x_1 x * w x_2 x)
  refine sum_congr rfl fun i _ => sum_congr rfl fun j _ => ?_; simp only [ite_and]; /-> i : ℕ;  x✝¹ : i ∈ range G;  j : ℕ;  x✝ : j ∈ range G  ⊢ (if σ = gspin i then w i x else 0) * ((if σ = gspin j then w j x else 0) * (ip (F j)) (F i)) = (if σ = gspin i then if σ = gspin j then 1 else 0 else 0) * (ip (F j)) (F i) * (w i x * w j x) -/ split_ifs <;> ring
theorem variational {N q G F} {b : ℝ} (h : ∀ f : (Fin N → ℝ) → ℝ, Test f → Young (N / 2) f → ∫ x, f x ^ 2 = 1 → b ≤ en (cou N) f) (N0 : 0 < N) (g : Gen q G N (N / 2) F) :
    b * ip F F ≤ (∑ σ, ∫ x, ip (expand G (orb' clamp (box 0 1)) (an · F) x σ) (expand G (orb' clamp (box 0 1)) (an · F) x σ)) / 2 + Ex F (@cou N N) := by
  obtain ⟨A, B, a1, a2, a3⟩ := g.approx
  --> A : ℕ → V;  B : ℕ → ℕ → V;  a1 : Conv A F;  a2 : ∀ (g : ℕ), Conv (fun x => B x g) ((an g) F)
  --> a3 : ∀ (k : ℕ), Smooth (A k) ∧ Count N (N / 2) (A k) ∧ ∀ (x : ℝ) (σ : Fin 2), (psi x σ) (A k) = expand G (orb (sclamp k)) (B k) x σ
  refine le_of_tendsto_of_tendsto' (g := fun k => (∑ σ, ∫ x, ip (expand G (orb' (sclamp k) (sclamp' k)) (B k) x σ) (expand G (orb' (sclamp k) (sclamp' k)) (B k) x σ)) / 2 + Ex (A k) (@cou N N))
    ((a1.ip a1).const_mul b) (.add (.div_const (tendsto_finset_sum _ fun σ _ => ?_) _) ((a1.int a1 ((cou_bm N).comp pos_meas)).div_const _)) fun k => ?_
  --> σ : Fin 2;  x✝ : σ ∈ univ
  --> ⊢ Tendsto (fun k => ∫ (x : ℝ), (ip (expand G (orb' (sclamp k) (sclamp' k)) (B k) x σ)) (expand G (orb' (sclamp k) (sclamp' k)) (B k) x σ)) atTop (𝓝 (∫ (x : ℝ), …))
  · simp only [fun k => int_expand fun g => (orb_near g).2.good k, int_expand fun g => (orb_near g).2.good']
    --> ⊢ Tendsto (fun k => ∑ k_1 ∈ range G ×ˢ range G, (if σ = gspin k_1.1 ∧ σ = gspin k_1.2 then 1 else 0) * (ip (B k k_1.2)) (B k k_1.1) * ∫ (x : ℝ), orb' (sclamp k) (sclamp' k) k_1.1 x * orb' (sclamp k) (sclamp' k) k_1.2 x) atTop (𝓝 (∑ k ∈ range G ×ˢ range G, (if σ = gspin k.1 ∧ σ = gspin k.2 then 1 else 0) * (ip ((an k.2) F)) ((an k.1) F) * ∫ (x : ℝ), orb' clamp (box 0 1) k.1 x * orb' clamp (box 0 1) k.2 x))
    refine tendsto_finset_sum _ fun j _ => (((a2 _).ip (a2 _)).const_mul _).mul ?_
    --> j : ℕ × ℕ;  x✝ : j ∈ range G ×ˢ range G
    --> ⊢ Tendsto (fun k => ∫ (x : ℝ), orb' (sclamp k) (sclamp' k) j.1 x * orb' (sclamp k) (sclamp' k) j.2 x) atTop (𝓝 (∫ (x : ℝ), orb' clamp (box 0 1) j.1 x * orb' clamp (box 0 1) j.2 x))
    have x := (orb_near j.1).2; have y := (orb_near j.2).2; obtain ⟨C, c⟩ := x.2; obtain ⟨D, d⟩ := y.2
    --> x : Near (fun k => orb' (sclamp k) (sclamp' k) j.1) (orb' clamp (box 0 1) j.1)
    --> y : Near (fun k => orb' (sclamp k) (sclamp' k) j.2) (orb' clamp (box 0 1) j.2);  C : ℝ
    --> c : ∀ (k : ℕ) (x : ℝ), |orb' (sclamp k) (sclamp' k) j.1 x| ≤ C * wt x;  D : ℝ
    --> d : ∀ (k : ℕ) (x : ℝ), |orb' (sclamp k) (sclamp' k) j.2 x| ≤ D * wt x
    exact tendsto_integral_of_dominated_convergence _ (fun k => ((x.good k).mul (y.good k)).int.1) ((wt_int.const_mul C).mul_const (|D| * 1))
      (fun k => .of_forall fun t => abs_mul_le (c k t) ((d k t).trans (mul_le_mul (le_abs_self _) (wt_le t) (wt_pos t).le (abs_nonneg _)))) (.of_forall fun t => (x.3 t).mul (y.3 t))
  --> k : ℕ
  --> ⊢ b * (ip (A k)) (A k) ≤ (∑ σ, ∫ (x : ℝ), (ip (expand G (orb' (sclamp k) (sclamp' k)) (B k) x σ)) (expand G (orb' (sclamp k) (sclamp' k)) (B k) x σ)) / 2 + Ex (A k) (cou N)
  obtain ⟨sm, ct, e⟩ := a3 k
  --> sm : Smooth (A k);  ct : Count N (N / 2) (A k)
  --> e : ∀ (x : ℝ) (σ : Fin 2), (psi x σ) (A k) = expand G (orb (sclamp k)) (B k) x σ
  obtain ⟨D, fam, -, kin⟩ := sm.kin (N := N - 1) fun n z e => by_contra fun l => e (by have := (ct n z l).1; /-> n : ℕ;  z : Fin n → X;  e : n ≠ N - 1 + 1;  l : ¬(A k).f n z = 0;  this : n = N  ⊢ n = N - 1 + 1 -/ omega)
  --> D : ℝ → Fin 2 → V;  fam : ∀ (σ : Fin 2), Fam (fun y => (psi y σ) (A k)) fun y => D y σ
  --> kin : ∑ σ, ∫ (y : ℝ), (ip (D y σ)) (D y σ) = (∑ s, ∫ (x : Fin (N - 1 + 1) → ℝ), ∑ i, pd (slice (A k) s) i x ^ 2) / ↑(N - 1 + 1).factorial
  rw [Nat.sub_add_cancel N0] at kin
  --> kin : … = (∑ s, ∫ (x : Fin N → ℝ), ∑ i, pd (slice (A k) s) i x ^ 2) / ↑N.factorial
  have d (y σ) : D y σ = expand G (orb' (sclamp k) (sclamp' k)) (B k) y σ := V.ext fun n z => ((fam σ).der y n z).unique (by
    --> y : ℝ;  σ : Fin 2;  n : ℕ;  z : Fin n → X
    --> ⊢ HasDerivAt (fun t => ((psi t σ) (A k)).f n z) ((expand G (orb' (sclamp k) (sclamp' k)) (B k) y σ).f n z) y
    simp only [e, expand, V.sum_f, V.smul_f]
    --> ⊢ HasDerivAt (fun t => ∑ i ∈ range G, (if σ = gspin i then orb (sclamp k) i t else 0) * (B k i).f n z) (∑ i ∈ range G, (if σ = gspin i then orb' (sclamp k) (sclamp' k) i y else 0) * (B k i).f n z) y
    exact .fun_sum fun g _ => .mul_const (by split_ifs; exacts [orb_der .., hasDerivAt_const ..]) _)
  refine (fock_bound h sm ct).trans_eq ?_; rw [en_slice (cou_bm N), ← kin]; /-> ⊢ (∑ σ, ∫ (y : ℝ), (ip (D y σ)) (D y σ)) / 2 + Ex (A k) (cou N) = … -/ simp only [d]

end W
end

/-! ## The Hamiltonian of the finite elements, as a matrix product operator -/
noncomputable section
namespace W
open Finset
set_option maxSynthPendingDepth 3

abbrev Form := V →ₗ[ℝ] V →ₗ[ℝ] ℝ
/-- Slot `2g` destroys mode `g` in the ket, and slot `2g + 1` destroys it in the bra. -/
def onSlot (c : ℕ → V →ₗ[ℝ] V) (ket : Prop) [Decidable ket] (g : ℕ) : Form →ₗ[ℝ] Form where
  toFun β := if ket then β.compl₂ (c g) else β.comp (c g)
  map_add' _ _ := by split_ifs <;> rfl
  map_smul' _ _ := by split_ifs <;> rfl
lemma onSlot_apply (c ket) [Decidable ket] (g β F G) : onSlot c ket g β F G = if ket then β F (c g G) else β (c g F) G := by
  simp only [onSlot, LinearMap.coe_mk, AddHom.coe_mk]; /-> ⊢ ((if ket then LinearMap.compl₂ β (c g) else β ∘ₗ c g) F) G = if ket then (β F) ((c g) G) else (β ((c g) F)) G -/ split_ifs <;> rfl
def sl (J t : ℕ) : Form →ₗ[ℝ] Form := onSlot an (t % 2 = 0) (8 * J + t / 2)
/-- The derivative in a slot, for a form of parity `σ`. -/
def dd (J : ℕ) (σ : ℝ) (s : ℕ) : Form →ₗ[ℝ] Form := onSlot cr (s % 2 = 0) (8 * J + s / 2) - σ • onSlot an (s % 2 = 1) (8 * J + s / 2)
lemma sl_next (J t) : sl (J + 1) t = sl J (16 + t) := by simp only [sl, show (16 + t) % 2 = t % 2 by omega, show 8 * J + (16 + t) / 2 = 8 * (J + 1) + t / 2 by omega]
lemma dd_next (J σ t) : dd (J + 1) σ t = dd J σ (16 + t) := by simp only [dd, show (16 + t) % 2 = t % 2 by omega, show 8 * J + (16 + t) / 2 = 8 * (J + 1) + t / 2 by omega]
lemma sl_sl (J s t β) : sl J s (sl J t β) = Numerics.eta s t • sl J t (sl J s β) := by
  ext F G : 2
  --> F G : V  ⊢ (((sl J s) ((sl J t) β)) F) G = ((Numerics.eta s t • (sl J t) ((sl J s) β)) F) G
  rcases s.mod_two_eq_zero_or_one with a | a <;> rcases t.mod_two_eq_zero_or_one with b | b <;> simp [sl, onSlot_apply, Numerics.eta, a, b, an_an (8 * J + s / 2) (8 * J + t / 2)]
lemma dd_sl (J σ s t β) : dd J σ s (sl J t β) = Numerics.kd s t • β + Numerics.eta s t • sl J t (dd J (-σ) s β) := by
  ext F G : 2
  --> F G : V
  --> ⊢ (((dd J σ s) ((sl J t) β)) F) G = ((Numerics.kd s t • β + Numerics.eta s t • (sl J t) ((dd J (-σ) s) β)) F) G
  have e : Numerics.kd s t = if s % 2 = t % 2 then Numerics.kd (8 * J + t / 2) (8 * J + s / 2) else 0 := by unfold Numerics.kd; /-> ⊢ (if s = t then 1 else 0) = if s % 2 = t % 2 then if 8 * J + t / 2 = 8 * J + s / 2 then 1 else 0 else 0 -/ grind
  rcases s.mod_two_eq_zero_or_one with a | a <;> rcases t.mod_two_eq_zero_or_one with b | b <;>
    simp [e, dd, sl, onSlot_apply, Numerics.eta, a, b, an_an (8 * J + s / 2) (8 * J + t / 2), an_cr] <;> ring
lemma dd_ip (J s) : dd J 1 s ip = 0 := by
  ext F G : 2; /-> F G : V  ⊢ (((dd J 1 s) ip) F) G = (0 F) G -/ rcases s.mod_two_eq_zero_or_one with a | a <;> simp [dd, onSlot_apply, a, an, cr, ip_cre, ip_cre']
def Vac (g : ℕ) (F : V) : Prop := ∀ h ≥ g, an h F = 0
lemma Vac.mono {g h F} (a : Vac g F) (l : g ≤ h) : Vac h F := fun k e => a k (l.trans e)
lemma Vac.cr {g F} (a : Vac g F) : Vac (g + 1) (cr g F) := fun k e => by simp [an_cr, a k (by omega), Numerics.kd, show k ≠ g by omega]
lemma sl_null {g J t F G} (a : Vac g F) (b : Vac g G) (h : g ≤ 8 * J + t / 2) (β) : sl J t β F G = 0 := by simp [sl, onSlot_apply, a _ h, b _ h]
lemma sl_null' {g J t F G} (a : Vac g F) (b : Vac g G) (h : g ≤ 8 * J + t / 2) (s β) : sl J s (sl J t β) F G = 0 := by rw [sl_sl]; /-> ⊢ ((Numerics.eta s t • (sl J t) ((sl J s) β)) F) G = 0 -/ simp [sl_null a b h]
lemma sum_kds {M} [AddCommGroup M] [Module ℝ M] {n i} (h : i < n) (f : ℕ → M) : ∑ j ∈ range n, Numerics.kd i j • f j = f i := by simp [Numerics.kd, h]
lemma sum_kdm {n i} (h : i < n) (f : ℕ → ℝ) : ∑ j ∈ range n, Numerics.kd i j * f j = f i := sum_kds h f

def G1 (J : ℕ) (β : Form) (f : ℕ → ℝ) : Form := ∑ t ∈ range 36, f t • sl J t β
def G2 (J : ℕ) (β : Form) (f : ℕ → ℕ → ℝ) : Form := ∑ t ∈ range 36, sl J t (G1 J β (f t))
def G3 (J : ℕ) (f : ℕ → ℕ → ℕ → ℝ) : Form := ∑ t ∈ range 36, sl J t (G2 J ip (f t))
def G4 (J : ℕ) (f : ℕ → ℕ → ℕ → ℕ → ℝ) : Form := ∑ t ∈ range 36, sl J t (G3 J (f t))
section
variable {J s : ℕ} {β : Form}
lemma G1_lin (f g) (c : ℝ) : G1 J β (fun t => f t + c * g t) = G1 J β f + c • G1 J β g := by simp only [G1, add_smul, mul_smul, sum_add_distrib, smul_sum]
lemma G2_lin (f g) (c : ℝ) : G2 J β (fun t u => f t u + c * g t u) = G2 J β f + c • G2 J β g := by simp only [G2, G1_lin, map_add, map_smul, sum_add_distrib, smul_sum]
lemma G2_sum (n) (c : ℕ → ℝ) (f : ℕ → ℕ → ℕ → ℝ) : G2 J β (fun t u => ∑ p ∈ range n, c p * f p t u) = ∑ p ∈ range n, c p • G2 J β (f p) := by
  induction n with | zero => simp [G2, G1] | succ n ih => simp only [sum_range_succ, G2_lin, ih]
lemma G2_eq (f) : G2 J β f = ∑ t ∈ range 36, ∑ u ∈ range 36, f t u • sl J t (sl J u β) := by simp only [G2, G1, map_sum, map_smul]
lemma dd_sum (h : s < 36) (σ) (f : ℕ → Form) : dd J σ s (∑ t ∈ range 36, sl J t (f t)) = f s + ∑ t ∈ range 36, Numerics.eta s t • sl J t (dd J (-σ) s (f t)) := by
  simp only [map_sum, dd_sl, sum_add_distrib, sum_kds h]
lemma dd_G1 (h : s < 36) (k : dd J 1 s β = 0) (f) : dd J (-1) s (G1 J β f) = f s • β := by
  simp only [G1, map_sum, map_smul, dd_sl, neg_neg, k, map_zero, smul_zero, add_zero, smul_comm (f _), sum_kds h]
lemma dd_G2 (h : s < 36) (k : dd J 1 s β = 0) (f) : dd J 1 s (G2 J β f) = G1 J β fun t => f s t + Numerics.eta s t * f t s := by
  simp only [G2, dd_sum h, dd_G1 h k]; /-> ⊢ G1 J β (f s) + ∑ x ∈ range 36, Numerics.eta s x • (sl J x) (f x s • β) = … -/ simp only [G1, map_smul, add_smul, mul_smul, sum_add_distrib]
lemma dd_G3 (h : s < 36) (f) : dd J (-1) s (G3 J f) = G2 J ip fun a b => f s a b + Numerics.eta s a * (f a s b + Numerics.eta s b * f a b s) := by
  simp only [G3, dd_sum h, neg_neg, dd_G2 h (dd_ip J s)]; /-> ⊢ G2 J ip (f s) + ∑ x ∈ range 36, Numerics.eta s x • (sl J x) (G1 J ip fun t => f x s t + Numerics.eta s t * f x t s) = … -/ simp only [G2, G1_lin, map_add, map_smul, sum_add_distrib]
lemma dd_G4 (h : s < 36) : dd J 1 s (G4 J Numerics.ham4) = G3 J (Numerics.ham3 s) := by
  unfold Numerics.ham3; simp only [G4, dd_sum h, dd_G3 h]; /-> ⊢ G3 J (Numerics.ham4 s) + ∑ x ∈ range 36, Numerics.eta s x • (sl J x) (G2 J ip fun a b => Numerics.ham4 x s a b + Numerics.eta s a * (Numerics.ham4 x a s b + Numerics.eta s b * Numerics.ham4 x a b s)) = G3 J fun a b c => Numerics.ham4 s a b c + Numerics.eta s a * (Numerics.ham4 a s b c + Numerics.eta s b * (Numerics.ham4 a b s c + Numerics.eta s c * Numerics.ham4 a b c s)) -/ simp only [G3, G2_lin, map_add, map_smul, sum_add_distrib]
end
def two (J u v : ℕ) : Form := if u < v then sl J u (sl J v ip) else 0
lemma G2_two {J F G} (a : Vac (8 * J + 10) F) (b : Vac (8 * J + 10) G) (f) :
    G2 J ip f F G = ∑ u ∈ range 20, ∑ v ∈ range 20, (if u < v then f u v + Numerics.eta v u * f v u else 0) * two J u v F G := by
  have e (u v) : sl J u (sl J v ip) F G = two J u v F G + Numerics.eta u v * two J v u F G := by
    have := congrArg (· F G) (sl_sl J u v ip); simp only [LinearMap.smul_apply, smul_eq_mul] at this
    --> this : (((sl J u) ((sl J v) ip)) F) G = Numerics.eta u v * (((sl J v) ((sl J u) ip)) F) G
    rcases lt_trichotomy u v with h | rfl | h
    --> h : u < v
    · simp [two, h, h.not_gt]
    --> this : (((sl J u) ((sl J u) ip)) F) G = Numerics.eta u u * (((sl J u) ((sl J u) ip)) F) G
    --> ⊢ (((sl J u) ((sl J u) ip)) F) G = ((two J u u) F) G + Numerics.eta u u * ((two J u u) F) G
    · simp [two, Numerics.eta] at this ⊢; /-> this : (((sl J u) ((sl J u) ip)) F) G = -(((sl J u) ((sl J u) ip)) F) G  ⊢ (((sl J u) ((sl J u) ip)) F) G = 0 -/ linarith
    --> h : v < u
    · simpa [two, h, h.not_gt]
  trans ∑ u ∈ range 20, ∑ v ∈ range 20, f u v * sl J u (sl J v ip) F G
  --> ⊢ ((G2 J ip f) F) G = ∑ u ∈ range 20, ∑ v ∈ range 20, f u v * (((sl J u) ((sl J v) ip)) F) G
  · simp only [G2_eq, LinearMap.sum_apply, LinearMap.smul_apply, smul_eq_mul, ← sum_product']
    --> ⊢ ∑ x ∈ range 36 ×ˢ range 36, f x.1 x.2 * (((sl J x.1) ((sl J x.2) ip)) F) G = ∑ x ∈ range 20 ×ˢ range 20, f x.1 x.2 * (((sl J x.1) ((sl J x.2) ip)) F) G
    refine (sum_subset (by grind) fun k _ h => mul_eq_zero_of_right _ ?_).symm
    --> k : ℕ × ℕ;  x✝ : k ∈ range 36 ×ˢ range 36;  h : k ∉ range 20 ×ˢ range 20
    --> ⊢ (((sl J k.1) ((sl J k.2) ip)) F) G = 0
    by_cases l : k.1 < 20; /-> l : k.1 < 20 -/ exacts [sl_null' a b (by grind) .., sl_null a b (by omega) _]
  --> ⊢ ∑ u ∈ range 20, ∑ v ∈ range 20, f u v * (((sl J u) ((sl J v) ip)) F) G = …
  simp only [e, mul_add, sum_add_distrib]; rw [sum_comm (f := fun u v => f u v * (_ * _))]; simp only [← sum_add_distrib]
  --> ⊢ ∑ x ∈ range 20, ∑ x_1 ∈ range 20, (f x x_1 * ((two J x x_1) F) G + f x_1 x * (Numerics.eta x_1 x * ((two J x x_1) F) G)) = …
  exact sum_congr rfl fun u _ => sum_congr rfl fun v _ => by unfold two; split_ifs; ring; /-> u : ℕ;  x✝¹ : u ∈ range 20;  v : ℕ;  x✝ : v ∈ range 20;  h✝ : ¬u < v  ⊢ f u v * (0 F) G + f v u * (Numerics.eta v u * (0 F) G) = 0 * (0 F) G -/ simp

/-- The part of the density on element `J` that goes with the product `p` of polynomials. -/
def rho (J p : ℕ) : Form →ₗ[ℝ] Form := ∑ z ∈ range 2, sl J (Numerics.slot (p / 5) z + 1) ∘ₗ sl J (Numerics.slot (p % 5) z)
lemma rho_eq (J p β) : rho J p β = ∑ z ∈ range 2, sl J (Numerics.slot (p / 5) z + 1) (sl J (Numerics.slot (p % 5) z) β) := by simp only [rho, LinearMap.sum_apply, LinearMap.comp_apply]
lemma slot_le {p z} (hp : p ∈ range 25) (hz : z ∈ range 2) : Numerics.slot (p / 5) z + 1 < 20 ∧ Numerics.slot (p % 5) z < 20 := by unfold Numerics.slot; /-> ⊢ (if p / 5 = 0 then 2 - 2 * z else 4 * (p / 5) + 2 * z) + 1 < 20 ∧ (if p % 5 = 0 then 2 - 2 * z else 4 * (p % 5) + 2 * z) < 20 -/ grind
lemma slot_even (o z) : Numerics.slot o z % 2 = 0 := by unfold Numerics.slot; /-> ⊢ (if o = 0 then 2 - 2 * z else 4 * o + 2 * z) % 2 = 0 -/ grind
lemma rho_apply (J p β F G) : rho J p β F G = ∑ z ∈ range 2, β (an (8 * J + Numerics.slot (p / 5) z / 2) F) (an (8 * J + Numerics.slot (p % 5) z / 2) G) := by
  simp only [rho_eq, LinearMap.sum_apply]; refine sum_congr rfl fun z _ => ?_
  --> z : ℕ;  x✝ : z ∈ range 2
  --> ⊢ (((sl J (Numerics.slot (p / 5) z + 1)) ((sl J (Numerics.slot (p % 5) z)) β)) F) G = …
  have := slot_even (p / 5) z
  --> this : Numerics.slot (p / 5) z % 2 = 0
  rw [sl, onSlot_apply, if_neg (by omega), sl, onSlot_apply, if_pos (slot_even ..), show (Numerics.slot (p / 5) z + 1) / 2 = Numerics.slot (p / 5) z / 2 by omega]
lemma rho_link {p} (hp : p ∈ range 25) (J β) : G2 J β (Numerics.link 0 p) = rho J p β ∧ G2 J β (Numerics.link 1 p) = rho (J + 1) p β := by
  constructor <;> simp only [G2_eq, Numerics.link, sum_smul, sum_comm (s := range 36) (t := range 2), rho_eq, sl_next] <;> refine sum_congr rfl fun z hz => ?_ <;>
    have := slot_le hp hz <;> simp (disch := omega) only [mul_smul, ← smul_sum, sum_kds, mul_zero, zero_add, mul_one]
lemma dd_rho {J s p β} (hp : p ∈ range 25) (h : 20 ≤ s) (k : dd J 1 s β = 0) : dd J 1 s (rho J p β) = 0 := by
  rw [rho_eq, map_sum]; refine sum_eq_zero fun z hz => ?_
  --> z : ℕ;  hz : z ∈ range 2
  --> ⊢ (dd J 1 s) ((sl J (Numerics.slot (p / 5) z + 1)) ((sl J (Numerics.slot (p % 5) z)) β)) = 0
  have := slot_le hp hz; /-> this : Numerics.slot (p / 5) z + 1 < 20 ∧ Numerics.slot (p % 5) z < 20 -/ simp (disch := omega) [dd_sl, k, Numerics.kd, if_neg]
/-- What the elements before `J` send down channel `k`. -/
def past : ℕ → ℕ → Form
  | 0, k => if k = 0 then ip else 0
  | J + 1, k => Numerics.decay k • past J k + ∑ p ∈ range 25, Numerics.emit k p • rho J p ip
def cell (J : ℕ) : Form := ∑ p ∈ range 25, rho J p (∑ q ∈ range 25, (Numerics.near 0 p q / 2) • rho J q ip + ∑ k ∈ range Numerics.nk, Numerics.absorb k p • past J k)
def total (J : ℕ) : Form := ∑ I ∈ range J, cell I
lemma past_zero (J) : past J 0 = ip := by induction J <;> simp [past, Numerics.decay, Numerics.emit, *]
lemma dd_past (J) : ∀ s ≥ 4, (∀ k, dd J 1 s (past J k) = 0) ∧ dd J 1 s (total J) = 0 := by
  induction J with
  --> ⊢ ∀ s ≥ 4, (∀ (k : ℕ), (dd 0 1 s) (past 0 k) = 0) ∧ (dd 0 1 s) (total 0) = 0
  | zero => intro s _; /-> s : ℕ;  a✝ : s ≥ 4 -/ simp [past, total, apply_ite, dd_ip]
  | succ J ih =>
    --> ih : ∀ s ≥ 4, (∀ (k : ℕ), (dd J 1 s) (past J k) = 0) ∧ (dd J 1 s) (total J) = 0
    --> ⊢ ∀ s ≥ 4, (∀ (k : ℕ), (dd (J + 1) 1 s) (past (J + 1) k) = 0) ∧ (dd (J + 1) 1 s) (total (J + 1)) = 0
    intro s h; obtain ⟨a, b⟩ := ih (16 + s) (by omega)
    --> s : ℕ;  h : s ≥ 4;  a : ∀ (k : ℕ), (dd J 1 (16 + s)) (past J k) = 0
    --> b : (dd J 1 (16 + s)) (total J) = 0
    have c (f : ℕ → ℝ) : dd J 1 (16 + s) (∑ p ∈ range 25, f p • rho J p ip) = 0 := by
      rw [map_sum]; /-> ⊢ ∑ x ∈ range 25, (dd J 1 (16 + s)) (f x • (rho J x) ip) = 0 -/ exact sum_eq_zero fun p hp => by rw [map_smul, dd_rho hp (by omega) (dd_ip ..), smul_zero]
    refine ⟨fun k => by simp only [dd_next, past, map_add, map_smul, a, c, smul_zero, add_zero], ?_⟩
    --> ⊢ (dd (J + 1) 1 s) (total (J + 1)) = 0
    rw [dd_next, total, sum_range_succ, map_add, ← total, b, zero_add, cell, map_sum]
    --> ⊢ ∑ x ∈ range 25, (dd J 1 (16 + s)) ((rho J x) (∑ q ∈ range 25, (Numerics.near 0 x q / 2) • (rho J q) ip + ∑ k ∈ range Numerics.nk, Numerics.absorb k x • past J k)) = 0
    exact sum_eq_zero fun p hp => dd_rho hp (by omega) (by rw [map_add, c]; /-> p : ℕ;  hp : p ∈ range 25  ⊢ 0 + (dd J 1 (16 + s)) (∑ k ∈ range Numerics.nk, Numerics.absorb k p • past J k) = 0 -/ simp [a])
lemma total_eq (J) : total (J + 2) = total J + ∑ k ∈ range Numerics.nk, G2 J (past J k) (Numerics.ham2 k) + G4 J Numerics.ham4 := by
  have a (k) : G2 J (past J k) (Numerics.ham2 k) = ∑ p ∈ range 25, Numerics.absorb k p • (rho J p (past J k) + Numerics.decay k • rho (J + 1) p (past J k)) :=
    (G2_sum ..).trans (sum_congr rfl fun p hp => by simp only [G2_lin, rho_link hp])
  have l (c : ℕ → ℝ) : ∑ p ∈ range 25, c p • G2 J ip (Numerics.link 0 p) = ∑ p ∈ range 25, c p • rho J p ip ∧
      ∑ p ∈ range 25, c p • G2 J ip (Numerics.link 1 p) = ∑ p ∈ range 25, c p • rho (J + 1) p ip := by
    constructor <;> exact sum_congr rfl fun p hp => by simp only [rho_link hp]
  have b : G4 J Numerics.ham4 = ∑ d ∈ range 2, ∑ p ∈ range 25, G2 J (G2 J ip (Numerics.field d p)) (Numerics.link d p) := by
    simp only [G4, G3, G2_eq, Numerics.ham4, map_sum, map_smul, sum_smul, smul_sum, mul_smul, sum_comm (s := range 36) (t := range 2), sum_comm (s := range 36) (t := range 25)]
  rw [b, sum_range_succ _ 1, sum_range_one, total, sum_range_succ, sum_range_succ, ← total, add_assoc, add_assoc]; congr 1
  --> ⊢ cell J + cell (J + 1) = … + (∑ p ∈ range 25, G2 J (G2 J ip (Numerics.field 0 p)) (Numerics.link 0 p) + ∑ p ∈ range 25, G2 J (G2 J ip (Numerics.field 1 p)) (Numerics.link 1 p))
  simp only [a, sum_comm (s := range Numerics.nk) (t := range 25), cell, ← sum_add_distrib]; refine sum_congr rfl fun p hp => ?_
  --> p : ℕ;  hp : p ∈ range 25
  --> ⊢ (rho J p) (∑ q ∈ range 25, (Numerics.near 0 p q / 2) • (rho J q) ip + ∑ k ∈ range Numerics.nk, Numerics.absorb k p • past J k) + (rho (J + 1) p) (∑ q ∈ range 25, (Numerics.near 0 p q / 2) • (rho (J + 1) q) ip + ∑ k ∈ range Numerics.nk, Numerics.absorb k p • past (J + 1) k) = ∑ x ∈ range Numerics.nk, Numerics.absorb x p • ((rho J p) (past J x) + Numerics.decay x • (rho (J + 1) p) (past J x)) + (… + …)
  simp only [rho_link hp]; unfold Numerics.field; simp only [G2_lin, G2_sum]; unfold Numerics.emit2
  simp only [G2_sum, l, past, smul_add, sum_add_distrib, map_add, Nat.cast_zero, Nat.cast_one, zero_smul, one_smul, add_zero]
  simp only [map_sum, map_smul]; abel

/-- The operators that cross a bond within element `J`. -/
def op (J a : ℕ) : Form := if a < 1 then total (J + 2) - (Numerics.rate * J) • ip else if a < 37 then (if 4 ≤ a - 1 then dd J 1 (a - 1) (total (J + 2)) else 0)
  else if a < 57 then sl J (a - 37) ip else if a < 457 then two J ((a - 57) / 20) ((a - 57) % 20) else past J (a - 457)
lemma sum_divmod (m n) (f : ℕ → ℕ → ℝ) : ∑ a ∈ range (m * n), f (a / m) (a % m) = ∑ u ∈ range n, ∑ v ∈ range m, f u v := by
  induction n with
  | zero => simp
  | succ n ih =>
    rw [Nat.mul_succ, sum_range_add, ih, sum_range_succ]; congr 1; refine sum_congr rfl fun v h => ?_
    rw [mem_range] at h; rw [Nat.mul_add_div (by omega), Nat.mul_add_mod, Nat.div_eq_of_lt h, Nat.mod_eq_of_lt h]; rfl
lemma sum_op (J F G) (c : ℝ) (r s f : ℕ → ℝ) (p : ℕ → ℕ → ℝ) :
    ∑ a ∈ range Numerics.nc, (if a < 1 then c else if a < 37 then r (a - 1) else if a < 57 then s (a - 37) else if a < 457 then p ((a - 57) / 20) ((a - 57) % 20) else f (a - 457)) * op J a F G
    = c * op J 0 F G + ∑ t ∈ range 36, r t * (if 4 ≤ t then dd J 1 t (total (J + 2)) else 0) F G + ∑ t ∈ range 20, s t * sl J t ip F G
      + ∑ u ∈ range 20, ∑ v ∈ range 20, p u v * two J u v F G + ∑ k ∈ range Numerics.nk, f k * past J k F G := by
  rw [show Numerics.nc = 1 + 36 + 20 + 20 * 20 + Numerics.nk from rfl, sum_range_add _ _ Numerics.nk, sum_range_add _ _ (20 * 20), sum_range_add _ (1 + 36) 20, sum_range_add _ 1 36, sum_range_one, ← sum_divmod]
  refine congrArg₂ _ (congrArg₂ _ (congrArg₂ _ (congrArg₂ _ rfl ?_) ?_) ?_) ?_ <;> refine sum_congr rfl fun t h => ?_ <;> rw [mem_range] at h <;>
    simp (disch := omega) only [op, if_pos, if_neg, Nat.reduceAdd, Nat.reduceMul, Nat.add_sub_cancel_left]
lemma nk_pos : 0 < Numerics.nk := by unfold Numerics.nk; /-> ⊢ 0 < 26 + Numerics.farn -/ omega
macro "ifs" "[" ts:Lean.Parser.Tactic.simpLemma,* "]" : tactic => `(tactic| simp (disch := omega) only [if_pos, if_neg, zero_mul, mul_zero, sum_const_zero, add_zero, zero_add,
  mul_assoc, add_mul, sum_add_distrib, ← mul_sum, sum_kdm, map_zero, LinearMap.zero_apply, LinearMap.add_apply, LinearMap.sub_apply, LinearMap.smul_apply, smul_eq_mul, $ts,*])
lemma dd_op {J s F G} (hF : Vac (8 * J + 10) F) (hG : Vac (8 * J + 10) G) (h4 : 4 ≤ s) (hs : s < 20) (b) :
    dd J (Numerics.sign b) s (op J b) F G = ∑ a ∈ range Numerics.nc, Numerics.drop s b a * op J a F G := by
  refine Eq.trans ?_ (sum_op J F G 0 (Numerics.dropR s b) (Numerics.dropS s b) (Numerics.dropF s b) (Numerics.dropP s b)).symm
  --> ⊢ … = 0 * ((op J 0) F) G + ∑ t ∈ range 36, Numerics.dropR s b t * ((if 4 ≤ t then (dd J 1 t) (total (J + 2)) else 0) F) G + ∑ t ∈ range 20, Numerics.dropS s b t * (((sl J t) ip) F) G + ∑ u ∈ range 20, ∑ v ∈ range 20, Numerics.dropP s b u v * ((two J u v) F) G + ∑ k ∈ range Numerics.nk, Numerics.dropF s b k * ((past J k) F) G
  have := nk_pos; have p := dd_past J s h4
  --> this : 0 < Numerics.nk;  p : (∀ (k : ℕ), (dd J 1 s) (past J k) = 0) ∧ (dd J 1 s) (total J) = 0
  have z (h : 37 + s ≠ b) : Numerics.kd (37 + s) b = 0 := if_neg h
  obtain h | h | h | h | h | h : b < 1 ∨ (1 ≤ b ∧ b < 5) ∨ (5 ≤ b ∧ b < 37) ∨ (37 ≤ b ∧ b < 57) ∨ (57 ≤ b ∧ b < 457) ∨ 457 ≤ b := by omega
  · ifs [op, Numerics.sign, Numerics.dropR, Numerics.dropS, Numerics.dropF, Numerics.dropP, z, map_sub, map_smul, dd_ip, sub_zero]
  · ifs [op, Numerics.sign, Numerics.dropR, Numerics.dropS, Numerics.dropF, Numerics.dropP, z]
  · have q := dd_past J (b - 1) (by omega)
    --> q : (∀ (k : ℕ), (dd J 1 (b - 1)) (past J k) = 0) ∧ (dd J 1 (b - 1)) (total J) = 0
    ifs [op, Numerics.sign, Numerics.dropR, Numerics.dropS, Numerics.dropF, Numerics.dropP]
    --> ⊢ (((dd J (-1) s) ((dd J 1 (b - 1)) (total (J + 2)))) F) G = ∑ u ∈ range 20, ∑ v ∈ range 20, (if 5 ≤ b ∧ b < 37 ∧ u < v then Numerics.hamPair (b - 1) s u v + Numerics.eta v u * Numerics.hamPair (b - 1) s v u else 0) * ((two J u v) F) G + (∑ x ∈ range Numerics.nk, Numerics.ham2 x (b - 1) s * ((past J x) F) G + Numerics.eta (b - 1) s * ∑ i ∈ range Numerics.nk, Numerics.ham2 i s (b - 1) * ((past J i) F) G)
    simp (disch := omega) only [total_eq, map_add, map_sum, q.2, map_zero, zero_add, dd_G4, dd_G3, dd_G2 _ (q.1 _), dd_G1 _ (p.1 _), LinearMap.add_apply, LinearMap.sum_apply]
    --> ⊢ ∑ d ∈ range Numerics.nk, (((Numerics.ham2 d (b - 1) s + Numerics.eta (b - 1) s * Numerics.ham2 d s (b - 1)) • past J d) F) G + ((G2 J ip fun a b_1 => Numerics.ham3 (b - 1) s a b_1 + Numerics.eta s a * (Numerics.ham3 (b - 1) a s b_1 + Numerics.eta s b_1 * Numerics.ham3 (b - 1) a b_1 s)) F) G = …
    rw [G2_two hF hG, add_comm]; /-> ⊢ ∑ u ∈ range 20, ∑ v ∈ range 20, (if u < v then Numerics.ham3 (b - 1) s u v + Numerics.eta s u * (Numerics.ham3 (b - 1) u s v + Numerics.eta s v * Numerics.ham3 (b - 1) u v s) + Numerics.eta v u * (Numerics.ham3 (b - 1) s v u + Numerics.eta s v * (Numerics.ham3 (b - 1) v s u + Numerics.eta s u * Numerics.ham3 (b - 1) v u s)) else 0) * ((two J u v) F) G + … = … -/ ifs [h, true_and, Numerics.hamPair]
  · ifs [op, Numerics.sign, Numerics.dropR, Numerics.dropS, Numerics.dropF, Numerics.dropP, dd_sl, neg_neg, dd_ip, past_zero]; congr 1; unfold Numerics.kd; /-> ⊢ (if s = b - 37 then 1 else 0) = if 37 + s = b then 1 else 0 -/ grind
  · by_cases l : (b - 57) / 20 < (b - 57) % 20
    --> l : (b - 57) / 20 < (b - 57) % 20
    · ifs [op, Numerics.sign, Numerics.dropR, Numerics.dropS, Numerics.dropF, Numerics.dropP, z, two, dd_sl, neg_neg, dd_ip, smul_zero, map_smul]
    --> l : ¬(b - 57) / 20 < (b - 57) % 20
    · ifs [op, Numerics.sign, Numerics.dropR, Numerics.dropS, Numerics.dropF, Numerics.dropP, z, two]
  · ifs [op, Numerics.sign, Numerics.dropR, Numerics.dropS, Numerics.dropF, Numerics.dropP, z, p.1]
def lift (g y : ℕ) (F : V) : V := if y = 0 then F else cr g F
/-- Adding one mode, empty or full, to the bra and to the ket. -/
lemma op_step {J j F G b} (hj : j < 8) (hb : b < Numerics.nc) (hF : Vac (8 * J + j + 2) F) (hG : Vac (8 * J + j + 2) G) (x y) :
    op J b (lift (8 * J + j + 2) x F) (lift (8 * J + j + 2) y G) = ∑ a ∈ range Numerics.nc, Numerics.mpo j x y b a * op J a F G := by
  have l : 8 * J + j + 2 ≤ 8 * J + 10 := by omega
  have k {F} (h : Vac (8 * J + 10) F) (b) := dd_op (s := 2 * j + 4) h (hG.mono l) (by omega) (by omega) b
  --> k : ∀ {F : V}, Vac (8 * J + 10) F → ∀ (b : ℕ), (((dd J (Numerics.sign b) (2 * j + 4)) (op J b)) F) G = ∑ a ∈ range Numerics.nc, Numerics.drop (2 * j + 4) b a * ((op J a) F) G
  have r (b) := dd_op (s := 2 * j + 5) (hF.mono l) (hG.mono l) (by omega) (by omega) b
  --> r : ∀ (b : ℕ), (((dd J (Numerics.sign b) (2 * j + 5)) (op J b)) F) G = ∑ a ∈ range Numerics.nc, Numerics.drop (2 * j + 5) b a * ((op J a) F) G
  simp (disch := omega) only [dd, LinearMap.sub_apply, LinearMap.smul_apply, onSlot_apply, if_pos, if_neg, smul_eq_mul,
    show 8 * J + (2 * j + 4) / 2 = 8 * J + j + 2 by omega, show 8 * J + (2 * j + 5) / 2 = 8 * J + j + 2 by omega, hG _ le_rfl, map_zero, mul_zero, sub_zero] at k r
  --> k : ∀ {F : V}, Vac (8 * J + 10) F → ∀ (b : ℕ), ((op J b) F) ((cr (8 * J + j + 2)) G) - Numerics.sign b * ((op J b) ((an (8 * J + j + 2)) F)) G = …
  --> r : ∀ (b : ℕ), ((op J b) ((cr (8 * J + j + 2)) F)) G = …
  unfold lift Numerics.mpo; split_ifs
  --> h✝¹ : x = 0;  h✝ : y = 0
  --> ⊢ ((op J b) F) G = ∑ x ∈ range Numerics.nc, Numerics.kd b x * ((op J x) F) G
  · rw [sum_kdm hb]
  --> h✝¹ : x = 0;  h✝ : ¬y = 0
  --> ⊢ ((op J b) F) ((cr (8 * J + j + 2)) G) = ∑ x ∈ range Numerics.nc, Numerics.drop (2 * j + 4) b x * ((op J x) F) G
  · simpa [hF _ le_rfl] using k (hF.mono l) b
  --> h✝¹ : ¬x = 0;  h✝ : y = 0
  --> ⊢ ((op J b) ((cr (8 * J + j + 2)) F)) G = ∑ x ∈ range Numerics.nc, Numerics.drop (2 * j + 5) b x * ((op J x) F) G
  · exact r b
  --> h✝¹ : ¬x = 0;  h✝ : ¬y = 0
  --> ⊢ ((op J b) ((cr (8 * J + j + 2)) F)) ((cr (8 * J + j + 2)) G) = ∑ x ∈ range Numerics.nc, (Numerics.kd b x * Numerics.sign b + ∑ c ∈ range Numerics.nc, Numerics.drop (2 * j + 4) b c * Numerics.drop (2 * j + 5) c x) * ((op J x) F) G
  · have := k (hF.cr.mono (by omega)) b
    --> this : ((op J b) ((cr (8 * J + j + 2)) F)) ((cr (8 * J + j + 2)) G) - Numerics.sign b * ((op J b) ((an (8 * J + j + 2)) ((cr (8 * J + j + 2)) F))) G = ∑ a ∈ range Numerics.nc, Numerics.drop (2 * j + 4) b a * ((op J a) ((cr (8 * J + j + 2)) F)) G
    simp only [r, an_cr, hF _ le_rfl, map_zero, sub_zero, Numerics.kd, if_true, one_smul] at this; rw [sum_assoc] at this
    --> this : … - Numerics.sign b * ((op J b) F) G = ∑ j_1 ∈ range Numerics.nc, (∑ i ∈ range Numerics.nc, Numerics.drop (2 * j + 4) b i * Numerics.drop (2 * j + 5) i j_1) * ((op J j_1) F) G
    simp only [add_mul, sum_add_distrib, mul_assoc, sum_kdm hb]; /-> ⊢ … = Numerics.sign b * ((op J b) F) G + ∑ x ∈ range Numerics.nc, (∑ c ∈ range Numerics.nc, …) * ((op J x) F) G -/ linarith
lemma op_dead {J j F G a} (h : Numerics.live j a = 0) (hF : Vac (8 * J + j + 2) F) (hG : Vac (8 * J + j + 2) G) : op J a F G = 0 := by
  unfold Numerics.live at h; split_ifs at h
  --> h✝ : ¬(a < 1 ∨ 5 ≤ a ∧ a < 37 + (2 * j + 4) ∨ 57 ≤ a ∧ (a - 57) / 20 < (a - 57) % 20 ∧ (a - 57) % 20 < 2 * j + 4 ∨ 457 ≤ a)
  --> h : 0 = 0
  unfold op two; /-> ⊢ ((if a < 1 then total (J + 2) - (Numerics.rate * ↑J) • ip else if a < 37 then if 4 ≤ a - 1 then (dd J 1 (a - 1)) (total (J + 2)) else 0 else if a < 57 then (sl J (a - 37)) ip else if a < 457 then if (a - 57) / 20 < (a - 57) % 20 then (sl J ((a - 57) / 20)) ((sl J ((a - 57) % 20)) ip) else 0 else past J (a - 457)) F) G = 0 -/ split_ifs <;> first | omega | rfl | exact sl_null hF hG (by omega) _ | exact sl_null' hF hG (by omega) ..
lemma op_next {J F G b} (hb : b < Numerics.nc) (lv : Numerics.live 0 b ≠ 0) (hF : Vac (8 * J + 10) F) (hG : Vac (8 * J + 10) G) :
    op (J + 1) b F G = ∑ a ∈ range Numerics.nc, Numerics.handOn b a * op J a F G := by
  refine Eq.trans ?_ (sum_op J F G (Numerics.kd 0 b) (Numerics.passR b) (Numerics.passS b) (Numerics.passF b) (Numerics.passP b)).symm
  --> ⊢ ((op (J + 1) b) F) G = Numerics.kd 0 b * ((op J 0) F) G + ∑ t ∈ range 36, Numerics.passR b t * ((if 4 ≤ t then (dd J 1 t) (total (J + 2)) else 0) F) G + ∑ t ∈ range 20, Numerics.passS b t * (((sl J t) ip) F) G + ∑ u ∈ range 20, ∑ v ∈ range 20, Numerics.passP b u v * ((two J u v) F) G + ∑ k ∈ range Numerics.nk, Numerics.passF b k * ((past J k) F) G
  have := nk_pos; unfold Numerics.nc at hb; unfold Numerics.live at lv; split_ifs at lv with lv'; swap; /-> hb : b < 457 + Numerics.nk;  this : 0 < Numerics.nk;  lv' : ¬(b < 1 ∨ 5 ≤ b ∧ b < 37 + (2 * 0 + 4) ∨ 57 ≤ b ∧ (b - 57) / 20 < (b - 57) % 20 ∧ (b - 57) % 20 < 2 * 0 + 4 ∨ 457 ≤ b);  lv : 0 ≠ 0 -/ omega
  --> hb : b < 457 + Numerics.nk;  this : 0 < Numerics.nk
  --> lv' : b < 1 ∨ 5 ≤ b ∧ b < 37 + (2 * 0 + 4) ∨ 57 ≤ b ∧ (b - 57) / 20 < (b - 57) % 20 ∧ (b - 57) % 20 < 2 * 0 + 4 ∨ 457 ≤ b
  --> lv : 1 ≠ 0
  have c {F G} (h : Vac (8 * J + 10) F ∨ Vac (8 * J + 10) G) : total (J + 1 + 2) F G = total (J + 2) F G := by
    rw [total, sum_range_succ, LinearMap.add_apply, LinearMap.add_apply]; refine add_eq_left.2 ?_
    --> ⊢ ((cell (J + 2)) F) G = 0
    simp only [cell, LinearMap.sum_apply]; refine sum_eq_zero fun p _ => (rho_apply ..).trans (sum_eq_zero fun z _ => ?_)
    --> p : ℕ;  x✝¹ : p ∈ range 25;  z : ℕ;  x✝ : z ∈ range 2
    --> ⊢ ((∑ q ∈ range 25, (Numerics.near 0 p q / 2) • (rho (J + 2) q) ip + ∑ k ∈ range Numerics.nk, Numerics.absorb k p • past (J + 2) k) ((an (8 * (J + 2) + Numerics.slot (p / 5) z / 2)) F)) ((an (8 * (J + 2) + Numerics.slot (p % 5) z / 2)) G) = 0
    rcases h with h | h <;> simp (disch := omega) only [h _, map_zero, LinearMap.zero_apply]
  have z (h : 0 ≠ b) : Numerics.kd 0 b = 0 := if_neg h
  rcases lv' with h | h | h | h
  --> h : b < 1
  · ifs [op, Numerics.passR, Numerics.passS, Numerics.passF, Numerics.passP, c (.inl hF), past_zero]; rw [Numerics.kd, if_pos (by omega)]; push_cast; /-> ⊢ ((total (J + 2)) F) G - Numerics.rate * ((↑J + 1) * (ip F) G) = 1 * (((total (J + 2)) F) G - Numerics.rate * (↑J * (ip F) G)) + -Numerics.rate * (ip F) G -/ ring
  --> h : 5 ≤ b ∧ b < 37 + (2 * 0 + 4)
  · obtain l | l | l : b < 21 ∨ (21 ≤ b ∧ b < 37) ∨ 37 ≤ b := by omega
    · ifs [op, Numerics.passR, Numerics.passS, Numerics.passF, Numerics.passP, z, dd_next]; /-> ⊢ (((dd J 1 (16 + (b - 1))) (total (J + 1 + 2))) F) G = (((dd J 1 (16 + (b - 1))) (total (J + 2))) F) G -/ ifs [dd, onSlot_apply, c (.inl hF), c (.inr hG)]
    · have := congrArg (· F G) (dd_past (J + 2) (b - 17) (by omega)).2
      --> this : (((dd (J + 2) 1 (b - 17)) (total (J + 2))) F) G = (0 F) G
      rw [dd_next, show 16 + (b - 17) = b - 1 by omega] at this; revert this
      --> this : 0 < Numerics.nk  ⊢ (((dd (J + 1) 1 (b - 1)) (total (J + 2))) F) G = (0 F) G → …
      ifs [op, Numerics.passR, Numerics.passS, Numerics.passF, Numerics.passP, z, dd, onSlot_apply, c (.inl hF), c (.inr hG), imp_self]
    · ifs [op, Numerics.passR, Numerics.passS, Numerics.passF, Numerics.passP, z, sl_next]
  --> h : 57 ≤ b ∧ (b - 57) / 20 < (b - 57) % 20 ∧ (b - 57) % 20 < 2 * 0 + 4
  · ifs [op, Numerics.passR, Numerics.passS, Numerics.passF, Numerics.passP, z]; /-> ⊢ ((two (J + 1) ((b - 57) / 20) ((b - 57) % 20)) F) G = ((two J (16 + (b - 57) / 20) (16 + (b - 57) % 20)) F) G -/ ifs [two, sl_next]
  --> h : 457 ≤ b
  · ifs [op, Numerics.passR, Numerics.passS, Numerics.passF, Numerics.passP, z, past]; rw [← G2_two hF hG, add_comm]; unfold Numerics.emit2; rw [G2_sum]
    --> ⊢ ((∑ p ∈ range 25, Numerics.emit (b - 457) p • (rho J p) ip) F) G + Numerics.decay (b - 457) * ((past J (b - 457)) F) G = ((∑ p ∈ range 25, Numerics.emit (b - 457) p • G2 J ip (Numerics.link 0 p)) F) G + Numerics.decay (b - 457) * ((past J (b - 457)) F) G
    congr 3; /-> ⊢ ∑ p ∈ range 25, … = ∑ p ∈ range 25, … -/ exact sum_congr rfl fun p hp => by rw [(rho_link hp ..).1]

end W
end

/-! ## The energy in the continuum is at most that of the finite elements' Hamiltonian -/
noncomputable section
namespace W
open Finset Filter Topology
set_option maxSynthPendingDepth 3
set_option maxHeartbeats 1000000

lemma by_parts {F G : ℝ → ℝ} {c} (hc : c ≠ 0) (hF : Continuous F) (d : ∀ x, HasDerivAt G (F x * c) x) (a : ℕ) :
    ∫ x in (0 : ℝ)..1, x ^ a * F x = (G 1 - if a = 0 then G 0 else a * ∫ x in (0 : ℝ)..1, x ^ (a - 1) * G x) / c := by
  have := intervalIntegral.integral_mul_deriv_eq_deriv_mul (a := 0) (b := 1) (fun x _ => hasDerivAt_pow a x) (fun x _ => d x)
    (Continuous.intervalIntegrable (by fun_prop) _ _) (Continuous.intervalIntegrable (by fun_prop) _ _)
  --> this : ∫ (x : ℝ) in 0..1, x ^ a * (F x * c) = 1 ^ a * G 1 - 0 ^ a * G 0 - ∫ (x : ℝ) in 0..1, ↑a * x ^ (a - 1) * G x
  rw [eq_div_iff hc, ← intervalIntegral.integral_mul_const]; simp only [mul_assoc, this]; /-> ⊢ 1 ^ a * G 1 - 0 ^ a * G 0 - ∫ (x : ℝ) in 0..1, ↑a * (x ^ (a - 1) * G x) = G 1 - … -/ split_ifs with e <;> simp [e]
def antiF : ℕ → ℝ → ℝ
  | 0 => pair
  | 1 => ash
  | n + 2 => fun x => ((2 * n + 1) * x * antiF (n + 1) x - (x ^ 2 + width ^ 2) * antiF n x) / (n + 1) ^ 2
lemma antiF_der (n x) : HasDerivAt (antiF (n + 1)) (antiF n x) x := by
  have k {n : ℕ} {a b} (h : HasDerivAt (antiF (n + 1)) a x) (l : HasDerivAt (antiF n) b x) : HasDerivAt (antiF (n + 2)) _ x :=
    (((hasDerivAt_const_mul _).fun_mul h).fun_sub (((hasDerivAt_pow 2 x).add_const _).fun_mul l)).div_const _
  --> k : ∀ {n : ℕ} {a b : ℝ}, HasDerivAt (antiF (n + 1)) a x → HasDerivAt (antiF n) b x → HasDerivAt (antiF (n + 2)) (((2 * ↑n + 1) * antiF (n + 1) x + (2 * ↑n + 1) * x * a - (↑2 * x ^ (2 - 1) * antiF n x + (x ^ 2 + width ^ 2) * b)) / (↑n + 1) ^ 2) x
  induction n using Nat.twoStepInduction with
  --> ⊢ HasDerivAt (antiF (0 + 1)) (antiF 0 x) x
  | zero => exact ash_der x
  --> ⊢ HasDerivAt (antiF (1 + 1)) (antiF 1 x) x
  | one => exact (k (n := 0) (ash_der x) (pair_der x)).congr_deriv (by norm_num [antiF]; /-> ⊢ ash x + x * pair x - (2 * x * pair x + -((x ^ 2 + width ^ 2) * (x * pair x ^ 3))) = ash x -/ linear_combination x * pair x * pair_sq x)
  --> a : HasDerivAt (antiF (n + 1)) (antiF n x) x;  b : HasDerivAt (antiF (n + 1 + 1)) (antiF (n + 1) x) x
  --> ⊢ HasDerivAt (antiF (n + 2 + 1)) (antiF (n + 2) x) x
  | more n a b => exact (k b a).congr_deriv (by simp only [antiF]; push_cast; field_simp; /-> ⊢ (2 * (↑n + 1) + 1) * ((2 * ↑n + 1) * x * antiF (n + 1) x - (x ^ 2 + width ^ 2) * antiF n x + (↑n + 1) ^ 2 * x * antiF (n + 1) x) - (↑n + 1) ^ 2 * (2 * x * antiF (n + 1) x + (x ^ 2 + width ^ 2) * antiF n x) = ((2 * ↑n + 1) * x * antiF (n + 1) x - (x ^ 2 + width ^ 2) * antiF n x) * (↑n + 1 + 1) ^ 2 -/ ring)
@[fun_prop] lemma antiF_cont (n) : Continuous (antiF n) := by
  cases n; /-> ⊢ Continuous (antiF 0) -/ exacts [pair_cont, continuous_iff_continuousAt.2 fun x => (antiF_der _ x).continuousAt]
lemma anti_eq (n d) : Numerics.anti n d = antiF n (spacing * (d - 1)) := by
  induction n using Nat.twoStepInduction with
  --> ⊢ Numerics.anti 0 d = antiF 0 (spacing * (↑d - 1))
  | zero => rw [Numerics.anti]; /-> ⊢ (if 0 = 0 then Numerics.pot (Numerics.sp * (↑d - 1)) else if 0 = 1 then Real.log (Numerics.sp * (↑d - 1) + √((Numerics.sp * (↑d - 1)) ^ 2 + Numerics.wd ^ 2)) else ((2 * ↑0 - 3) * (Numerics.sp * (↑d - 1)) * Numerics.anti (0 - 1) d - ((Numerics.sp * (↑d - 1)) ^ 2 + Numerics.wd ^ 2) * Numerics.anti (0 - 2) d) / (↑0 - 1) ^ 2) = antiF 0 (spacing * (↑d - 1)) -/ simp [antiF, pot_eq, sp_eq]
  --> ⊢ Numerics.anti 1 d = antiF 1 (spacing * (↑d - 1))
  | one => rw [Numerics.anti]; /-> ⊢ (if 1 = 0 then Numerics.pot (Numerics.sp * (↑d - 1)) else if 1 = 1 then Real.log (Numerics.sp * (↑d - 1) + √((Numerics.sp * (↑d - 1)) ^ 2 + Numerics.wd ^ 2)) else ((2 * ↑1 - 3) * (Numerics.sp * (↑d - 1)) * Numerics.anti (1 - 1) d - ((Numerics.sp * (↑d - 1)) ^ 2 + Numerics.wd ^ 2) * Numerics.anti (1 - 2) d) / (↑1 - 1) ^ 2) = antiF 1 (spacing * (↑d - 1)) -/ simp [antiF, ash, sp_eq, wd_eq]
  --> a : Numerics.anti n d = antiF n (spacing * (↑d - 1))
  --> b : Numerics.anti (n + 1) d = antiF (n + 1) (spacing * (↑d - 1))
  --> ⊢ Numerics.anti (n + 2) d = antiF (n + 2) (spacing * (↑d - 1))
  | more n a b => rw [Numerics.anti]; simp [antiF, a, b, sp_eq, wd_eq]; /-> ⊢ ((2 * (↑n + 2) - 3) * (spacing * (↑d - 1)) * antiF (n + 1) (spacing * (↑d - 1)) - ((spacing * (↑d - 1)) ^ 2 + width ^ 2) * antiF n (spacing * (↑d - 1))) / (↑n + 2 - 1) ^ 2 = ((2 * ↑n + 1) * (spacing * (↑d - 1)) * antiF (n + 1) (spacing * (↑d - 1)) - ((spacing * (↑d - 1)) ^ 2 + width ^ 2) * antiF n (spacing * (↑d - 1))) / (↑n + 1) ^ 2 -/ ring
lemma mom1_eq (a d : ℕ) : ∀ n, Numerics.mom1 a n d = ∫ x in (0 : ℝ)..1, x ^ a * antiF n (spacing * (d - x)) := by
  induction a using Nat.strong_induction_on with | _ a ih
  --> ih : ∀ m < a, ∀ (n : ℕ), Numerics.mom1 m n d = ∫ (x : ℝ) in 0..1, x ^ m * antiF n (spacing * (↑d - x))
  intro n; have := spacing_pos
  --> n : ℕ;  this : 0 < spacing
  rw [Numerics.mom1, by_parts (G := fun x => antiF (n + 1) (spacing * (d - x))) (c := spacing * -1) (by linarith) (by fun_prop)
    fun x => (antiF_der n _).comp x (((hasDerivAt_id' x).const_sub _).const_mul _)]
  --> ⊢ ((if a = 0 then Numerics.anti (n + 1) (d + 1) else ↑a * Numerics.mom1 (a - 1) (n + 1) d) - Numerics.anti (n + 1) d) / Numerics.sp = (antiF (n + 1) (spacing * (↑d - 1)) - if a = 0 then antiF (n + 1) (spacing * (↑d - 0)) else ↑a * ∫ (x : ℝ) in 0..1, x ^ (a - 1) * antiF (n + 1) (spacing * (↑d - x))) / (spacing * -1)
  split_ifs; simp [anti_eq, sp_eq]; ring; rw [ih _ (by omega)]; simp [anti_eq, sp_eq]; /-> h✝ : ¬a = 0  ⊢ ((↑a * …) - antiF (n + 1) (spacing * (↑d - 1))) / spacing = (antiF (n + 1) (spacing * (↑d - 1)) - ↑a * ∫ (x : ℝ) in 0..1, x ^ (a - 1) * antiF (n + 1) (spacing * (↑d - x))) / -spacing -/ ring
lemma mom2_eq (b a d : ℕ) : ∀ n, Numerics.mom2 b a n d = ∫ x in (0 : ℝ)..1, x ^ a * ∫ y in (0 : ℝ)..1, y ^ b * antiF n (spacing * (d + y - x)) := by
  induction b using Nat.strong_induction_on with | _ b ih
  --> ih : ∀ m < b, ∀ (n : ℕ), Numerics.mom2 m a n d = ∫ (x : ℝ) in 0..1, x ^ a * ∫ (y : ℝ) in 0..1, y ^ m * antiF n (spacing * (↑d + y - x))
  intro n
  --> n : ℕ
  have e (x) := by_parts (F := fun y => antiF n (spacing * (d + y - x))) (G := fun y => antiF (n + 1) (spacing * (d + y - x))) (c := spacing * 1) (by linarith [spacing_pos]) (by fun_prop)
    (fun y => (antiF_der n _).comp y ((((hasDerivAt_id' y).const_add _).sub_const _).const_mul _)) b
  --> e : ∀ (x : ℝ), ∫ (x_1 : ℝ) in 0..1, x_1 ^ b * antiF n (spacing * (↑d + x_1 - x)) = (antiF (n + 1) (spacing * (↑d + 1 - x)) - if b = 0 then antiF (n + 1) (spacing * (↑d + 0 - x)) else ↑b * ∫ (x_1 : ℝ) in 0..1, x_1 ^ (b - 1) * antiF (n + 1) (spacing * (↑d + x_1 - x))) / (spacing * 1)
  rw [Numerics.mom2]; simp only [e, ← mul_div_assoc, intervalIntegral.integral_div, mul_sub (_ ^ a)]
  --> ⊢ (Numerics.mom1 a (n + 1) (d + 1) - if b = 0 then Numerics.mom1 a (n + 1) d else ↑b * Numerics.mom2 (b - 1) a (n + 1) d) / Numerics.sp = (∫ (x : ℝ) in 0..1, x ^ a * antiF (n + 1) (spacing * (↑d + 1 - x)) - x ^ a * if b = 0 then antiF (n + 1) (spacing * (↑d + 0 - x)) else ↑b * ∫ (x_1 : ℝ) in 0..1, x_1 ^ (b - 1) * antiF (n + 1) (spacing * (↑d + x_1 - x))) / (spacing * 1)
  split_ifs <;> rw [intervalIntegral.integral_sub (Continuous.intervalIntegrable (by fun_prop) _ _) (Continuous.intervalIntegrable (by fun_prop) _ _)]
  --> h✝ : b = 0
  --> ⊢ (Numerics.mom1 a (n + 1) (d + 1) - Numerics.mom1 a (n + 1) d) / Numerics.sp = ((∫ (x : ℝ) in 0..1, …) - ∫ (x : ℝ) in 0..1, x ^ a * …) / (spacing * 1)
  · simp [mom1_eq, sp_eq]
  --> h✝ : ¬b = 0
  --> ⊢ (Numerics.mom1 a (n + 1) (d + 1) - …) / Numerics.sp = ((∫ (x : ℝ) in 0..1, …) - ∫ (x : ℝ) in 0..1, x ^ a * (↑b * …)) / (spacing * 1)
  · rw [ih _ (by omega)]; /-> ⊢ (Numerics.mom1 a (n + 1) (d + 1) - ↑b * ∫ (x : ℝ) in 0..1, x ^ a * ∫ (y : ℝ) in 0..1, y ^ (b - 1) * antiF (n + 1) (spacing * (↑d + y - x))) / Numerics.sp = … -/ simp [mom1_eq, sp_eq, mul_left_comm _ (b : ℝ)]
lemma near_eq (d p q : ℕ) : ∫ x in (0 : ℝ)..1, Pl (p / 5) x * Pl (p % 5) x * ∫ y in (0 : ℝ)..1, Pl (q / 5) y * Pl (q % 5) y * pair (spacing * (d + y - x)) = Numerics.near d p q := by
  refine (int_poly _ _ (fun a => a) (by fun_prop)).trans (sum_congr rfl fun a _ => sum_congr rfl fun b _ => congrArg _ ?_)
  --> a : ℕ;  x✝¹ : a ∈ range 8;  b : ℕ;  x✝ : b ∈ range 8
  --> ⊢ ∫ (x : ℝ) in 0..1, x ^ (a + b) * … = ∑ c ∈ range 8, ∑ e ∈ range 8, Numerics.poly (q / 5) c * Numerics.poly (q % 5) e * Numerics.mom d (a + b) (c + e)
  have e (x) := int_poly (Numerics.poly (q / 5)) (Numerics.poly (q % 5)) (fun a => a) (f := fun y => pair (spacing * (d + y - x))) (by fun_prop)
  --> e : ∀ (x : ℝ), ∫ (x_1 : ℝ) in 0..1, ((∑ a ∈ range 8, Numerics.poly (q / 5) a * x_1 ^ a) * ∑ b ∈ range 8, Numerics.poly (q % 5) b * x_1 ^ b) * pair (spacing * (↑d + x_1 - x)) = ∑ a ∈ range 8, ∑ b ∈ range 8, Numerics.poly (q / 5) a * Numerics.poly (q % 5) b * ∫ (x_1 : ℝ) in 0..1, x_1 ^ (a + b) * pair (spacing * (↑d + x_1 - x))
  simp only [Pl, e, Numerics.mom, mom2_eq, ← sum_product', antiF]; rw [← int01 _ _ (fun (k : ℕ × ℕ) x => x ^ (a + b) * ∫ y in (0 : ℝ)..1, y ^ (k.1 + k.2) * pair (spacing * (d + y - x)))]; /-> ⊢ ∫ (x : ℝ) in 0..1, x ^ (a + b) * ∑ x_1 ∈ range 8 ×ˢ range 8, Numerics.poly (q / 5) x_1.1 * Numerics.poly (q % 5) x_1.2 * ∫ (x_2 : ℝ) in 0..1, x_2 ^ (x_1.1 + x_1.2) * pair (spacing * (↑d + x_2 - x)) = ∫ (x : ℝ) in 0..1, ∑ i ∈ range 8 ×ˢ range 8, Numerics.poly (q / 5) i.1 * Numerics.poly (q % 5) i.2 * (x ^ (a + b) * ∫ (y : ℝ) in 0..1, y ^ (i.1 + i.2) * pair (spacing * (↑d + y - x))) -/ simp only [mul_sum, mul_left_comm (_ ^ (a + b))]
def tay (t : ℝ) : ℝ := ∑ k ∈ range 100, t ^ k / k.factorial
@[fun_prop] lemma tay_cont : Continuous tay := by unfold tay; /-> ⊢ Continuous fun t => ∑ k ∈ range 100, t ^ k / ↑k.factorial -/ fun_prop
lemma taylor_eq (c p) : ∫ x in (0 : ℝ)..1, Pl (p / 5) x * Pl (p % 5) x * tay (c * x) = Numerics.taylor c p := by
  refine (int_poly _ _ (fun a => a) (by fun_prop)).trans (sum_congr rfl fun a _ => sum_congr rfl fun b _ => congrArg _ ?_)
  --> a : ℕ;  x✝¹ : a ∈ range 8;  b : ℕ;  x✝ : b ∈ range 8
  --> ⊢ ∫ (x : ℝ) in 0..1, x ^ (a + b) * tay (c * x) = ∑ k ∈ range 100, c ^ k / ↑k.factorial / (↑(a + b + k) + 1)
  refine Eq.trans ?_ ((int01 (range 100) (fun k => c ^ k / k.factorial) fun k x => x ^ (a + b + k)).trans (sum_congr rfl fun k _ => by simp [div_eq_mul_inv]))
  --> ⊢ … = ∫ (x : ℝ) in 0..1, ∑ i ∈ range 100, c ^ i / ↑i.factorial * x ^ (a + b + i)
  congr 1; ext x; rw [tay, mul_sum]; /-> x : ℝ  ⊢ ∑ i ∈ range 100, x ^ (a + b) * ((c * x) ^ i / ↑i.factorial) = … -/ exact sum_congr rfl fun k _ => by ring
lemma tay_near {t} (h : |t| ≤ 16) : ∃ e : ℝ, |e| ≤ 1e-15 ∧ tay t = Real.exp t * (1 + e) := by
  refine ⟨(tay t - Real.exp t) * Real.exp (-t), ?_, by rw [Real.exp_neg]; field_simp; /-> ⊢ tay t = Real.exp t + (tay t - Real.exp t) -/ ring⟩
  --> ⊢ |(tay t - Real.exp t) * Real.exp (-t)| ≤ 1e-15
  have a := Complex.exp_bound' (x := t) (n := 100) (by norm_num; /-> ⊢ |t| / 101 ≤ 1 / 2 -/ linarith)
  --> a : ‖Complex.exp ↑t - ∑ m ∈ range 100, ↑t ^ m / ↑m.factorial‖ ≤ ‖↑t‖ ^ 100 / ↑(Nat.factorial 100) * 2
  have a : |tay t - Real.exp t| ≤ 16 ^ 100 / (100).factorial * 2 := by
    rw [abs_sub_comm, ← Real.norm_eq_abs, ← Complex.norm_real, tay]; push_cast; refine a.trans ?_; gcongr; /-> ⊢ ‖↑t‖ ≤ 16 -/ simpa
  have b : |Real.exp (-t)| ≤ 3 ^ 16 := by
    rw [Real.abs_exp]; /-> ⊢ Real.exp (-t) ≤ 3 ^ 16 -/ refine le_trans (b := Real.exp 1 ^ 16) (by rw [← Real.exp_nat_mul]; gcongr; norm_num; grind) (by gcongr; /-> ⊢ Real.exp 1 ≤ 3 -/ exact Real.exp_one_lt_three.le)
  exact (abs_mul_le a b).trans (by norm_num [Nat.factorial])

def Lat (G : ℕ) (F : V) : Prop := (∀ x σ, psi x σ F = expand G (orb clamp) (an · F) x σ) ∧ ∀ g, g < 2 ∨ G ≤ g → an g F = 0
lemma Lat.psi {G F} (h : Lat G F) (y τ) : Lat G (psi y τ F) := by
  have e (g) : an g (W.psi y τ F) = -W.psi y τ (an g F) := by rw [an, psi_ann, neg_neg]
  exact ⟨fun x σ => by rw [psi_psi, h.1 x]; simp only [expand, e, map_sum, map_smul, smul_neg, sum_neg_distrib], fun g l => by simp [e, h.2 g l]⟩
/-- An integral over the wire of something quadratic in the field, element by element. -/
lemma int_field {ι} {n F w B} (h : Lat (8 * n + 2) F) (pc : Pieces w B) (hB : ∀ o, Continuous (B o)) (t : Finset ι) (β : ι → Form) (K : ι → ℤ → ℝ → ℝ)
    (hK : ∀ i J, Continuous (K i J)) (f : ℝ → Fin 2 → ℝ) (hf : ∀ (J : ℤ) σ, ∀ ξ ∈ Set.Ioc (0 : ℝ) 1, f (spacing * (J + ξ)) σ =
      ∑ i ∈ t, β i (expand (8 * n + 2) w (an · F) (spacing * (J + ξ)) σ) (expand (8 * n + 2) w (an · F) (spacing * (J + ξ)) σ) * K i J ξ) :
    ∑ σ, ∫ x, f x σ = ∑ J ∈ range (n + 2), ∑ i ∈ t, ∑ p ∈ range 25, rho J p (β i) F F * ∫ ξ in (0 : ℝ)..1, B (p / 5) ξ * B (p % 5) ξ * K i J ξ := by
  have S := spacing_pos
  --> S : 0 < spacing
  let u (J : ℕ) (σ : Fin 2) (o) := an (8 * J + Numerics.slot o ((J + σ) % 2) / 2) F
  have e (σ) := int_cells (F := (f · σ)) (fun J ξ => ∑ k ∈ t ×ˢ range 25, β k.1 (u J.toNat σ (k.2 / 5)) (u J.toNat σ (k.2 % 5)) * (B (k.2 / 5) ξ * B (k.2 % 5) ξ * K k.1 J ξ))
    ((range (n + 2)).map Nat.castEmbedding) (fun J => by fun_prop) fun J ξ k => by
    --> σ : Fin 2;  J : ℤ;  ξ : ℝ;  k : ξ ∈ Set.Ioc 0 1
    --> ⊢ spacing * f (spacing * (↑J + ξ)) σ = if J ∈ Finset.map Nat.castEmbedding (range (n + 2)) then ∑ k ∈ t ×ˢ range 25, ((β k.1) (u J.toNat σ (k.2 / 5))) (u J.toNat σ (k.2 % 5)) * (B (k.2 / 5) ξ * B (k.2 % 5) ξ * K k.1 J ξ) else 0
    rw [hf J σ ξ k]; split_ifs with m
    --> m : J ∈ Finset.map Nat.castEmbedding (range (n + 2))
    --> ⊢ spacing * ∑ i ∈ t, ((β i) (expand (8 * n + 2) w (fun x => (an x) F) (spacing * (↑J + ξ)) σ)) (expand (8 * n + 2) w (fun x => (an x) F) (spacing * (↑J + ξ)) σ) * K i J ξ = …
    · obtain ⟨J, -, rfl⟩ := mem_map.1 m
      --> J : ℕ;  m : Nat.castEmbedding J ∈ Finset.map Nat.castEmbedding (range (n + 2))
      --> ⊢ spacing * ∑ i ∈ t, ((β i) (expand (8 * n + 2) w (fun x => (an x) F) (spacing * (↑(Nat.castEmbedding J) + ξ)) σ)) (expand (8 * n + 2) w (fun x => (an x) F) (spacing * (↑(Nat.castEmbedding J) + ξ)) σ) * K i (Nat.castEmbedding J) ξ = ∑ k ∈ t ×ˢ range 25, ((β k.1) (u (Nat.castEmbedding J).toNat σ (k.2 / 5))) (u (Nat.castEmbedding J).toNat σ (k.2 % 5)) * (B (k.2 / 5) ξ * B (k.2 % 5) ξ * K k.1 (Nat.castEmbedding J) ξ)
      have : expand (8 * n + 2) w (an · F) (spacing * ((J : ℤ) + ξ)) σ = (√spacing)⁻¹ • ∑ o ∈ range 5, B o ξ • u J σ o := by
        rw [expand, sum_subset (s₂ := range (8 * n + 8 * J + 10)) (by grind) fun g _ _ => by rw [h.2 g (by grind), smul_zero], smul_sum]
        --> ⊢ ∑ x ∈ range (8 * n + 8 * J + 10), (if σ = gspin x then w x (spacing * (↑↑J + ξ)) else 0) • (an x) F = ∑ x ∈ range 5, (√spacing)⁻¹ • B x ξ • u J σ x
        simp only [pc _ J ξ k, smul_smul, Fin.ext_iff]; have := σ.2
        --> this : ↑σ < 2
        --> ⊢ ∑ x ∈ range (8 * n + 8 * J + 10), (if ↑σ = ↑(gspin x) then (if ↑J + 1 = ↑(gcell x) then B (gorb x) ξ else if ↑J = ↑(gcell x) ∧ gorb x = 4 then B 0 ξ else 0) / √spacing else 0) • (an x) F = ∑ x ∈ range 5, ((√spacing)⁻¹ * B x ξ) • u J σ x
        refine (sum_of_injOn (fun o => 8 * J + Numerics.slot o ((J + σ) % 2) / 2) (fun a _ b _ => ?_) (fun a ha => ?_) (fun g _ l => ?_) fun o ho => ?_).symm
        --> a : ℕ;  x✝¹ : a ∈ ↑(range 5);  b : ℕ;  x✝ : b ∈ ↑(range 5)
        --> ⊢ (fun o => 8 * J + Numerics.slot o ((J + ↑σ) % 2) / 2) a = (fun o => 8 * J + Numerics.slot o ((J + ↑σ) % 2) / 2) b → a = b
        · simp only [Numerics.slot]; /-> ⊢ 8 * J + (if a = 0 then 2 - 2 * ((J + ↑σ) % 2) else 4 * a + 2 * ((J + ↑σ) % 2)) / 2 = 8 * J + (if b = 0 then 2 - 2 * ((J + ↑σ) % 2) else 4 * b + 2 * ((J + ↑σ) % 2)) / 2 → a = b -/ split_ifs <;> omega
        --> a : ℕ;  ha : a ∈ ↑(range 5)
        --> ⊢ (fun o => 8 * J + Numerics.slot o ((J + ↑σ) % 2) / 2) a ∈ ↑(range (8 * n + 8 * J + 10))
        · simp only [Numerics.slot, coe_range, Set.mem_Iio] at ha ⊢; /-> ha : a < 5  ⊢ 8 * J + (if a = 0 then 2 - 2 * ((J + ↑σ) % 2) else 4 * a + 2 * ((J + ↑σ) % 2)) / 2 < 8 * n + 8 * J + 10 -/ split_ifs <;> omega
        --> g : ℕ;  x✝ : g ∈ range (8 * n + 8 * J + 10)
        --> l : g ∉ (fun o => 8 * J + Numerics.slot o ((J + ↑σ) % 2) / 2) '' ↑(range 5)
        --> ⊢ (if ↑σ = ↑(gspin g) then (if ↑J + 1 = ↑(gcell g) then B (gorb g) ξ else if ↑J = ↑(gcell g) ∧ gorb g = 4 then B 0 ξ else 0) / √spacing else 0) • (an g) F = 0
        · have l := fun a b => l ⟨(g - 8 * J) / 2, mem_range.2 a, b⟩; simp only [Numerics.slot] at l
          --> l : (g - 8 * J) / 2 < 5 → 8 * J + (if (g - 8 * J) / 2 = 0 then 2 - 2 * ((J + ↑σ) % 2) else 4 * ((g - 8 * J) / 2) + 2 * ((J + ↑σ) % 2)) / 2 = g → False
          have : (gspin g : ℕ) = _ ∧ gcell g = _ ∧ gorb g = _ := ⟨by rw [gspin], by rw [gcell], by rw [gorb]⟩; dsimp only at this
          --> this : ↑(gspin g) = (g + (g + 6) / 8 + 1) % 2 ∧ gcell g = (g + 6) / 8 ∧ gorb g = (g + 6) % 8 / 2 + 1
          split_ifs at l ⊢ <;> first | exact (l (by omega) (by omega)).elim | simp
        --> o : ℕ;  ho : o ∈ range 5  ⊢ (long)
        · rw [mem_range] at ho; congr 1
          --> ho : o < 5
          --> ⊢ (√spacing)⁻¹ * B o ξ = if ↑σ = ↑(gspin (8 * J + Numerics.slot o ((J + ↑σ) % 2) / 2)) then (if ↑J + 1 = ↑(gcell (8 * J + Numerics.slot o ((J + ↑σ) % 2) / 2)) then B (gorb (8 * J + Numerics.slot o ((J + ↑σ) % 2) / 2)) ξ else if ↑J = ↑(gcell (8 * J + Numerics.slot o ((J + ↑σ) % 2) / 2)) ∧ gorb (8 * J + Numerics.slot o ((J + ↑σ) % 2) / 2) = 4 then B 0 ξ else 0) / √spacing else 0
          generalize hg : 8 * J + Numerics.slot o ((J + σ) % 2) / 2 = g; unfold Numerics.slot at hg
          --> g : ℕ;  hg : 8 * J + (if o = 0 then 2 - 2 * ((J + ↑σ) % 2) else 4 * o + 2 * ((J + ↑σ) % 2)) / 2 = g
          --> ⊢ (√spacing)⁻¹ * B o ξ = if ↑σ = ↑(gspin g) then (if ↑J + 1 = ↑(gcell g) then B (gorb g) ξ else if ↑J = ↑(gcell g) ∧ gorb g = 4 then B 0 ξ else 0) / √spacing else 0
          have : (gspin g : ℕ) = _ ∧ gcell g = _ ∧ gorb g = _ := ⟨by rw [gspin], by rw [gcell], by rw [gorb]⟩; dsimp only at this
          --> this : ↑(gspin g) = (g + (g + 6) / 8 + 1) % 2 ∧ gcell g = (g + 6) / 8 ∧ gorb g = (g + 6) % 8 / 2 + 1
          have sg : (σ : ℕ) = gspin g := by rw [this.1, ← hg]; clear * - ho; have := σ.2; /-> this : ↑σ < 2  ⊢ ↑σ = (8 * J + (if o = 0 then 2 - 2 * ((J + ↑σ) % 2) else 4 * o + 2 * ((J + ↑σ) % 2)) / 2 + (8 * J + (if o = 0 then 2 - 2 * ((J + ↑σ) % 2) else 4 * o + 2 * ((J + ↑σ) % 2)) / 2 + 6) / 8 + 1) % 2 -/ interval_cases o <;> grind
          rw [inv_mul_eq_div, if_pos sg]; obtain ⟨-, g1, g2⟩ := this; clear sg
          --> this : ↑σ < 2;  g1 : gcell g = (g + 6) / 8;  g2 : gorb g = (g + 6) % 8 / 2 + 1
          --> ⊢ B o ξ / √spacing = …
          have z2 := Nat.mod_lt (J + σ) two_pos; generalize (J + σ) % 2 = z at hg z2
          --> z : ℕ;  hg : 8 * J + (if o = 0 then 2 - 2 * z else 4 * o + 2 * z) / 2 = g;  z2 : z < 2
          interval_cases z <;> split_ifs at hg <;> simp (disch := omega) only [if_pos, if_neg] <;> congr 2 <;> omega
      simp only [Nat.castEmbedding_apply, this, Int.toNat_natCast, sum_product, mul_sum]; refine sum_congr rfl fun i _ => ?_
      --> i : ι;  x✝ : i ∈ t
      --> ⊢ spacing * (((β i) ((√spacing)⁻¹ • ∑ o ∈ range 5, B o ξ • u J σ o)) ((√spacing)⁻¹ • ∑ o ∈ range 5, B o ξ • u J σ o) * K i (↑J) ξ) = ∑ x ∈ range 25, ((β i) (u J σ (x / 5))) (u J σ (x % 5)) * (B (x / 5) ξ * B (x % 5) ξ * K i (↑J) ξ)
      rw [sum_divmod 5 5 fun a b => β i (u J σ a) (u J σ b) * (B a ξ * B b ξ * K i J ξ), sum_comm]
      --> ⊢ … = ∑ y ∈ range 5, ∑ x ∈ range 5, ((β i) (u J σ x)) (u J σ y) * (B x ξ * B y ξ * K i (↑J) ξ)
      simp only [map_smul, map_sum, LinearMap.sum_apply, LinearMap.smul_apply, smul_eq_mul, mul_sum, sum_mul]
      --> ⊢ ∑ x ∈ range 5, ∑ i_1 ∈ range 5, spacing * ((√spacing)⁻¹ * (B x ξ * ((√spacing)⁻¹ * (B i_1 ξ * ((β i) (u J σ i_1)) (u J σ x)))) * K i (↑J) ξ) = …
      refine sum_congr rfl fun a _ => sum_congr rfl fun b _ => ?_; nth_rw 1 [← Real.mul_self_sqrt S.le]; /-> a : ℕ;  x✝¹ : a ∈ range 5;  b : ℕ;  x✝ : b ∈ range 5  ⊢ √spacing * √spacing * ((√spacing)⁻¹ * (B a ξ * ((√spacing)⁻¹ * (B b ξ * ((β i) (u J σ b)) (u J σ a)))) * K i (↑J) ξ) = ((β i) (u J σ b)) (u J σ a) * (B b ξ * B a ξ * K i (↑J) ξ) -/ field_simp
    --> m : J ∉ Finset.map Nat.castEmbedding (range (n + 2))
    --> ⊢ spacing * ∑ i ∈ t, ((β i) (expand (8 * n + 2) w (fun x => (an x) F) (spacing * (↑J + ξ)) σ)) (expand (8 * n + 2) w (fun x => (an x) F) (spacing * (↑J + ξ)) σ) * K i J ξ = 0
    · have m : J < 0 ∨ n + 2 ≤ J := by contrapose! m; /-> m : 0 ≤ J ∧ J < ↑n + 2  ⊢ J ∈ Finset.map Nat.castEmbedding (range (n + 2)) -/ exact mem_map.2 ⟨J.toNat, by grind, by simp [m.1]⟩
      have : expand (8 * n + 2) w (an · F) (spacing * (J + ξ)) σ = 0 := sum_eq_zero fun g hg => by
        --> g : ℕ;  hg : g ∈ range (8 * n + 2)
        --> ⊢ (if σ = gspin g then w g (spacing * (↑J + ξ)) else 0) • (fun x => (an x) F) g = 0
        by_cases l : g < 2; /-> l : g < 2 -/ simp [h.2 g (.inl l)]
        --> l : ¬g < 2
        have : gcell g = (g + 6) / 8 := rfl
        rw [mem_range] at hg; simp (disch := omega) only [pc g J ξ k, if_neg]; /-> hg : g < 8 * n + 2  ⊢ (if σ = gspin g then 0 / √spacing else 0) • (an g) F = 0 -/ simp
      simp [this]
  --> e : ∀ (σ : Fin 2), ∫ (x : ℝ), f x σ = ∑ J ∈ Finset.map Nat.castEmbedding (range (n + 2)), ∫ (ξ : ℝ) in 0..1, ∑ k ∈ t ×ˢ range 25, ((β k.1) (u J.toNat σ (k.2 / 5))) (u J.toNat σ (k.2 % 5)) * (B (k.2 / 5) ξ * B (k.2 % 5) ξ * K k.1 J ξ)
  simp only [e, sum_map]; rw [sum_comm]; refine sum_congr rfl fun J _ => ?_
  --> J : ℕ;  x✝ : J ∈ range (n + 2)
  --> ⊢ ∑ x, ∫ (ξ : ℝ) in 0..1, ∑ k ∈ t ×ˢ range 25, ((β k.1) (u (Nat.castEmbedding J).toNat x (k.2 / 5))) (u (Nat.castEmbedding J).toNat x (k.2 % 5)) * (B (k.2 / 5) ξ * B (k.2 % 5) ξ * K k.1 (Nat.castEmbedding J) ξ) = …
  have i (c) := int01 (t ×ˢ range 25) c fun k ξ => B (k.2 / 5) ξ * B (k.2 % 5) ξ * K k.1 (Nat.castEmbedding J) ξ
  --> i : ∀ (c : ι × ℕ → ℝ), ∫ (x : ℝ) in 0..1, ∑ i ∈ t ×ˢ range 25, c i * (B (i.2 / 5) x * B (i.2 % 5) x * K i.1 (Nat.castEmbedding J) x) = ∑ i ∈ t ×ˢ range 25, c i * ∫ (x : ℝ) in 0..1, B (i.2 / 5) x * B (i.2 % 5) x * K i.1 (Nat.castEmbedding J) x
  rw [Fin.sum_univ_two, i, i, ← sum_add_distrib, sum_product]; refine sum_congr rfl fun i _ => sum_congr rfl fun p _ => ?_
  --> i : ι;  x✝¹ : i ∈ t;  p : ℕ;  x✝ : p ∈ range 25  ⊢ (long)
  rw [← add_mul, rho_apply]; congr 1
  --> ⊢ ((β (i, p).1) (u (Nat.castEmbedding J).toNat 0 ((i, p).2 / 5))) (u (Nat.castEmbedding J).toNat 0 ((i, p).2 % 5)) + ((β (i, p).1) (u (Nat.castEmbedding J).toNat 1 ((i, p).2 / 5))) (u (Nat.castEmbedding J).toNat 1 ((i, p).2 % 5)) = ∑ z ∈ range 2, ((β i) ((an (8 * J + Numerics.slot (p / 5) z / 2)) F)) ((an (8 * J + Numerics.slot (p % 5) z / 2)) F)
  rcases J.mod_two_eq_zero_or_one with a | a <;> simp [u, sum_range_succ, Nat.add_mod, a]; ring
lemma Ex_pair {N F} {K : ℝ → ℝ → ℝ} (h : BM fun p : ℝ × ℝ => K p.1 p.2) (l : Level N F) (hN : 2 ≤ N) :
    Ex F (fun x : Fin N → ℝ => ∑ i, (∑ j, K (x i) (x j) - K (x i) (x i))) = ∑ σ, ∫ x, ∑ τ, ∫ y, K x y * ip (psi y τ (psi x σ F)) (psi y τ (psi x σ F)) := by
  obtain ⟨N, rfl⟩ := Nat.exists_eq_add_of_le' hN; obtain ⟨C, c⟩ := h.2
  --> l : Level (N + 2) F;  hN : 2 ≤ N + 2;  C : ℝ;  c : ∀ (x : ℝ × ℝ), |(fun p => K p.1 p.2) x| ≤ C
  have b (i j : Fin (N + 2)) : BM fun z : Fin (N + 2) → X => K (z i).1 (z j).1 := h.comp (h := fun z : Fin (N + 2) → X => ((z i).1, (z j).1)) (by fun_prop)
  simp only [Ex, sum_mul, pos]
  --> ⊢ (∫ (z : Fin (N + 2) → X), ∑ i, (∑ j, K (z i).1 (z j).1 - K (z i).1 (z i).1) * (F.f (N + 2) z * F.f (N + 2) z)) / ↑(N + 2).factorial = …
  rw [int_sum_swap _ (fun i => ((BM.sum _ fun j _ => b i j).sub (b i i)).int (V.int ..)) fun i z => by
    --> i : Fin (N + 1 + 1);  z : Fin (N + 1 + 1) → X
    --> ⊢ (∑ i_1, K (z i).1 (z i_1).1 - K (z i).1 (z i).1) * (F.f (N + 2) z * F.f (N + 2) z) = (∑ i_1, K ((z ∘ ⇑(Equiv.swap 0 i)) 0).1 ((z ∘ ⇑(Equiv.swap 0 i)) i_1).1 - K ((z ∘ ⇑(Equiv.swap 0 i)) 0).1 ((z ∘ ⇑(Equiv.swap 0 i)) 0).1) * (F.f (N + 2) (z ∘ ⇑(Equiv.swap 0 i)) * F.f (N + 2) (z ∘ ⇑(Equiv.swap 0 i)))
    simp [V.mul_swap, Equiv.sum_comp (Equiv.swap 0 i) fun j => K (z i).1 (z j).1]]
  --> ⊢ ((↑(N + 1) + 1) * ∑ σ, ∫ (x : ℝ) (z : Fin (N + 1) → X), (∑ i, K (Fin.cons (x, σ) z 0).1 (Fin.cons (x, σ) z i).1 - K (Fin.cons (x, σ) z 0).1 (Fin.cons (x, σ) z 0).1) * (F.f (N + 2) (Fin.cons (x, σ) z) * F.f (N + 2) (Fin.cons (x, σ) z))) / ↑(N + 2).factorial = …
  have e (x σ) := (lev_one (g := K x) (h.1.comp measurable_prodMk_left) (fun y => c (x, y)) N (psi x σ F) (psi x σ F)).2
  --> e : ∀ (x : ℝ) (σ : Fin 2), ∫ (z : Fin (N + 1) → X), (∑ i, K x (z i).1) * (((psi x σ) F).f (N + 1) z * ((psi x σ) F).f (N + 1) z) = (↑N + 1) * ∑ σ_1, ∫ (x_1 : ℝ), K x x_1 * lev N ((psi x_1 σ_1) ((psi x σ) F)) ((psi x_1 σ_1) ((psi x σ) F))
  have lv (x σ y τ) := ((l.psi x σ).psi y τ).ip
  --> lv : ∀ (x : ℝ) (σ : Fin 2) (y : ℝ) (τ : Fin 2) (G : V), (ip ((psi y τ) ((psi x σ) F))) G = lev N ((psi y τ) ((psi x σ) F)) G / ↑N.factorial
  simp only [Fin.sum_univ_succ (n := N + 1), Fin.cons_zero, Fin.cons_succ, add_sub_cancel_left, ← psi_f, e, lv, integral_const_mul,
    ← mul_div_assoc, integral_div, ← sum_div, ← mul_sum, Nat.factorial_succ]
  --> ⊢ (↑(N + 1) + 1) * ((↑N + 1) * ∑ i, ∫ (a : ℝ), ∑ σ, ∫ (x : ℝ), K a x * lev N ((psi x σ) ((psi a i) F)) ((psi x σ) ((psi a i) F))) / ↑((N + 1 + 1) * ((N + 1) * N.factorial)) = (∑ i, ∫ (a : ℝ), ∑ i_1, ∫ (a_1 : ℝ), K a a_1 * lev N ((psi a_1 i_1) ((psi a i) F)) ((psi a_1 i_1) ((psi a i) F))) / ↑N.factorial
  push_cast; /-> ⊢ (↑N + 1 + 1) * … / ((↑N + 1 + 1) * ((↑N + 1) * ↑N.factorial)) = … -/ field_simp

def cel (x : ℝ) : ℤ := ⌈x / spacing⌉ - 1
def frac (x : ℝ) : ℝ := x / spacing - cel x
lemma cel_eq (J : ℤ) {ξ} (h : ξ ∈ Set.Ioc (0 : ℝ) 1) : cel (spacing * (J + ξ)) = J ∧ frac (spacing * (J + ξ)) = ξ := by
  have : ⌈ξ⌉ = 1 := Int.ceil_eq_iff.2 (by simpa using h)
  simp [frac, cel, spacing_pos.ne', this]
def farC (i : ℕ) (d : ℤ) : ℝ := Real.exp (-Numerics.fara i * Numerics.sp) ^ d.toNat * (Numerics.farw i + |Numerics.farw i| / 100000000000000)
/-- The repulsion, less its tail, between points of elements `d` apart is at most this. -/
def KK (d : ℤ) (x y : ℝ) : ℝ := (if d = 0 then 1 / 2 else if d = 1 then 1 else 0) * pair (spacing * (d + y - x))
  + ∑ i ∈ range Numerics.farn, (if 2 ≤ d then farC i d else 0) * (tay (Numerics.fara i * Numerics.sp * x) * tay (-Numerics.fara i * Numerics.sp * y))
@[fun_prop] lemma KK_cont {α} [TopologicalSpace α] (d) {f g : α → ℝ} (a : Continuous f) (b : Continuous g) : Continuous fun t => KK d (f t) (g t) := by unfold KK; /-> ⊢ Continuous[inst✝, _] fun t => (if d = 0 then 1 / 2 else if d = 1 then 1 else 0) * pair (spacing * (↑d + g t - f t)) + ∑ i ∈ range Numerics.farn, (if 2 ≤ d then farC i d else 0) * (tay (Numerics.fara i * Numerics.sp * f t) * tay (-Numerics.fara i * Numerics.sp * g t)) -/ fun_prop
def Ker (x y : ℝ) : ℝ := KK (cel y - cel x) (frac x) (frac y)
lemma Ker_bm (U : UpperFacts) : BM fun p : ℝ × ℝ => Ker p.1 p.2 := by
  have mc : Measurable cel := (Int.measurable_ceil.comp (by fun_prop)).sub_const 1
  have mf : Measurable frac := by unfold frac; /-> ⊢ Measurable fun x => x / spacing - ↑(cel x) -/ fun_prop
  have t (c) : BM fun x => tay (c * frac x) := by
    obtain ⟨C, h⟩ := (isCompact_Icc (a := 0) (b := 1)).exists_bound_of_continuousOn (f := fun x => tay (c * x)) (by fun_prop)
    --> C : ℝ;  h : ∀ x ∈ Set.Icc 0 1, ‖tay (c * x)‖ ≤ C
    exact ⟨tay_cont.measurable.comp (by fun_prop), C, fun x => by obtain ⟨J, ξ, k, rfl⟩ := exists_cell x; simp only [cel_eq J k]; /-> J : ℤ;  ξ : ℝ;  k : ξ ∈ Set.Ioc 0 1  ⊢ |tay (c * ξ)| ≤ C -/ exact h ξ ⟨k.1.le, k.2⟩⟩
  have d (f : ℤ → ℝ) (C) (h : ∀ d, |f d| ≤ C) : BM fun p : ℝ × ℝ => f (cel p.2 - cel p.1) := BM.comp ⟨.of_discrete, C, h⟩ (by fun_prop)
  refine .add (.mul (d (fun d => if d = 0 then 1 / 2 else if d = 1 then 1 else 0) 1 fun d => by split_ifs <;> norm_num) (pair_bm.comp (by fun_prop)))
    (.sum _ fun i hi => .mul (d (fun d => if 2 ≤ d then farC i d else 0) (1 * |(Numerics.farw i + |Numerics.farw i| / 100000000000000)|) fun d => ?_) (((t _).comp measurable_fst).mul ((t _).comp measurable_snd)))
  --> i : ℕ;  hi : i ∈ range Numerics.farn;  d : ℤ
  --> ⊢ |if 2 ≤ d then farC i d else 0| ≤ 1 * |Numerics.farw i + |Numerics.farw i| / 100000000000000|
  split_ifs; swap; /-> h✝ : ¬2 ≤ d  ⊢ |0| ≤ 1 * |Numerics.farw i + |Numerics.farw i| / 100000000000000| -/ simp
  --> h✝ : 2 ≤ d  ⊢ |farC i d| ≤ 1 * |Numerics.farw i + |Numerics.farw i| / 100000000000000|
  refine abs_mul_le ?_ le_rfl; rw [abs_of_pos (by positivity), sp_eq]
  --> ⊢ Real.exp (-Numerics.fara i * spacing) ^ d.toNat ≤ 1
  exact pow_le_one₀ (by positivity) (Real.exp_le_one_iff.2 (by nlinarith [(U.h0 i (mem_range.1 hi)).1, spacing_pos]))
lemma KK_int (I J p q : ℕ) (hp : p < 25) : ∫ x in (0 : ℝ)..1, Pl (p / 5) x * Pl (p % 5) x * ∫ y in (0 : ℝ)..1, Pl (q / 5) y * Pl (q % 5) y * KK (J - I) x y
    = (if I = J then Numerics.near 0 p q / 2 else 0) + if I < J then ∑ k ∈ range Numerics.nk, Numerics.absorb k q * (Numerics.decay k ^ (J - (I + 1)) * Numerics.emit k p) else 0 := by
  have e (m : ℕ) : ∑ k ∈ range Numerics.nk, Numerics.absorb k q * (Numerics.decay k ^ m * Numerics.emit k p) = 0 ^ m * (Numerics.near 1 p q - ∑ i ∈ range Numerics.farn, Numerics.farOut i p * Numerics.farIn i q)
      + ∑ i ∈ range Numerics.farn, Real.exp (-Numerics.fara i * Numerics.sp) ^ m * (Numerics.farOut i p * Numerics.farIn i q) := by
    rw [Numerics.nk, sum_range_add, sum_eq_single_of_mem (p + 1) (by grind) fun k h l => by simp [Numerics.emit, l, mem_range.1 h]]; congr 1
    --> ⊢ Numerics.absorb (p + 1) q * (Numerics.decay (p + 1) ^ m * Numerics.emit (p + 1) p) = …
    · simp [Numerics.emit, Numerics.absorb, Numerics.decay, show p + 1 < 26 by omega, mul_comm]
    --> ⊢ ∑ x ∈ range Numerics.farn, Numerics.absorb (26 + x) q * (Numerics.decay (26 + x) ^ m * Numerics.emit (26 + x) p) = …
    · exact sum_congr rfl fun i _ => by simp [Numerics.emit, Numerics.absorb, Numerics.decay]; /-> i : ℕ;  x✝ : i ∈ range Numerics.farn  ⊢ Numerics.farIn i q * (Real.exp (-(Numerics.fara i * Numerics.sp)) ^ m * Numerics.farOut i p) = Real.exp (-(Numerics.fara i * Numerics.sp)) ^ m * … -/ ring
  rw [e]
  --> ⊢ … = … + if I < J then 0 ^ (J - (I + 1)) * (Numerics.near 1 p q - ∑ i ∈ range Numerics.farn, Numerics.farOut i p * Numerics.farIn i q) + ∑ i ∈ range Numerics.farn, Real.exp (-Numerics.fara i * Numerics.sp) ^ (J - (I + 1)) * (Numerics.farOut i p * Numerics.farIn i q) else 0
  obtain h | rfl | rfl | h : J < I ∨ J = I ∨ J = I + 1 ∨ I + 2 ≤ J := by omega
  · simp (disch := omega) only [KK, if_neg]; /-> ⊢ ∫ (x : ℝ) in 0..1, Pl (p / 5) x * Pl (p % 5) x * ∫ (y : ℝ) in 0..1, Pl (q / 5) y * Pl (q % 5) y * (0 * pair (spacing * (↑(↑J - ↑I) + y - x)) + ∑ x_1 ∈ range Numerics.farn, 0 * (tay (Numerics.fara x_1 * Numerics.sp * x) * tay (-Numerics.fara x_1 * Numerics.sp * y))) = 0 + 0 -/ simp
  --> ⊢ ∫ (x : ℝ) in 0..1, Pl (p / 5) x * Pl (p % 5) x * ∫ (y : ℝ) in 0..1, Pl (q / 5) y * Pl (q % 5) y * KK (↑J - ↑J) x y = (if J = J then Numerics.near 0 p q / 2 else 0) + if J < J then 0 ^ (J - (J + 1)) * … + ∑ i ∈ range Numerics.farn, … ^ (J - (J + 1)) * … else 0
  · simp [KK, ← near_eq, mul_left_comm _ (2⁻¹ : ℝ), div_eq_inv_mul]
  --> ⊢ ∫ (x : ℝ) in 0..1, Pl (p / 5) x * Pl (p % 5) x * ∫ (y : ℝ) in 0..1, Pl (q / 5) y * Pl (q % 5) y * KK (↑(I + 1) - ↑I) x y = (if I = I + 1 then Numerics.near 0 p q / 2 else 0) + if I < I + 1 then 0 ^ (I + 1 - (I + 1)) * … + ∑ i ∈ range Numerics.farn, … ^ (I + 1 - (I + 1)) * … else 0
  · simp [KK, ← near_eq]
  · simp (disch := omega) only [KK, if_neg, if_pos, zero_mul, zero_add, zero_pow, mul_sum]
    --> ⊢ ∫ (x : ℝ) in 0..1, Pl (p / 5) x * Pl (p % 5) x * ∫ (y : ℝ) in 0..1, ∑ i ∈ range Numerics.farn, Pl (q / 5) y * Pl (q % 5) y * (farC i (↑J - ↑I) * (tay (Numerics.fara i * Numerics.sp * x) * tay (-Numerics.fara i * Numerics.sp * y))) = …
    have a (x) : ∫ y in (0 : ℝ)..1, ∑ i ∈ range Numerics.farn, Pl (q / 5) y * Pl (q % 5) y * (farC i (J - I) * (tay (Numerics.fara i * Numerics.sp * x) * tay (-Numerics.fara i * Numerics.sp * y)))
        = ∑ i ∈ range Numerics.farn, farC i (J - I) * tay (Numerics.fara i * Numerics.sp * x) * Numerics.taylor (-Numerics.fara i * Numerics.sp) q := by
      simp only [← taylor_eq]; rw [← int01 _ _ fun i y => Pl (q / 5) y * Pl (q % 5) y * tay (-Numerics.fara i * Numerics.sp * y)]; congr 1; ext y; /-> y : ℝ  ⊢ … = ∑ i ∈ range Numerics.farn, … * (Pl (q / 5) y * Pl (q % 5) y * tay (-Numerics.fara i * Numerics.sp * y)) -/ exact sum_congr rfl fun i _ => by ring
    trans ∑ i ∈ range Numerics.farn, farC i (J - I) * Numerics.taylor (-Numerics.fara i * Numerics.sp) q * ∫ x in (0 : ℝ)..1, Pl (p / 5) x * Pl (p % 5) x * tay (Numerics.fara i * Numerics.sp * x)
    --> ⊢ … = ∑ i ∈ range Numerics.farn, farC i (↑J - ↑I) * Numerics.taylor (-Numerics.fara i * Numerics.sp) q * ∫ (x : ℝ) in 0..1, Pl (p / 5) x * Pl (p % 5) x * tay (Numerics.fara i * Numerics.sp * x)
    · rw [← int01 _ _ fun i x => Pl (p / 5) x * Pl (p % 5) x * tay (Numerics.fara i * Numerics.sp * x)]; congr 1; ext x; rw [a, mul_sum]; /-> x : ℝ  ⊢ ∑ i ∈ range Numerics.farn, Pl (p / 5) x * Pl (p % 5) x * (farC i (↑J - ↑I) * … * …) = ∑ i ∈ range Numerics.farn, farC i (↑J - ↑I) * Numerics.taylor (-Numerics.fara i * Numerics.sp) q * (Pl (p / 5) x * Pl (p % 5) x * …) -/ exact sum_congr rfl fun i _ => by ring
    --> ⊢ ∑ i ∈ range Numerics.farn, farC i (↑J - ↑I) * Numerics.taylor (-Numerics.fara i * Numerics.sp) q * ∫ (x : ℝ) in 0..1, Pl (p / 5) x * Pl (p % 5) x * … = …
    · exact sum_congr rfl fun i _ => by rw [taylor_eq, farC, Numerics.farOut, Numerics.farIn, show ((J : ℤ) - I).toNat = J - (I + 1) + 1 by omega]; /-> i : ℕ;  x✝ : i ∈ range Numerics.farn  ⊢ (long) -/ ring
lemma past_eq (J k) : past J k = Numerics.kd 0 k • ip + ∑ I ∈ range J, ∑ p ∈ range 25, (Numerics.decay k ^ (J - (I + 1)) * Numerics.emit k p) • rho I p ip := by
  induction J with
  --> ⊢ past 0 k = Numerics.kd 0 k • ip + ∑ I ∈ range 0, ∑ p ∈ range 25, (Numerics.decay k ^ (0 - (I + 1)) * Numerics.emit k p) • (rho I p) ip
  | zero => simp [past, Numerics.kd, eq_comm]
  | succ J ih =>
    --> ih : past J k = Numerics.kd 0 k • ip + ∑ I ∈ range J, ∑ p ∈ range 25, (Numerics.decay k ^ (J - (I + 1)) * Numerics.emit k p) • (rho I p) ip
    --> ⊢ past (J + 1) k = Numerics.kd 0 k • ip + ∑ I ∈ range (J + 1), ∑ p ∈ range 25, (Numerics.decay k ^ (J + 1 - (I + 1)) * Numerics.emit k p) • (rho I p) ip
    rw [past, ih, sum_range_succ _ J, smul_add, add_assoc]; simp only [Nat.sub_self, pow_zero, one_mul, smul_sum, smul_smul]; congr 2
    --> ⊢ Numerics.decay k * Numerics.kd 0 k = Numerics.kd 0 k
    · unfold Numerics.kd Numerics.decay; /-> ⊢ ((if k = 0 then 1 else if k < 26 then 0 else Real.exp (-Numerics.fara (k - 26) * Numerics.sp)) * if 0 = k then 1 else 0) = if 0 = k then 1 else 0 -/ grind
    --> ⊢ ∑ x ∈ range J, ∑ x_1 ∈ range 25, (Numerics.decay k * (Numerics.decay k ^ (J - (x + 1)) * Numerics.emit k x_1)) • (rho x x_1) ip = ∑ x ∈ range J, ∑ p ∈ range 25, (Numerics.decay k ^ (J + 1 - (x + 1)) * Numerics.emit k p) • (rho x p) ip
    · exact sum_congr rfl fun I h => by simp only [show J + 1 - (I + 1) = J - (I + 1) + 1 by grind, pow_succ', mul_assoc]
lemma total_energy (U : UpperFacts) {n F} (h : Lat (8 * n + 2) F) (l : Level n F) (hn : 2 ≤ n) :
    (∑ σ, ∫ x, ip (expand (8 * n + 2) (orb' clamp (box 0 1)) (an · F) x σ) (expand (8 * n + 2) (orb' clamp (box 0 1)) (an · F) x σ)) / 2
      + Ex F (fun x : Fin n → ℝ => ∑ i, (∑ j, Ker (x i) (x j) - Ker (x i) (x i))) = total (n + 2) F F := by
  rw [Ex_pair (Ker_bm U) l hn, int_field h orb_pieces.2 (by fun_prop) {()} (fun _ => ip) (fun _ _ _ => 1) (by fun_prop) _ (by simp),
    int_field h orb_pieces.1 Pl_cont (range (n + 2) ×ˢ range 25) (fun k => rho k.1 k.2 ip)
      (fun k I x => ∫ y in (0 : ℝ)..1, Pl (k.2 / 5) y * Pl (k.2 % 5) y * KK (k.1 - I) x y) (by fun_prop) _ fun I σ x hx => by
      --> I : ℤ;  σ : Fin 2;  x : ℝ;  hx : x ∈ Set.Ioc 0 1
      --> ⊢ ∑ τ, ∫ (y : ℝ), Ker (spacing * (↑I + x)) y * (ip ((psi y τ) ((psi (spacing * (↑I + x)) σ) F))) ((psi y τ) ((psi (spacing * (↑I + x)) σ) F)) = ∑ i ∈ range (n + 2) ×ˢ range 25, (((rho i.1 i.2) ip) (expand (8 * n + 2) (orb clamp) (fun x => (an x) F) (spacing * (↑I + x)) σ)) (expand (8 * n + 2) (orb clamp) (fun x => (an x) F) (spacing * (↑I + x)) σ) * ∫ (y : ℝ) in 0..1, Pl (i.2 / 5) y * Pl (i.2 % 5) y * KK (↑i.1 - I) x y
      rw [int_field (h.psi (spacing * (I + x)) σ) orb_pieces.1 Pl_cont {()} (fun _ => ip) (fun _ J y => KK (J - I) x y) (by fun_prop) _ fun J τ y hy => by
        --> J : ℤ;  τ : Fin 2;  y : ℝ;  hy : y ∈ Set.Ioc 0 1  ⊢ (long)
        simp only [Ker, cel_eq I hx, cel_eq J hy, ← (h.psi ..).1, sum_singleton]; /-> ⊢ KK (J - I) x y * (ip ((psi (spacing * (↑J + y)) τ) ((psi (spacing * (↑I + x)) σ) F))) ((psi (spacing * (↑J + y)) τ) ((psi (spacing * (↑I + x)) σ) F)) = (ip ((psi (spacing * (↑J + y)) τ) ((psi (spacing * (↑I + x)) σ) F))) ((psi (spacing * (↑J + y)) τ) ((psi (spacing * (↑I + x)) σ) F)) * KK (J - I) x y -/ ring]
      --> ⊢ ∑ J ∈ range (n + 2), ∑ i ∈ {()}, ∑ p ∈ range 25, (((rho J p) ip) ((psi (spacing * (↑I + x)) σ) F)) ((psi (spacing * (↑I + x)) σ) F) * ∫ (ξ : ℝ) in 0..1, Pl (p / 5) ξ * Pl (p % 5) ξ * KK (↑J - I) x ξ = …
      simp only [sum_singleton, sum_product, ← h.1]]
  --> ⊢ (∑ J ∈ range (n + 2), ∑ i ∈ {()}, ∑ p ∈ range 25, (((rho J p) ip) F) F * ∫ (ξ : ℝ) in 0..1, Pl' (p / 5) ξ / spacing * (Pl' (p % 5) ξ / spacing) * 1) / 2 + ∑ J ∈ range (n + 2), ∑ i ∈ range (n + 2) ×ˢ range 25, ∑ p ∈ range 25, (((rho J p) ((rho i.1 i.2) ip)) F) F * ∫ (ξ : ℝ) in 0..1, Pl (p / 5) ξ * Pl (p % 5) ξ * ∫ (y : ℝ) in 0..1, Pl (i.2 / 5) y * Pl (i.2 % 5) y * KK (↑i.1 - ↑J) ξ y = ((total (n + 2)) F) F
  have k (p) : ∫ x in (0 : ℝ)..1, Pl' (p / 5) x / spacing * (Pl' (p % 5) x / spacing) * 1 = 2 * Numerics.absorb 0 p := by
    have := int_poly (fun a => Numerics.poly (p / 5) a * a) (fun a => Numerics.poly (p % 5) a * a) (· - 1) (continuous_const (y := 1))
    --> this : ∫ (x : ℝ) in 0..1, ((∑ a ∈ range 8, Numerics.poly (p / 5) a * ↑a * x ^ (a - 1)) * ∑ b ∈ range 8, Numerics.poly (p % 5) b * ↑b * x ^ (b - 1)) * 1 = ∑ a ∈ range 8, ∑ b ∈ range 8, Numerics.poly (p / 5) a * ↑a * (Numerics.poly (p % 5) b * ↑b) * ∫ (x : ℝ) in 0..1, x ^ (a - 1 + (b - 1)) * 1
    simp only [mul_one, div_mul_div_comm, intervalIntegral.integral_div, Pl', Numerics.absorb, if_true, Numerics.kin, sp_eq] at this ⊢
    --> this : ∫ (x : ℝ) in 0..1, … * … = ∑ x ∈ range 8, ∑ x_1 ∈ range 8, Numerics.poly (p / 5) x * ↑x * (Numerics.poly (p % 5) x_1 * ↑x_1) * ∫ (x_2 : ℝ) in 0..1, x_2 ^ (x - 1 + (x_1 - 1))
    --> ⊢ (∫ (x : ℝ) in 0..1, (∑ a ∈ range 8, Numerics.poly (p / 5) a * ↑a * x ^ (a - 1)) * ∑ a ∈ range 8, Numerics.poly (p % 5) a * ↑a * x ^ (a - 1)) / (spacing * spacing) = 2 * ((∑ a ∈ range 8, ∑ b ∈ range 8, Numerics.poly (p / 5) a * Numerics.poly (p % 5) b * (↑a * ↑b / (↑(a - 1 + (b - 1)) + 1))) / spacing ^ 2 / 2)
    rw [this, mul_div_cancel₀ _ two_ne_zero, sq]; congr 1; /-> ⊢ ∑ x ∈ range 8, ∑ x_1 ∈ range 8, Numerics.poly (p / 5) x * ↑x * (Numerics.poly (p % 5) x_1 * ↑x_1) * ∫ (x_2 : ℝ) in 0..1, x_2 ^ (x - 1 + (x_1 - 1)) = ∑ a ∈ range 8, … -/ exact sum_congr rfl fun a _ => sum_congr rfl fun b _ => by simp; /-> a : ℕ;  x✝¹ : a ∈ range 8;  b : ℕ;  x✝ : b ∈ range 8  ⊢ Numerics.poly (p / 5) a * ↑a * (Numerics.poly (p % 5) b * ↑b) * (↑(a - 1) + ↑(b - 1) + 1)⁻¹ = … * (↑a * ↑b / (↑(a - 1) + ↑(b - 1) + 1)) -/ ring
  have c (I J p q) : rho I p (rho J q ip) F F = rho J q (rho I p ip) F F := by
    simp only [rho_apply]; rw [sum_comm]; simp only [an_an (8 * J + _) (8 * I + _), map_neg, LinearMap.neg_apply, neg_neg]
  rw [sum_congr rfl (f := fun I => ∑ k ∈ range (n + 2) ×ˢ range 25, _) fun I _ => sum_congr rfl fun k _ => sum_congr rfl fun p hp => congrArg _ (KK_int I k.1 p k.2 (mem_range.1 hp))]
  --> ⊢ … + ∑ I ∈ range (n + 2), ∑ k ∈ range (n + 2) ×ˢ range 25, ∑ p ∈ range 25, (((rho I p) ((rho k.1 k.2) ip)) F) F * ((if I = k.1 then Numerics.near 0 p k.2 / 2 else 0) + if I < k.1 then ∑ k_1 ∈ range Numerics.nk, Numerics.absorb k_1 k.2 * (Numerics.decay k_1 ^ (k.1 - (I + 1)) * Numerics.emit k_1 p) else 0) = ((total (n + 2)) F) F
  simp only [k, sum_singleton, sum_product, mul_add, sum_add_distrib, mul_ite, mul_zero, sum_ite_irrel, sum_const_zero]
  rw [sum_comm (f := fun I J => if I < J then _ else _), sum_div, ← sum_add_distrib, ← sum_add_distrib, total, LinearMap.sum_apply, LinearMap.sum_apply]
  refine sum_congr rfl fun J hJ => ?_
  --> J : ℕ;  hJ : J ∈ range (n + 2)  ⊢ (long)
  rw [sum_ite_eq, if_pos hJ, ← sum_filter, show {I ∈ range (n + 2) | I < J} = range J by grind]
  --> ⊢ (∑ x ∈ range 25, (((rho J x) ip) F) F * (2 * Numerics.absorb 0 x)) / 2 + (∑ x ∈ range 25, ∑ x_1 ∈ range 25, (((rho J x_1) ((rho J x) ip)) F) F * (Numerics.near 0 x_1 x / 2) + ∑ a ∈ range J, ∑ x ∈ range 25, ∑ x_1 ∈ range 25, (((rho a x_1) ((rho J x) ip)) F) F * ∑ x_2 ∈ range Numerics.nk, Numerics.absorb x_2 x * (Numerics.decay x_2 ^ (J - (a + 1)) * Numerics.emit x_2 x_1)) = ((cell J) F) F
  simp only [cell, past_eq, smul_add, sum_add_distrib, smul_comm (Numerics.absorb _ _) (Numerics.kd _ _), sum_kds nk_pos, map_add, map_sum, map_smul, LinearMap.add_apply, LinearMap.sum_apply, LinearMap.smul_apply, smul_eq_mul]
  --> ⊢ … = ∑ x ∈ range 25, ∑ x_1 ∈ range 25, Numerics.near 0 x x_1 / 2 * (((rho J x) ((rho J x_1) ip)) F) F + (∑ x ∈ range 25, Numerics.absorb 0 x * (((rho J x) ip) F) F + ∑ x ∈ range 25, ∑ x_1 ∈ range Numerics.nk, Numerics.absorb x_1 x * ∑ x_2 ∈ range J, ∑ x_3 ∈ range 25, Numerics.decay x_1 ^ (J - (x_2 + 1)) * Numerics.emit x_1 x_3 * (((rho J x) ((rho x_2 x_3) ip)) F) F)
  rw [add_left_comm]; refine congrArg₂ _ ?_ (congrArg₂ _ ?_ ?_)
  --> ⊢ ∑ x ∈ range 25, ∑ x_1 ∈ range 25, (((rho J x_1) ((rho J x) ip)) F) F * (Numerics.near 0 x_1 x / 2) = ∑ x ∈ range 25, ∑ x_1 ∈ range 25, Numerics.near 0 x x_1 / 2 * (((rho J x) ((rho J x_1) ip)) F) F
  · rw [sum_comm]; /-> ⊢ ∑ y ∈ range 25, ∑ x ∈ range 25, (((rho J y) ((rho J x) ip)) F) F * (Numerics.near 0 y x / 2) = … -/ simp only [mul_comm]
  --> ⊢ (∑ x ∈ range 25, (((rho J x) ip) F) F * (2 * Numerics.absorb 0 x)) / 2 = ∑ x ∈ range 25, Numerics.absorb 0 x * (((rho J x) ip) F) F
  · rw [sum_div]; /-> ⊢ ∑ i ∈ range 25, (((rho J i) ip) F) F * (2 * Numerics.absorb 0 i) / 2 = … -/ exact sum_congr rfl fun _ _ => by ring
  --> ⊢ ∑ a ∈ range J, ∑ x ∈ range 25, ∑ x_1 ∈ range 25, (((rho a x_1) ((rho J x) ip)) F) F * ∑ x_2 ∈ range Numerics.nk, Numerics.absorb x_2 x * (Numerics.decay x_2 ^ (J - (a + 1)) * Numerics.emit x_2 x_1) = ∑ x ∈ range 25, ∑ x_1 ∈ range Numerics.nk, Numerics.absorb x_1 x * ∑ x_2 ∈ range J, ∑ x_3 ∈ range 25, Numerics.decay x_1 ^ (J - (x_2 + 1)) * Numerics.emit x_1 x_3 * (((rho J x) ((rho x_2 x_3) ip)) F) F
  · simp only [mul_sum, sum_comm (s := range J) (t := range 25), sum_comm (s := range Numerics.nk), c _ J]
    --> ⊢ ∑ x ∈ range 25, ∑ y ∈ range 25, ∑ x_1 ∈ range J, ∑ i ∈ range Numerics.nk, (((rho J x) ((rho x_1 y) ip)) F) F * (Numerics.absorb i x * (Numerics.decay i ^ (J - (x_1 + 1)) * Numerics.emit i y)) = ∑ x ∈ range 25, ∑ x_1 ∈ range 25, ∑ y ∈ range J, ∑ x_2 ∈ range Numerics.nk, Numerics.absorb x_2 x * (Numerics.decay x_2 ^ (J - (y + 1)) * Numerics.emit x_2 x_1 * (((rho J x) ((rho y x_1) ip)) F) F)
    iterate 4 refine sum_congr rfl fun _ _ => ?_
    --> x✝⁶ : x✝⁷ ∈ range 25;  x✝⁴ : x✝⁵ ∈ range 25;  x✝² : x✝³ ∈ range J;  x✝ : x✝¹ ∈ range Numerics.nk
    --> ⊢ (((rho J x✝⁷) ((rho x✝³ x✝⁵) ip)) F) F * (Numerics.absorb x✝¹ x✝⁷ * (Numerics.decay x✝¹ ^ (J - (x✝³ + 1)) * Numerics.emit x✝¹ x✝⁵)) = Numerics.absorb x✝¹ x✝⁷ * (Numerics.decay x✝¹ ^ (J - (x✝³ + 1)) * Numerics.emit x✝¹ x✝⁵ * (((rho J x✝⁷) ((rho x✝³ x✝⁵) ip)) F) F)
    ring

variable (H : LowerFacts)
include H
lemma tail_pos {x} (h : 0 ≤ x) : 0 ≤ Numerics.tail Numerics.tailc x := by have := ratio_pos H h; have := b_pos H; have := H.h0.2.2.2.1; rw [tail_eq]; /-> this✝¹ : 0 < Numerics.ratio x;  this✝ : 0 < Numerics.tailb;  this : 0 < Numerics.tailc  ⊢ 0 ≤ (∑ p ∈ range 8, Numerics.ratio x ^ (p + 1) + Numerics.tailc * Numerics.ratio x ^ 2) / Numerics.tailb -/ positivity
lemma tail_anti {a x} (h : 0 ≤ a) (k : a ≤ x) : Numerics.tail Numerics.tailc x ≤ Numerics.tail Numerics.tailc a := by
  have := ratio_pos H (h.trans k); have := b_pos H; have := H.h0.2.2.2.1; have := ratio_anti H h k; simp only [tail_eq]; /-> this✝² : 0 < Numerics.ratio x;  this✝¹ : 0 < Numerics.tailb;  this✝ : 0 < Numerics.tailc;  this : Numerics.ratio x ≤ Numerics.ratio a  ⊢ (∑ p ∈ range 8, Numerics.ratio x ^ (p + 1) + Numerics.tailc * Numerics.ratio x ^ 2) / Numerics.tailb ≤ (∑ p ∈ range 8, Numerics.ratio a ^ (p + 1) + Numerics.tailc * Numerics.ratio a ^ 2) / Numerics.tailb -/ gcongr
lemma Ker_ge (U : UpperFacts) (x y) : pair (y - x) ≤ Ker x y + Ker y x + Numerics.tail Numerics.tailc |y - x| := by
  wlog h : cel x ≤ cel y generalizing x y
  --> this : ∀ (x y : ℝ), cel x ≤ cel y → pair (y - x) ≤ Ker x y + Ker y x + Numerics.tail Numerics.tailc |y - x|
  --> h : ¬cel x ≤ cel y
  · rw [pair_comm, abs_sub_comm, add_comm (Ker x y)]; /-> ⊢ pair (x - y) ≤ Ker y x + Ker x y + Numerics.tail Numerics.tailc |x - y| -/ exact this y x (by omega)
  --> h : cel x ≤ cel y
  have t := tail_pos H (abs_nonneg (y - x)); have S := spacing_pos
  --> t : 0 ≤ Numerics.tail Numerics.tailc |y - x|;  S : 0 < spacing
  obtain ⟨I, a, ha, rfl⟩ := exists_cell x; obtain ⟨J, b, hb, rfl⟩ := exists_cell y
  --> I : ℤ;  a : ℝ;  ha : a ∈ Set.Ioc 0 1;  J : ℤ;  b : ℝ;  hb : b ∈ Set.Ioc 0 1
  --> h : cel (spacing * (↑I + a)) ≤ cel (spacing * (↑J + b))
  --> t : 0 ≤ Numerics.tail Numerics.tailc |spacing * (↑J + b) - spacing * (↑I + a)|
  --> ⊢ pair (spacing * (↑J + b) - spacing * (↑I + a)) ≤ Ker (spacing * (↑I + a)) (spacing * (↑J + b)) + Ker (spacing * (↑J + b)) (spacing * (↑I + a)) + Numerics.tail Numerics.tailc |spacing * (↑J + b) - spacing * (↑I + a)|
  simp only [Ker, cel_eq I ha, cel_eq J hb] at h ⊢
  --> h : I ≤ J  ⊢ … ≤ KK (J - I) a b + KK (I - J) b a + …
  have e (I J : ℤ) (a b) : spacing * ((J - I : ℤ) + b - a) = spacing * (J + b) - spacing * (I + a) := by push_cast; /-> ⊢ spacing * (↑J - ↑I + b - a) = spacing * (↑J + b) - spacing * (↑I + a) -/ ring
  obtain h | h | h : J = I ∨ J = I + 1 ∨ I + 2 ≤ J := by omega
  all_goals simp (disch := omega) only [KK, if_pos, if_neg, zero_mul, sum_const_zero, e, pair_comm (spacing * (I + a)) (spacing * (J + b))]
  --> ⊢ … ≤ 1 / 2 * pair (spacing * (↑J + b) - spacing * (↑I + a)) + 0 + (1 / 2 * pair (spacing * (↑J + b) - spacing * (↑I + a)) + 0) + …
  · linarith
  --> h : J = I + 1  ⊢ … ≤ 1 * pair (spacing * (↑J + b) - spacing * (↑I + a)) + 0 + (0 + 0) + …
  · linarith
  --> h : I + 2 ≤ J
  --> ⊢ … ≤ 0 + ∑ x ∈ range Numerics.farn, farC x (J - I) * (tay (Numerics.fara x * Numerics.sp * a) * tay (-Numerics.fara x * Numerics.sp * b)) + (0 + 0) + …
  have d : ((J - I).toNat : ℝ) = J - I := mod_cast Int.toNat_of_nonneg (by omega)
  rify at h
  --> h : ↑I + 2 ≤ ↑J
  generalize hr : spacing * (J + b) - spacing * (I + a) = r
  --> r : ℝ;  hr : spacing * (↑J + b) - spacing * (↑I + a) = r
  --> ⊢ pair r ≤ … + Numerics.tail Numerics.tailc |r|
  have r1 : spacing ≤ r := by nlinarith [ha.2, hb.1]
  have r0 := S.trans_le r1
  --> r0 : 0 < r
  have ex : 0 ≤ Numerics.excess r := by
    rcases lt_or_ge r (Numerics.grid Numerics.gridn) with l | l
    --> l : r < Numerics.grid Numerics.gridn
    · obtain ⟨i, a, b, c⟩ := grid_find H r0.le l
      --> ha : a✝ ∈ Set.Ioc 0 1;  hb : b✝ ∈ Set.Ioc 0 1
      --> t : 0 ≤ Numerics.tail Numerics.tailc |spacing * (↑J + b✝) - spacing * (↑I + a✝)|
      --> hr : spacing * (↑J + b✝) - spacing * (↑I + a✝) = r;  i : ℕ;  a : i < Numerics.gridn
      --> b : 0 ≤ Numerics.grid i;  c : r ∈ Set.Icc (Numerics.grid i) (Numerics.grid (i + 1))
      exact C2.nonneg (M := Numerics.excessBend) (.sub (.sum fun i h => .mul _ (cas_C2 (U.h0 i h).1 _)) (smooth_C2 H _)) b c ((U.h1 i a).resolve_left (by linarith [c.2, sp_eq]))
    --> l : Numerics.grid Numerics.gridn ≤ r
    · have := (far_bound H H.h26 l (waves_far (fun i h => (U.h0 i h).1) r0 (fun _ => 0) Numerics.farw) U.h2).2; unfold Numerics.excess; /-> this : Numerics.pot r - Numerics.tail Numerics.tailc r - ∑ i ∈ range Numerics.farn, Numerics.farw i * Numerics.cas (Numerics.fara i) 0 r ≤ 0  ⊢ 0 ≤ ∑ i ∈ range Numerics.farn, Numerics.farw i * Numerics.cas (Numerics.fara i) 0 r - (Numerics.pot r - Numerics.tail Numerics.tailc r) -/ linarith
  have : ∑ i ∈ range Numerics.farn, Numerics.farw i * Numerics.cas (Numerics.fara i) 0 r ≤ ∑ i ∈ range Numerics.farn, farC i (J - I) * (tay (Numerics.fara i * Numerics.sp * a) * tay (-Numerics.fara i * Numerics.sp * b)) := sum_le_sum fun i hi => by
    --> i : ℕ;  hi : i ∈ range Numerics.farn
    --> ⊢ Numerics.farw i * Numerics.cas (Numerics.fara i) 0 r ≤ farC i (J - I) * (tay (Numerics.fara i * Numerics.sp * a) * tay (-Numerics.fara i * Numerics.sp * b))
    obtain ⟨p, q⟩ := U.h0 i (mem_range.1 hi); rw [farC, sp_eq] at *; have := mul_pos p S
    --> p : 0 < Numerics.fara i;  q : Numerics.fara i * spacing ≤ 16;  this : 0 < Numerics.fara i * spacing
    --> ⊢ … ≤ Real.exp (-Numerics.fara i * spacing) ^ (J - I).toNat * (Numerics.farw i + |Numerics.farw i| / 100000000000000) * (tay (Numerics.fara i * spacing * a) * tay (-Numerics.fara i * spacing * b))
    obtain ⟨u, u1, u2⟩ := tay_near (t := Numerics.fara i * spacing * a) (abs_le.2 ⟨by nlinarith [ha.1], by nlinarith [ha.2]⟩)
    --> u : ℝ;  u1 : |u| ≤ 1e-15
    --> u2 : tay (Numerics.fara i * spacing * a) = Real.exp (Numerics.fara i * spacing * a) * (1 + u)
    obtain ⟨v, v1, v2⟩ := tay_near (t := -Numerics.fara i * spacing * b) (abs_le.2 ⟨by nlinarith [hb.2], by nlinarith [hb.1]⟩)
    --> v : ℝ;  v1 : |v| ≤ 1e-15
    --> v2 : tay (-Numerics.fara i * spacing * b) = Real.exp (-Numerics.fara i * spacing * b) * (1 + v)
    have k := (abs_le.1 (abs_mul_le (le_refl |Numerics.farw i|) ((abs_add_three _ _ _).trans (add_le_add (add_le_add u1 v1) (abs_mul_le u1 v1))))).1
    --> k : -(|Numerics.farw i| * (1e-15 + 1e-15 + 1e-15 * 1e-15)) ≤ Numerics.farw i * (u + v + u * v)
    have k' := (abs_le.1 (abs_mul_le (abs_abs (Numerics.farw i)).le ((abs_add_three _ _ _).trans (add_le_add (add_le_add u1 v1) (abs_mul_le u1 v1))))).1
    --> k' : -(|Numerics.farw i| * (1e-15 + 1e-15 + 1e-15 * 1e-15)) ≤ |Numerics.farw i| * (u + v + u * v)
    have c : Numerics.cas (Numerics.fara i) 0 r = Real.exp (-Numerics.fara i * spacing) ^ (J - I).toNat * Real.exp (Numerics.fara i * spacing * a) * Real.exp (-Numerics.fara i * spacing * b) := by
      simp only [← Real.exp_nat_mul, ← Real.exp_add, d]; simp [Numerics.cas, ← hr]; /-> ⊢ -(Numerics.fara i * (spacing * (↑J + b) - spacing * (↑I + a))) = -((↑J - ↑I) * (Numerics.fara i * spacing)) + Numerics.fara i * spacing * a + -(Numerics.fara i * spacing * b) -/ ring
    rw [u2, v2]; /-> ⊢ … ≤ … * (Real.exp (Numerics.fara i * spacing * a) * (1 + u) * (Real.exp (-Numerics.fara i * spacing * b) * (1 + v))) -/ refine (mul_le_mul_of_nonneg_right (c := (Numerics.farw i + |Numerics.farw i| / 100000000000000) * (1 + u) * (1 + v)) (by linarith [abs_nonneg (Numerics.farw i)]) (by rw [c]; positivity)).trans_eq (by rw [c]; /-> ⊢ … * (1 + u) * (1 + v) * (Real.exp (-Numerics.fara i * spacing) ^ (J - I).toNat * … * …) = Real.exp (-Numerics.fara i * spacing) ^ (J - I).toNat * (Numerics.farw i + |Numerics.farw i| / 100000000000000) * (Real.exp (Numerics.fara i * spacing * a) * (1 + u) * (Real.exp (-Numerics.fara i * spacing * b) * (1 + v))) -/ ring)
  rw [Numerics.excess, pot_eq] at ex; rw [abs_of_pos r0]; /-> ex : 0 ≤ ∑ i ∈ range Numerics.farn, Numerics.farw i * Numerics.cas (Numerics.fara i) 0 r - (pair r - Numerics.tail Numerics.tailc r)  ⊢ pair r ≤ … + Numerics.tail Numerics.tailc r -/ linarith

/-- What the `k`-th electron adds through the tail and the background. -/
def slow (q k : ℕ) : ℝ := 2 * q * Numerics.tail Numerics.tailc 0 + (Real.log (spacing * k + Numerics.tailb) - Real.log Numerics.tailb + 363 / 140 + Numerics.tailc
  - 2 * ash (spacing * k - spacing * q) + ash (spacing * k + spacing) + Real.log width) / spacing
lemma slow_lim (q : ℕ) : Tendsto (slow q) atTop (𝓝 (2 * q * Numerics.tail Numerics.tailc 0 + (363 / 140 + Numerics.tailc - Real.log (2 * Numerics.tailb / Numerics.wd)) / Numerics.sp)) := by
  have t (c : ℝ) := (ash_lim (Numerics.tailb - c)).comp (tendsto_atTop_add_const_right _ c (tendsto_natCast_atTop_atTop.const_mul_atTop spacing_pos))
  --> t : ∀ (c : ℝ), Tendsto ((fun x => ash x - Real.log (x + (Numerics.tailb - c))) ∘ fun x => spacing * ↑x + c) atTop (𝓝 (Real.log 2))
  simp only [Function.comp_def, add_add_sub_cancel] at t; have b := b_pos H
  --> t : ∀ (c : ℝ), Tendsto (fun x => ash (spacing * ↑x + c) - Real.log (spacing * ↑x + Numerics.tailb)) atTop (𝓝 (Real.log 2))
  --> b : 0 < Numerics.tailb
  convert ((((t spacing).sub ((t (-(spacing * q))).const_mul 2)).add_const (363 / 140 + Numerics.tailc - Real.log Numerics.tailb + Real.log width)).div_const spacing).const_add (2 * q * Numerics.tail Numerics.tailc 0) using 2
  --> ⊢ slow q x✝ = … + (ash (spacing * ↑x✝ + spacing) - Real.log (spacing * ↑x✝ + Numerics.tailb) - 2 * (ash (spacing * ↑x✝ + -(spacing * ↑q)) - Real.log (spacing * ↑x✝ + Numerics.tailb)) + (363 / 140 + Numerics.tailc - Real.log Numerics.tailb + Real.log width)) / spacing
  · simp only [slow, ← sub_eq_add_neg]; /-> ⊢ … + (… - Real.log Numerics.tailb + 363 / 140 + Numerics.tailc - 2 * ash (spacing * ↑x✝ - spacing * ↑q) + ash (spacing * ↑x✝ + spacing) + Real.log width) / spacing = 2 * ↑q * Numerics.tail Numerics.tailc 0 + (ash (spacing * ↑x✝ + spacing) - … - 2 * (ash (spacing * ↑x✝ - spacing * ↑q) - Real.log (spacing * ↑x✝ + Numerics.tailb)) + …) / spacing -/ ring
  --> ⊢ … + … = 2 * ↑q * Numerics.tail Numerics.tailc 0 + (Real.log 2 - 2 * Real.log 2 + (363 / 140 + Numerics.tailc - Real.log Numerics.tailb + Real.log width)) / spacing
  · rw [sp_eq, wd_eq, Real.log_div (by positivity) width_pos.ne', Real.log_mul (by positivity) b.ne']; /-> ⊢ … + (363 / 140 + Numerics.tailc - (Real.log 2 + Real.log Numerics.tailb - Real.log width)) / spacing = … -/ ring
lemma cou_le (U : UpperFacts) {n q : ℕ} {x : Fin n → ℝ} {p : ℕ → ℝ} (hp : ∀ k < n, |p k - spacing * k| ≤ spacing * q) (hx : ∀ f : ℝ → ℝ, ∑ i, f (x i) = ∑ k ∈ range n, f (p k)) :
    cou n x ≤ ∑ i, (∑ j, Ker (x i) (x j) - Ker (x i) (x i)) + ∑ k ∈ range n, slow q k := by
  have S := spacing_pos; have B := b_pos H; have C := H.h0.2.2.2.1
  --> S : 0 < spacing;  B : 0 < Numerics.tailb;  C : 0 < Numerics.tailc
  have h1 := sum_le_sum (s := univ) fun i hi => single_le_sum (f := fun j => Ker (x i) (x j) + Ker (x j) (x i) + Numerics.tail Numerics.tailc |x j - x i| - pair (x j - x i))
    (fun j _ => sub_nonneg.2 (Ker_ge H U ..)) hi
  --> h1 : ∑ i, (Ker (x i) (x i) + Ker (x i) (x i) + Numerics.tail Numerics.tailc |x i - x i| - pair (x i - x i)) ≤ ∑ i, ∑ x_1, (Ker (x i) (x x_1) + Ker (x x_1) (x i) + Numerics.tail Numerics.tailc |x x_1 - x i| - pair (x x_1 - x i))
  simp only [sum_add_distrib, sum_sub_distrib, sub_self, abs_zero, sum_const, card_univ, Fintype.card_fin, nsmul_eq_mul] at h1
  --> h1 : ∑ x_1, Ker (x x_1) (x x_1) + ∑ x_1, Ker (x x_1) (x x_1) + ↑n * Numerics.tail Numerics.tailc 0 - ↑n * pair 0 ≤ ∑ x_1, ∑ x_2, Ker (x x_1) (x x_2) + ∑ x_1, ∑ x_2, Ker (x x_2) (x x_1) + ∑ x_1, ∑ x_2, Numerics.tail Numerics.tailc |x x_2 - x x_1| - ∑ x_1, ∑ x_2, pair (x x_2 - x x_1)
  have h2 : ∑ i, ∑ j, Numerics.tail Numerics.tailc |x j - x i| = n * Numerics.tail Numerics.tailc 0 + 2 * ∑ k ∈ range n, ∑ j ∈ range k, Numerics.tail Numerics.tailc |p j - p k| := by
    rw [hx fun a => ∑ j, Numerics.tail Numerics.tailc |x j - a|]; simp only [fun a => hx fun b => Numerics.tail Numerics.tailc |b - a|]
    --> ⊢ ∑ x ∈ range n, ∑ k ∈ range n, Numerics.tail Numerics.tailc |p k - p x| = …
    clear * -; induction n with
    --> ⊢ ∑ x ∈ range 0, ∑ k ∈ range 0, … = ↑0 * Numerics.tail Numerics.tailc 0 + 2 * ∑ k ∈ range 0, …
    | zero => simp
    --> ih : ∑ x ∈ range n, ∑ k ∈ range n, Numerics.tail Numerics.tailc |p k - p x| = ↑n * Numerics.tail Numerics.tailc 0 + 2 * ∑ k ∈ range n, ∑ j ∈ range k, Numerics.tail Numerics.tailc |p j - p k|
    --> ⊢ ∑ x ∈ range (n + 1), ∑ k ∈ range (n + 1), … = ↑(n + 1) * Numerics.tail Numerics.tailc 0 + 2 * ∑ k ∈ range (n + 1), …
    | succ n ih => simp only [sum_range_succ, sum_add_distrib, ih, abs_sub_comm (p n), sub_self, abs_zero]; push_cast; /-> ⊢ ↑n * Numerics.tail Numerics.tailc 0 + 2 * ∑ k ∈ range n, … + ∑ k ∈ range n, Numerics.tail Numerics.tailc |p k - p n| + (∑ x ∈ range n, Numerics.tail Numerics.tailc |p x - p n| + Numerics.tail Numerics.tailc 0) = (↑n + 1) * Numerics.tail Numerics.tailc 0 + 2 * (∑ k ∈ range n, ∑ j ∈ range k, Numerics.tail Numerics.tailc |p j - p k| + ∑ k ∈ range n, Numerics.tail Numerics.tailc |p k - p n|) -/ ring
  have h3 (k) (hk : k ∈ range n) : ∑ j ∈ range k, Numerics.tail Numerics.tailc |p j - p k| ≤ 2 * q * Numerics.tail Numerics.tailc 0 + (Real.log (spacing * k + Numerics.tailb) - Real.log Numerics.tailb + 363 / 140 + Numerics.tailc) / spacing := by
    let G (x) := Real.log (x + Numerics.tailb) - (∑ p ∈ range 7, Numerics.ratio x ^ (p + 1) / (p + 1) + Numerics.tailc * Numerics.ratio x ^ (0 + 1))
    have d {x} (h : 0 ≤ x) : HasDerivAt G (Numerics.tail Numerics.tailc x) x := by
      refine ((((hasDerivAt_id' x).add_const _).log (by positivity)).sub ((HasDerivAt.fun_sum fun p _ => (ratio_der H h p).div_const _).add ((ratio_der H h 0).const_mul _))).congr_deriv ?_
      --> ⊢ 1 / (x + Numerics.tailb) - (∑ i ∈ range 7, -(↑i + 1) / Numerics.tailb * Numerics.ratio x ^ (i + 1 + 1) / (↑i + 1) + Numerics.tailc * (-(↑0 + 1) / Numerics.tailb * Numerics.ratio x ^ (0 + 1 + 1))) = Numerics.tail Numerics.tailc x
      rw [tail_eq, show 1 / (x + Numerics.tailb) = Numerics.ratio x / Numerics.tailb by unfold Numerics.ratio; field_simp]; simp only [sum_range_succ, sum_range_zero]; push_cast; ring
    calc _ ≤ ∑ m ∈ range k, Numerics.tail Numerics.tailc (spacing * (m + 1 - 2 * q : ℕ)) := by
          rw [← sum_range_reflect]; refine sum_le_sum fun m hm => tail_anti H (by positivity) ?_
          --> m : ℕ;  hm : m ∈ range k  ⊢ spacing * ↑(m + 1 - 2 * q) ≤ |p (k - 1 - m) - p k|
          rcases le_total (m + 1) (2 * q) with l | l; /-> l : m + 1 ≤ 2 * q -/ simp [Nat.sub_eq_zero_of_le l]
          --> l : 2 * q ≤ m + 1
          have a := abs_le.1 (hp k (by grind)); have b := abs_le.1 (hp (k - 1 - m) (by grind))
          --> a : -(spacing * ↑q) ≤ p k - spacing * ↑k ∧ p k - spacing * ↑k ≤ spacing * ↑q
          --> b : -(spacing * ↑q) ≤ p (k - 1 - m) - spacing * ↑(k - 1 - m) ∧ p (k - 1 - m) - spacing * ↑(k - 1 - m) ≤ spacing * ↑q
          have c : ((k - 1 - m : ℕ) : ℝ) + (m + 1 - 2 * q : ℕ) + 2 * q = k := by norm_cast; /-> ⊢ k - 1 - m + (m + 1 - 2 * q) + 2 * q = k -/ grind
          rw [← c] at a; /-> a : -(spacing * ↑q) ≤ p k - spacing * (↑(k - 1 - m) + ↑(m + 1 - 2 * q) + 2 * ↑q) ∧ p k - spacing * (↑(k - 1 - m) + ↑(m + 1 - 2 * q) + 2 * ↑q) ≤ spacing * ↑q -/ linarith [neg_le_abs (p (k - 1 - m) - p k)]
      _ ≤ ∑ m ∈ range (2 * q + k), Numerics.tail Numerics.tailc (spacing * (m + 1 - 2 * q : ℕ)) := sum_le_sum_of_subset_of_nonneg (by grind) fun _ _ _ => tail_pos H (by positivity)
      _ ≤ ∑ m ∈ range (2 * q), Numerics.tail Numerics.tailc 0 + ∑ m ∈ range k, (G (spacing * (m + 1 : ℕ)) - G (spacing * m)) / spacing := by
          rw [sum_range_add]; refine add_le_add (sum_le_sum fun _ _ => tail_anti H le_rfl (by positivity)) (sum_le_sum fun m _ => ?_)
          --> m : ℕ;  x✝ : m ∈ range k  ⊢ Numerics.tail Numerics.tailc (spacing * ↑(2 * q + m + 1 - 2 * q)) ≤ …
          have m0 : 0 ≤ spacing * m := by positivity
          obtain ⟨c, a, b⟩ := exists_hasDerivAt_eq_slope G _ (a := spacing * m) (b := spacing * (m + 1 : ℕ)) (by push_cast; /-> ⊢ spacing * ↑m < spacing * (↑m + 1) -/ linarith)
            (fun x h => (d (m0.trans h.1)).continuousAt.continuousWithinAt) fun x h => d (m0.trans h.1.le)
          --> c : ℝ;  a : c ∈ Set.Ioo (spacing * ↑m) (spacing * ↑(m + 1))
          --> b : Numerics.tail Numerics.tailc c = (G (spacing * ↑(m + 1)) - G (spacing * ↑m)) / (spacing * ↑(m + 1) - spacing * ↑m)
          rw [show 2 * q + m + 1 - 2 * q = m + 1 by omega]; /-> ⊢ Numerics.tail Numerics.tailc (spacing * ↑(m + 1)) ≤ (G (spacing * ↑(m + 1)) - G (spacing * ↑m)) / spacing -/ exact (tail_anti H (m0.trans a.1.le) a.2.le).trans_eq (b.trans (by push_cast; /-> ⊢ (G (spacing * (↑m + 1)) - G (spacing * ↑m)) / (spacing * (↑m + 1) - spacing * ↑m) = (G (spacing * (↑m + 1)) - G (spacing * ↑m)) / spacing -/ ring))
      _ ≤ _ := by
          rw [← sum_div, sum_range_sub fun m => G (spacing * m), sum_const, card_range, nsmul_eq_mul]; push_cast; gcongr _ + ?_ / _
          --> ⊢ G (spacing * ↑k) - G (spacing * 0) ≤ … + Numerics.tailc
          have a : G (spacing * 0) = Real.log Numerics.tailb - (363 / 140 + Numerics.tailc) := by norm_num [G, ratio_zero H, sum_range_succ]
          have := ratio_pos H (x := spacing * k) (by positivity)
          --> this : 0 < Numerics.ratio (spacing * ↑k)
          have b : G (spacing * k) ≤ Real.log (spacing * k + Numerics.tailb) := sub_le_self _ (by positivity)
          linarith
  have mono : Monotone ash := monotone_of_hasDerivAt_nonneg ash_der fun x => (pair_pos x).le
  have ca : Continuous ash := antiF_cont 1
  have bg (r) : background n r = (ash r + ash (spacing * n - r) - 2 * Real.log width) / spacing := by
    have o : ash r + ash (-r) = 2 * Real.log width := by
      rw [ash, ash, ← Real.log_mul (root_pos _).ne' (root_pos _).ne', show 2 * Real.log width = Real.log (width ^ 2) by simp, neg_sq]; congr 1
      --> ⊢ (r + √(r ^ 2 + width ^ 2)) * (-r + √(r ^ 2 + width ^ 2)) = width ^ 2
      linear_combination Real.sq_sqrt (x := r ^ 2 + width ^ 2) (by positivity)
    simp only [background, pair_comm r]
    --> ⊢ ∫ (t : ℝ) in 0..↑n, pair (spacing * t - r) = (ash r + ash (spacing * ↑n - r) - 2 * Real.log width) / spacing
    rw [intervalIntegral.integral_comp_mul_sub _ S.ne', intervalIntegral.integral_eq_sub_of_hasDerivAt (fun x _ => ash_der x) (pair_cont.intervalIntegrable _ _), ← o]; simp; /-> ⊢ spacing⁻¹ * (ash (spacing * ↑n - r) - ash (-r)) = (ash (spacing * ↑n - r) - ash (-r)) / spacing -/ ring
  have rf {k} (h : k ∈ range n) : ((n - 1 - k : ℕ) : ℝ) = n - 1 - k := by rw [eq_sub_iff_add_eq, eq_sub_iff_add_eq]; norm_cast; /-> ⊢ n - 1 - k + k + 1 = n -/ grind
  have h4 (k) (hk : k ∈ range n) : (ash (spacing * k - spacing * q) + ash (spacing * (n - 1 - k : ℕ) - spacing * q) - 2 * Real.log width) / spacing ≤ background n (p k) := by
    have a := abs_le.1 (hp k (by grind)); rw [bg, rf hk]; /-> a : -(spacing * ↑q) ≤ p k - spacing * ↑k ∧ p k - spacing * ↑k ≤ spacing * ↑q  ⊢ (ash (spacing * ↑k - spacing * ↑q) + ash (spacing * (↑n - 1 - ↑k) - spacing * ↑q) - 2 * Real.log width) / spacing ≤ (ash (p k) + ash (spacing * ↑n - p k) - 2 * Real.log width) / spacing -/ gcongr (?_ + ?_ - _) / _ <;> exact mono (by linarith)
  have ci (a b) : IntervalIntegrable (fun t => background n (spacing * t)) volume a b := Continuous.intervalIntegrable (by simp only [bg]; fun_prop) _ _
  have h5 (k) (hk : k ∈ range n) : ∫ t in (k : ℝ)..(k + 1 : ℕ), background n (spacing * t) ≤ (ash (spacing * k + spacing) + ash (spacing * (n - 1 - k : ℕ) + spacing) - 2 * Real.log width) / spacing := by
    refine (intervalIntegral.integral_mono_on (by simp) (ci _ _) intervalIntegrable_const fun t ⟨a, b⟩ => ?_).trans_eq (by rw [intervalIntegral.integral_const, Nat.cast_succ, add_sub_cancel_left, one_smul])
    --> t : ℝ;  x✝ : t ∈ Set.Icc ↑k ↑(k + 1);  a : ↑k ≤ t;  b : t ≤ ↑(k + 1)
    push_cast at b; rw [bg, rf hk]; /-> b : t ≤ ↑k + 1  ⊢ (ash (spacing * t) + ash (spacing * ↑n - spacing * t) - 2 * Real.log width) / spacing ≤ (ash (spacing * ↑k + spacing) + ash (spacing * (↑n - 1 - ↑k) + spacing) - 2 * Real.log width) / spacing -/ gcongr (?_ + ?_ - _) / _ <;> exact mono (by nlinarith)
  replace h3 := sum_le_sum h3; replace h4 := sum_le_sum h4; replace h5 := sum_le_sum h5
  --> h3 : ∑ i ∈ range n, ∑ j ∈ range i, Numerics.tail Numerics.tailc |p j - p i| ≤ ∑ i ∈ range n, (… + (Real.log (spacing * ↑i + Numerics.tailb) - Real.log Numerics.tailb + 363 / 140 + Numerics.tailc) / spacing)
  --> h4 : ∑ i ∈ range n, (ash (spacing * ↑i - spacing * ↑q) + ash (spacing * ↑(n - 1 - i) - spacing * ↑q) - 2 * Real.log width) / spacing ≤ ∑ i ∈ range n, background n (p i)
  --> h5 : ∑ i ∈ range n, ∫ (t : ℝ) in ↑i..↑(i + 1), background n (spacing * t) ≤ ∑ i ∈ range n, (ash (spacing * ↑i + spacing) + ash (spacing * ↑(n - 1 - i) + spacing) - 2 * Real.log width) / spacing
  rw [intervalIntegral.sum_integral_adjacent_intervals fun _ _ => ci _ _, Nat.cast_zero] at h5
  --> h5 : ∫ (x : ℝ) in 0..↑n, background n (spacing * x) ≤ …
  rw [sum_comm (f := fun i j => Ker (x j) (x i)), h2] at h1
  --> h1 : … ≤ ∑ x_1, ∑ x_2, Ker (x x_1) (x x_2) + ∑ y, ∑ x_1, Ker (x y) (x x_1) + (↑n * Numerics.tail Numerics.tailc 0 + 2 * ∑ k ∈ range n, ∑ j ∈ range k, Numerics.tail Numerics.tailc |p j - p k|) - ∑ x_1, ∑ x_2, pair (x x_2 - x x_1)
  simp only [cou, hx (background n), slow, sum_add_distrib, sum_sub_distrib, ← sum_div, ← mul_sum, sum_range_reflect fun k : ℕ => ash (spacing * k - spacing * q),
    sum_range_reflect fun k : ℕ => ash (spacing * k + spacing)] at h3 h4 h5 ⊢
  --> h3 : … ≤ 2 * ↑q * ∑ i ∈ range n, Numerics.tail Numerics.tailc 0 + (∑ x ∈ range n, Real.log (spacing * ↑x + Numerics.tailb) - ∑ x ∈ range n, Real.log Numerics.tailb + (∑ i ∈ range n, 363) / 140 + ∑ x ∈ range n, Numerics.tailc) / spacing
  --> h4 : (∑ x ∈ range n, ash (spacing * ↑x - spacing * ↑q) + ∑ x ∈ range n, ash (spacing * ↑x - spacing * ↑q) - 2 * ∑ i ∈ range n, Real.log width) / spacing ≤ ∑ i ∈ range n, background n (p i)
  --> h5 : … ≤ (∑ x ∈ range n, ash (spacing * ↑x + spacing) + ∑ x ∈ range n, ash (spacing * ↑x + spacing) - 2 * ∑ i ∈ range n, Real.log width) / spacing
  --> ⊢ (long)
  linear_combination h1 / 2 + h3 + h4 + h5 / 2

end W
end

/-! ## The matrix product state, and its transfer matrices -/
noncomputable section
namespace W
open Finset Filter Topology
set_option maxSynthPendingDepth 3
set_option maxHeartbeats 1000000

def ty (j : ℕ) : ℕ := j - 8 * ((j - Numerics.nb) / 8)
/-- The states of the first `j` modes. -/
def st : ℕ → ℕ → ℕ → V
  | 0, _, _ => vac
  | j + 1, s, k => ∑ y ∈ range 2, lift (j + 2) y (∑ i ∈ range (Numerics.dim (ty j) (Numerics.prev (ty j) y s)), Numerics.iso (ty j) (Numerics.first (ty j + 1) s + k) y i • st j (Numerics.prev (ty j) y s) i)
def vec (j B s : ℕ) (u : ℕ → ℝ) : V := ∑ i ∈ range (Numerics.dim B s), u i • st j s i
def back (B s y : ℕ) (u : ℕ → ℝ) (i : ℕ) : ℝ := ∑ k ∈ range (Numerics.dim (B + 1) s), u k * Numerics.iso B (Numerics.first (B + 1) s + k) y i
def dot (B s : ℕ) (u v : ℕ → ℝ) : ℝ := ∑ i ∈ range (Numerics.dim B s), u i * v i
lemma dot_nonneg (B s u) : 0 ≤ dot B s u u := sum_nonneg fun _ _ => mul_self_nonneg _
lemma nb_eq : Numerics.nb = 16 * Numerics.lead := rfl
lemma vec_succ {j B} (h : ty j = B) (s u) : vec (j + 1) (B + 1) s u = ∑ y ∈ range 2, lift (j + 2) y (vec j B (Numerics.prev B y s) (back B s y u)) := by
  simp only [vec, st, h, smul_sum]; rw [sum_comm]; refine sum_congr rfl fun y _ => ?_
  --> y : ℕ;  x✝ : y ∈ range 2
  --> ⊢ ∑ x ∈ range (Numerics.dim (B + 1) s), u x • lift (j + 2) y (∑ x_1 ∈ range (Numerics.dim B (Numerics.prev B y s)), Numerics.iso B (Numerics.first (B + 1) s + x) y x_1 • st j (Numerics.prev B y s) x_1) = lift (j + 2) y (∑ i ∈ range (Numerics.dim B (Numerics.prev B y s)), back B s y u i • st j (Numerics.prev B y s) i)
  unfold lift back; split_ifs <;> simp only [map_sum, map_smul, smul_sum, sum_smul, mul_smul] <;> exact sum_comm
lemma Vac.sum {g ι} {s : Finset ι} {F : ι → V} (h : ∀ i, Vac g (F i)) (c : ι → ℝ) : Vac g (∑ i ∈ s, c i • F i) := fun k l => by simp [h _ k l]
lemma st_vac (j) : ∀ s k, Vac (j + 2) (st j s k) := by
  induction j with
  --> ⊢ ∀ (s k : ℕ), Vac (0 + 2) (st 0 s k)
  | zero => exact fun _ _ g _ => an_vac g
  | succ j ih =>
    --> ih : ∀ (s k : ℕ), Vac (j + 2) (st j s k)  ⊢ ∀ (s k : ℕ), Vac (j + 1 + 2) (st (j + 1) s k)
    intro s k g h; rw [st, map_sum]; refine sum_eq_zero fun y _ => ?_
    --> s k g : ℕ;  h : g ≥ j + 1 + 2;  y : ℕ;  x✝ : y ∈ range 2
    --> ⊢ (an g) (lift (j + 2) y (∑ i ∈ range (Numerics.dim (ty j) (Numerics.prev (ty j) y s)), Numerics.iso (ty j) (Numerics.first (ty j + 1) s + k) y i • st j (Numerics.prev (ty j) y s) i)) = 0
    unfold lift; split_ifs; /-> h✝ : y = 0  ⊢ (an g) (∑ i ∈ range (Numerics.dim (ty j) (Numerics.prev (ty j) y s)), Numerics.iso (ty j) (Numerics.first (ty j + 1) s + k) y i • st j (Numerics.prev (ty j) y s) i) = 0 -/ exacts [Vac.sum (ih _) _ g (by omega), (Vac.sum (ih _) _).cr g h]
lemma vec_vac (j B s u) : Vac (j + 2) (vec j B s u) := .sum (st_vac j s) u
def bil (B t s : ℕ) (X : ℕ → ℕ → ℝ) (u v : ℕ → ℝ) : ℝ := ∑ i ∈ range (Numerics.dim B t), ∑ k ∈ range (Numerics.dim B s), X k i * (u i * v k)
lemma bil_le (B t s X u v) : |bil B t s X u v| ≤ (∑ i ∈ range (Numerics.dim B t), ∑ k ∈ range (Numerics.dim B s), |X k i|) * ((dot B t u u + dot B s v v) / 2) := by
  simp only [sum_mul]; refine abs_sum_le fun i hi => abs_sum_le fun k hk => abs_mul_le le_rfl ?_
  --> i : ℕ;  hi : i ∈ range (Numerics.dim B t);  k : ℕ;  hk : k ∈ range (Numerics.dim B s)
  --> ⊢ |u i * v k| ≤ (dot B t u u + dot B s v v) / 2
  have a := single_le_sum (fun i _ => mul_self_nonneg (u i)) hi; have b := single_le_sum (fun i _ => mul_self_nonneg (v i)) hk
  --> a : u i * u i ≤ ∑ x ∈ range (Numerics.dim B t), u x * u x
  --> b : v k * v k ≤ ∑ x ∈ range (Numerics.dim B s), v x * v x
  unfold dot; /-> ⊢ |u i * v k| ≤ (∑ i ∈ range (Numerics.dim B t), u i * u i + ∑ i ∈ range (Numerics.dim B s), v i * v i) / 2 -/ exact abs_le.2 ⟨by nlinarith [sq_nonneg (u i + v k)], by nlinarith [sq_nonneg (u i - v k)]⟩
def blk (j : ℕ) (X : ℕ → ℕ → ℕ → ℝ) (a s k i : ℕ) : ℝ := if Numerics.live j a = 0 then 0 else X (Numerics.place j a) (Numerics.first (Numerics.nb + j) s + k) i
/-- The computed matrices `X` are near the true ones, and `η` bounds the effect of their errors on the energy. -/
def Inv (J j : ℕ) (X : ℕ → ℕ → ℕ → ℝ) (η : ℝ) : Prop := ∃ ε : ℕ → ℝ, ∑ a ∈ range Numerics.nc, Numerics.gain j a * ε a ≤ η ∧ ∀ a < Numerics.nc, 0 ≤ ε a ∧ ∀ s < Numerics.sectors, ∀ u v,
  |op J a (vec (8 * J + j) (Numerics.nb + j) (Numerics.bra j a s) u) (vec (8 * J + j) (Numerics.nb + j) s v) - bil (Numerics.nb + j) (Numerics.bra j a s) s (blk j X a s) u v|
    ≤ ε a * ((dot (Numerics.nb + j) (Numerics.bra j a s) u u + dot (Numerics.nb + j) s v v) / 2)
lemma inv_start (J j X) : ∃ η, Inv J j X η := by
  let E (a s k i) := op J a (st (8 * J + j) (Numerics.bra j a s) i) (st (8 * J + j) s k) - blk j X a s k i
  let n (a s) := ∑ i ∈ range (Numerics.dim (Numerics.nb + j) (Numerics.bra j a s)), ∑ k ∈ range (Numerics.dim (Numerics.nb + j) s), |E a s k i|
  refine ⟨_, fun a => ∑ s ∈ range Numerics.sectors, n a s, le_rfl, fun a _ => ⟨by positivity, fun s hs u v => ?_⟩⟩
  --> a : ℕ;  x✝ : a < Numerics.nc;  s : ℕ;  hs : s < Numerics.sectors;  u v : ℕ → ℝ
  --> ⊢ |((op J a) (vec (8 * J + j) (Numerics.nb + j) (Numerics.bra j a s) u)) (vec (8 * J + j) (Numerics.nb + j) s v) - bil (Numerics.nb + j) (Numerics.bra j a s) s (blk j X a s) u v| ≤ (fun a => ∑ s ∈ range Numerics.sectors, n a s) a * ((dot (Numerics.nb + j) (Numerics.bra j a s) u u + dot (Numerics.nb + j) s v v) / 2)
  refine le_trans (le_of_eq ?_) ((bil_le _ _ _ (E a s) u v).trans (mul_le_mul_of_nonneg_right (single_le_sum (f := n a) (fun _ _ => by positivity) (mem_range.2 hs))
    (div_nonneg (add_nonneg (dot_nonneg ..) (dot_nonneg ..)) zero_le_two)))
  --> ⊢ … = |bil (Numerics.nb + j) (Numerics.bra j a s) s (E a s) u v|
  simp only [bil, E, sub_mul, sum_sub_distrib]; congr 2
  --> ⊢ … = ∑ x ∈ range (Numerics.dim (Numerics.nb + j) (Numerics.bra j a s)), ∑ x_1 ∈ range (Numerics.dim (Numerics.nb + j) s), ((op J a) (st (8 * J + j) (Numerics.bra j a s) x)) (st (8 * J + j) s x_1) * (u x * v x_1)
  simp only [vec, map_sum, map_smul, LinearMap.sum_apply, LinearMap.smul_apply, smul_eq_mul, mul_sum]; rw [sum_comm]
  --> ⊢ ∑ y ∈ …, ∑ x ∈ …, v x * (u y * ((op J a) (st (8 * J + j) (Numerics.bra j a s) y)) (st (8 * J + j) s x)) = ∑ x ∈ range (Numerics.dim (Numerics.nb + j) (Numerics.bra j a s)), ∑ x_1 ∈ range (Numerics.dim (Numerics.nb + j) s), …
  exact sum_congr rfl fun _ _ => sum_congr rfl fun _ _ => by ring
lemma sandwich (I K I0 K0 C : Finset ℕ) (u v w : ℕ → ℝ) (A B : ℕ → ℕ → ℝ) (X : ℕ → ℕ → ℕ → ℝ) :
    ∑ i ∈ I, ∑ k ∈ K, (∑ i0 ∈ I0, A i i0 * ∑ a ∈ C, w a * ∑ k0 ∈ K0, X a k0 i0 * B k k0) * (u i * v k)
      = ∑ a ∈ C, w a * ∑ i0 ∈ I0, ∑ k0 ∈ K0, X a k0 i0 * ((∑ i ∈ I, u i * A i i0) * ∑ k ∈ K, v k * B k k0) := by
  simp only [mul_sum, sum_mul, sum_comm (s := I) (t := K), sum_comm (s := I) (t := I0), sum_comm (s := I) (t := C), sum_comm (s := I) (t := K0),
    sum_comm (s := K) (t := I0), sum_comm (s := K) (t := C), sum_comm (s := K) (t := K0), sum_comm (s := I0) (t := C)]
  --> ⊢ ∑ x ∈ C, ∑ x_1 ∈ I0, ∑ x_2 ∈ K0, ∑ y ∈ K, ∑ x_3 ∈ I, A x_3 x_1 * (w x * (X x x_2 x_1 * B y x_2)) * (u x_3 * v y) = ∑ x ∈ C, ∑ x_1 ∈ I0, ∑ x_2 ∈ K0, ∑ x_3 ∈ K, ∑ i ∈ I, w x * (X x x_2 x_1 * (u i * A i x_1 * (v x_3 * B x_3 x_2)))
  iterate 5 refine sum_congr rfl fun _ _ => ?_
  --> x✝⁹ : ℕ;  x✝⁸ : x✝⁹ ∈ C;  x✝⁷ : ℕ;  x✝⁶ : x✝⁷ ∈ I0;  x✝⁵ : ℕ;  x✝⁴ : x✝⁵ ∈ K0;  x✝³ : ℕ
  --> x✝² : x✝³ ∈ K;  x✝¹ : ℕ;  x✝ : x✝¹ ∈ I
  --> ⊢ A x✝¹ x✝⁷ * (w x✝⁹ * (X x✝⁹ x✝⁵ x✝⁷ * B x✝³ x✝⁵)) * (u x✝¹ * v x✝³) = w x✝⁹ * (X x✝⁹ x✝⁵ x✝⁷ * (u x✝¹ * A x✝¹ x✝⁷ * (v x✝³ * B x✝³ x✝⁵)))
  ring

variable (U : UpperFacts)
include U
lemma back_dot {B s} (hB : B < Numerics.nb + 8) (hs : s < Numerics.sectors) (u v) : ∑ y ∈ range 2, dot B (Numerics.prev B y s) (back B s y u) (back B s y v) = dot (B + 1) s u v := by
  have sec := U.h3 (B + 1) (by omega) s hs
  --> sec : ∀ i < Numerics.dim (B + 1) s, Numerics.sector (B + 1) (Numerics.first (B + 1) s + i) = s
  have e (x y : ℕ × ℕ → ℝ) : formOf ((range 2).sigma fun y => range (Numerics.dim B (Numerics.prev B y s))) (fun k => (k.1, k.2)) (fun k => (k.1, k.2)) (fun _ => 1) x y
      = ∑ t ∈ range 2, ∑ i ∈ range (Numerics.dim B (Numerics.prev B t s)), x (t, i) * y (t, i) := by simp only [formOf_apply, sum_sigma, one_mul]
  --> e : ∀ (x y : ℕ × ℕ → ℝ), ((formOf ((range 2).sigma fun y => range (Numerics.dim B (Numerics.prev B y s))) (fun k => (k.fst, k.snd)) (fun k => (k.fst, k.snd)) fun x => 1) x) y = ∑ t ∈ range 2, ∑ i ∈ range (Numerics.dim B (Numerics.prev B t s)), x (t, i) * y (t, i)
  have o (a) (ha : a ∈ range (Numerics.dim (B + 1) s)) (b) (hb : b ∈ range (Numerics.dim (B + 1) s)) :=
    (e _ _).symm.trans (gram_schmidt _ (fun x y => by simp only [e, mul_comm]) (Numerics.dim (B + 1) s) (fun k p => Numerics.tensor B (Numerics.first (B + 1) s + k) p.1 p.2)
      (fun k p => Numerics.iso B (Numerics.first (B + 1) s + k) p.1 p.2) (fun i j => Numerics.tensorLdl B j (Numerics.first (B + 1) s + i))
      (fun i hi j hj => by rw [e, Numerics.tensorLdl, sec i hi, if_pos (by omega)]) (U.h8 B hB s hs)
      (fun i hi => by ext k; rw [Numerics.iso, sec i hi]; simp [div_eq_inv_mul]) a (mem_range.1 ha) b (mem_range.1 hb))
  --> o : ∀ a ∈ range (Numerics.dim (B + 1) s), ∀ b ∈ range (Numerics.dim (B + 1) s), ∑ t ∈ range 2, ∑ i ∈ range (Numerics.dim B (Numerics.prev B t s)), Numerics.iso B (Numerics.first (B + 1) s + a) (t, i).1 (t, i).2 * Numerics.iso B (Numerics.first (B + 1) s + b) (t, i).1 (t, i).2 = if a = b then 1 else 0
  trans ∑ a ∈ range (Numerics.dim (B + 1) s), ∑ b ∈ range (Numerics.dim (B + 1) s), u a * v b * if a = b then 1 else 0
  --> ⊢ … = ∑ a ∈ range (Numerics.dim (B + 1) s), ∑ b ∈ range (Numerics.dim (B + 1) s), u a * v b * if a = b then 1 else 0
  · rw [← sum_congr rfl fun a ha => sum_congr rfl fun b hb => congrArg (u a * v b * ·) (o a ha b hb)]
    --> ⊢ … = ∑ a ∈ range (Numerics.dim (B + 1) s), ∑ b ∈ range (Numerics.dim (B + 1) s), u a * v b * ∑ t ∈ range 2, ∑ i ∈ range (Numerics.dim B (Numerics.prev B t s)), Numerics.iso B (Numerics.first (B + 1) s + a) (t, i).1 (t, i).2 * Numerics.iso B (Numerics.first (B + 1) s + b) (t, i).1 (t, i).2
    simp only [dot, back, sum_mul_sum]; simp only [mul_sum, sum_comm (s := range (Numerics.dim (B + 1) s)) (t := range 2), sum_comm (s := range (Numerics.dim (B + 1) s)) (t := range (Numerics.dim B _))]
    iterate 4 refine sum_congr rfl fun _ _ => ?_
    --> x✝⁶ : x✝⁷ ∈ range 2;  x✝⁴ : x✝⁵ ∈ range (Numerics.dim B (Numerics.prev B x✝⁷ s))
    --> x✝² : x✝³ ∈ range (Numerics.dim (B + 1) s);  x✝ : x✝¹ ∈ range (Numerics.dim (B + 1) s)
    --> ⊢ u x✝³ * Numerics.iso B (Numerics.first (B + 1) s + x✝³) x✝⁷ x✝⁵ * (v x✝¹ * Numerics.iso B (Numerics.first (B + 1) s + x✝¹) x✝⁷ x✝⁵) = u x✝³ * v x✝¹ * (Numerics.iso B (Numerics.first (B + 1) s + x✝³) x✝⁷ x✝⁵ * Numerics.iso B (Numerics.first (B + 1) s + x✝¹) x✝⁷ x✝⁵)
    ring
  --> ⊢ (∑ a ∈ range (Numerics.dim (B + 1) s), ∑ b ∈ range (Numerics.dim (B + 1) s), u a * v b * if a = b then 1 else 0) = dot (B + 1) s u v
  · exact sum_congr rfl fun a ha => by simp [mem_range.1 ha]
lemma ty_succ (j) {s} (hs : s < Numerics.sectors) : Numerics.dim (ty (j + 1)) s = Numerics.dim (ty j + 1) s := by
  obtain h | ⟨a, b⟩ : ty (j + 1) = ty j + 1 ∨ ty (j + 1) = Numerics.nb ∧ ty j + 1 = Numerics.nb + 8 := by unfold ty; /-> ⊢ j + 1 - 8 * ((j + 1 - Numerics.nb) / 8) = j - 8 * ((j - Numerics.nb) / 8) + 1 ∨ j + 1 - 8 * ((j + 1 - Numerics.nb) / 8) = Numerics.nb ∧ j - 8 * ((j - Numerics.nb) / 8) + 1 = Numerics.nb + 8 -/ omega
  exacts [by rw [h], by rw [a, b, (U.h6 s hs).2.2.2.1]]
lemma vec_ip (j) : ∀ s < Numerics.sectors, ∀ u v, ip (vec j (ty j) s u) (vec j (ty j) s v) = dot (ty j) s u v := by
  induction j with
  --> ⊢ ∀ s < Numerics.sectors, ∀ (u v : ℕ → ℝ), (ip (vec 0 (ty 0) s u)) (vec 0 (ty 0) s v) = dot (ty 0) s u v
  | zero => intro s hs u v; /-> s : ℕ;  hs : s < Numerics.sectors;  u v : ℕ → ℝ -/ rcases Nat.le_one_iff_eq_zero_or_eq_one.1 (U.h6 s hs).1 with h | h <;> simp [vec, dot, ty, st, h, ip_vac, mul_comm]
  | succ j ih =>
    --> ih : ∀ s < Numerics.sectors, ∀ (u v : ℕ → ℝ), (ip (vec j (ty j) s u)) (vec j (ty j) s v) = dot (ty j) s u v
    --> ⊢ ∀ s < Numerics.sectors, ∀ (u v : ℕ → ℝ), (ip (vec (j + 1) (ty (j + 1)) s u)) (vec (j + 1) (ty (j + 1)) s v) = dot (ty (j + 1)) s u v
    intro s hs u v; have l : ty j < Numerics.nb + 8 := by unfold ty; /-> s : ℕ;  hs : s < Numerics.sectors;  u v : ℕ → ℝ  ⊢ j - 8 * ((j - Numerics.nb) / 8) < Numerics.nb + 8 -/ omega
    --> s : ℕ;  hs : s < Numerics.sectors;  u v : ℕ → ℝ
    rw [vec, vec, dot, ty_succ U j hs, ← vec, ← vec, ← dot, vec_succ rfl, vec_succ rfl, ← back_dot U l hs]
    --> ⊢ (ip (∑ y ∈ range 2, lift (j + 2) y (vec j (ty j) (Numerics.prev (ty j) y s) (back (ty j) s y u)))) (∑ y ∈ range 2, lift (j + 2) y (vec j (ty j) (Numerics.prev (ty j) y s) (back (ty j) s y v))) = ∑ y ∈ range 2, dot (ty j) (Numerics.prev (ty j) y s) (back (ty j) s y u) (back (ty j) s y v)
    have a (g F G) : ip (cr g F) G = ip F (an g G) := ip_cre ..
    have b (g F G) : ip F (cr g G) = ip (an g F) G := ip_cre' ..
    simp [sum_range_succ, lift, a, b, an_cr, vec_vac _ _ _ _ _ le_rfl, Numerics.kd, ih _ (U.h4 _ l 0 (by omega) s hs).1, ih _ (U.h4 _ l 1 (by omega) s hs).1]
/-- The number of electrons of spin `z`. -/
def cnt (j z s : ℕ) : ℕ := Numerics.count (ty j) ((z + (j - Numerics.nb) / 8) % 2) s + ((j - Numerics.nb) / 8 + 1 - z) / 2
lemma st_gen (G j) : j + 2 ≤ G → ∀ s < Numerics.sectors, ∀ k < Numerics.dim (ty j) s, Gen Numerics.stray G (cnt j 0 s + cnt j 1 s) (cnt j 0 s) (st j s k) := by
  have sum {N u n} {F : ℕ → V} (c : ℕ → ℝ) (h : ∀ i < n, Gen Numerics.stray G N u (F i)) : Gen Numerics.stray G N u (∑ i ∈ range n, c i • F i) := by
    induction n with | zero => exact .zero | succ n ih => rw [sum_range_succ]; /-> ih : (∀ i < n, Gen Numerics.stray G N u (F i)) → Gen Numerics.stray G N u (∑ i ∈ range n, c i • F i);  h : ∀ i < n + 1, Gen Numerics.stray G N u (F i)  ⊢ Gen Numerics.stray G N u (∑ x ∈ range n, c x • F x + c n • F n) -/ exact .add _ (ih fun i _ => h i (by omega)) (h n (by omega))
  induction j with
  --> ⊢ 0 + 2 ≤ G → ∀ s < Numerics.sectors, ∀ k < Numerics.dim (ty 0) s, Gen Numerics.stray G (cnt 0 0 s + cnt 0 1 s) (cnt 0 0 s) (st 0 s k)
  | zero => intro _ s hs k _; /-> a✝¹ : 0 + 2 ≤ G;  s : ℕ;  hs : s < Numerics.sectors;  k : ℕ;  a✝ : k < Numerics.dim (ty 0) s -/ simpa [cnt, ty, U.h6 s hs, st] using Gen.vac
  | succ j ih =>
    --> ih : j + 2 ≤ G → ∀ s < Numerics.sectors, ∀ k < Numerics.dim (ty j) s, Gen Numerics.stray G (cnt j 0 s + cnt j 1 s) (cnt j 0 s) (st j s k)
    --> ⊢ j + 1 + 2 ≤ G → ∀ s < Numerics.sectors, ∀ k < Numerics.dim (ty (j + 1)) s, Gen Numerics.stray G (cnt (j + 1) 0 s + cnt (j + 1) 1 s) (cnt (j + 1) 0 s) (st (j + 1) s k)
    intro hG s hs k hk; rw [ty_succ U j hs] at hk
    --> hG : j + 1 + 2 ≤ G;  s : ℕ;  hs : s < Numerics.sectors;  k : ℕ;  hk : k < Numerics.dim (ty j + 1) s
    have l : ty j < Numerics.nb + 8 := by unfold ty; /-> ⊢ j - 8 * ((j - Numerics.nb) / 8) < Numerics.nb + 8 -/ omega
    have t : ty j = j - 8 * ((j - Numerics.nb) / 8) := rfl
    have nb := nb_eq
    --> nb : Numerics.nb = 16 * Numerics.lead
    have c (z) (hz : z < 2) : cnt (j + 1) z s = Numerics.count (ty j + 1) ((z + (j - Numerics.nb) / 8) % 2) s + ((j - Numerics.nb) / 8 + 1 - z) / 2 := by
      obtain ⟨a, b⟩ | ⟨a, b, c⟩ : ty (j + 1) = ty j + 1 ∧ (j + 1 - Numerics.nb) / 8 = (j - Numerics.nb) / 8 ∨ ty (j + 1) = Numerics.nb ∧ ty j + 1 = Numerics.nb + 8 ∧ (j + 1 - Numerics.nb) / 8 = (j - Numerics.nb) / 8 + 1 := by unfold ty; /-> ⊢ j + 1 - 8 * ((j + 1 - Numerics.nb) / 8) = j - 8 * ((j - Numerics.nb) / 8) + 1 ∧ … ∨ j + 1 - 8 * ((j + 1 - Numerics.nb) / 8) = Numerics.nb ∧ j - 8 * ((j - Numerics.nb) / 8) + 1 = Numerics.nb + 8 ∧ … -/ omega
      · rw [cnt, a, b]
      rw [cnt, a, b, c]; generalize (j - Numerics.nb) / 8 = m
      --> m : ℕ
      --> ⊢ Numerics.count Numerics.nb ((z + (m + 1)) % 2) s + (m + 1 + 1 - z) / 2 = Numerics.count (Numerics.nb + 8) ((z + m) % 2) s + (m + 1 - z) / 2
      obtain h | h : (z + m) % 2 = 0 ∧ (z + (m + 1)) % 2 = 1 ∨ (z + m) % 2 = 1 ∧ (z + (m + 1)) % 2 = 0 := by omega
      all_goals simp only [h, U.h6 s hs]; omega
    rw [st, ← one_smul ℝ (Finset.sum _ _), smul_sum]; refine sum _ fun y hy => ?_
    --> y : ℕ;  hy : y < 2
    --> ⊢ Gen Numerics.stray G (cnt (j + 1) 0 s + cnt (j + 1) 1 s) (cnt (j + 1) 0 s) (lift (j + 2) y (∑ i ∈ range (Numerics.dim (ty j) (Numerics.prev (ty j) y s)), Numerics.iso (ty j) (Numerics.first (ty j + 1) s + k) y i • st j (Numerics.prev (ty j) y s) i))
    obtain ⟨p, q | q | q⟩ := U.h4 _ l y hy s hs; omega; /-> p : Numerics.prev (ty j) y s < Numerics.sectors;  q : Numerics.dim (ty j) (Numerics.prev (ty j) y s) = 0 -/ simpa [q, lift] using Gen.zero
    --> p : Numerics.prev (ty j) y s < Numerics.sectors
    --> q : ∀ z < 2, Numerics.count (ty j + 1) z s = Numerics.count (ty j) z (Numerics.prev (ty j) y s) + if (ty j + ty j / 8) % 2 = z then y else 0
    by_cases d : Numerics.dim (ty j) (Numerics.prev (ty j) y s) = 0; /-> d : Numerics.dim (ty j) (Numerics.prev (ty j) y s) = 0 -/ simpa [d, lift] using Gen.zero
    --> d : ¬Numerics.dim (ty j) (Numerics.prev (ty j) y s) = 0
    have g := sum (Numerics.iso (ty j) (Numerics.first (ty j + 1) s + k) y) (ih (by omega) _ p)
    --> g : Gen Numerics.stray G (cnt j 0 (Numerics.prev (ty j) y s) + cnt j 1 (Numerics.prev (ty j) y s)) (cnt j 0 (Numerics.prev (ty j) y s)) (∑ i ∈ range (Numerics.dim (ty j) (Numerics.prev (ty j) y s)), Numerics.iso (ty j) (Numerics.first (ty j + 1) s + k) y i • st j (Numerics.prev (ty j) y s) i)
    have e (z) (hz : z < 2) : cnt (j + 1) z s = cnt j z (Numerics.prev (ty j) y s) + if (gspin (j + 2) : ℕ) = z then y else 0 := by
      rw [c z hz, q _ (by omega), cnt, add_right_comm]; congr 1; refine if_congr ?_ rfl rfl
      --> ⊢ (ty j + ty j / 8) % 2 = (z + (j - Numerics.nb) / 8) % 2 ↔ ↑(gspin (j + 2)) = z
      have a : j + 2 + (j + 2 + 6) / 8 + 1 = ty j + ty j / 8 + (j - Numerics.nb) / 8 + 2 * (4 * ((j - Numerics.nb) / 8) + 2) := by clear * - t; omega
      simp only [gspin, a]; generalize ty j + ty j / 8 = p; generalize (j - Numerics.nb) / 8 = m; clear * - hz; /-> p m : ℕ  ⊢ p % 2 = (z + m) % 2 ↔ (p + m + 2 * (4 * m + 2)) % 2 = z -/ grind
    have w := (U.h5 _ l _ p).resolve_left d
    --> w : Numerics.count (ty j) 0 (Numerics.prev (ty j) y s) + Numerics.count (ty j) 1 (Numerics.prev (ty j) y s) ≤ ty j / 8 + Numerics.stray ∧ ty j / 8 + 3 ≤ Numerics.count (ty j) 0 (Numerics.prev (ty j) y s) + Numerics.count (ty j) 1 (Numerics.prev (ty j) y s) + Numerics.stray
    have tot (s) : cnt j 0 s + cnt j 1 s = Numerics.count (ty j) 0 s + Numerics.count (ty j) 1 s + (j - Numerics.nb) / 8 := by
      unfold cnt; generalize (j - Numerics.nb) / 8 = m
      --> m : ℕ
      --> ⊢ Numerics.count (ty j) ((0 + m) % 2) s + (m + 1 - 0) / 2 + (Numerics.count (ty j) ((1 + m) % 2) s + (m + 1 - 1) / 2) = … + m
      obtain h | h : (0 + m) % 2 = 0 ∧ (1 + m) % 2 = 1 ∨ (0 + m) % 2 = 1 ∧ (1 + m) % 2 = 0 := by omega
      all_goals simp only [h]; omega
    rw [e 0 (by omega), e 1 (by omega), lift]; by_cases y0 : y = 0
    --> y0 : y = 0  ⊢ (long)
    · simpa [y0] using g
    --> y0 : ¬y = 0  ⊢ (long)
    rw [if_neg y0]; /-> ⊢ Gen Numerics.stray G ((cnt j 0 (Numerics.prev (ty j) y s) + if ↑(gspin (j + 2)) = 0 then y else 0) + (cnt j 1 (Numerics.prev (ty j) y s) + if ↑(gspin (j + 2)) = 1 then y else 0)) (cnt j 0 (Numerics.prev (ty j) y s) + if ↑(gspin (j + 2)) = 0 then y else 0) ((cr (j + 2)) …) -/ convert g.cre (j + 2) (by rw [tot, gcell]; omega) using 1 <;> split_ifs <;> omega

lemma inv_step {J j X X' η} (Y Z : ℕ → ℕ → ℕ → ℕ → ℝ) (hJ : 2 * Numerics.lead ≤ J) (h : Inv J j X η) (hj : j < 8 := by omega)
    (hY : ∀ c y r i, Y c y r i = if i < Numerics.dim (Numerics.nb + j) (Numerics.bra j (Numerics.chan j c) (Numerics.prev (Numerics.nb + j) y (Numerics.sector (Numerics.nb + j + 1) r))) then
      ∑ k ∈ range (Numerics.dim (Numerics.nb + j) (Numerics.prev (Numerics.nb + j) y (Numerics.sector (Numerics.nb + j + 1) r))), X c (Numerics.first (Numerics.nb + j) (Numerics.prev (Numerics.nb + j) y (Numerics.sector (Numerics.nb + j + 1) r)) + k) i * Numerics.iso (Numerics.nb + j) r y k else 0 := by intros; rfl)
    (hZ : ∀ c x r i, Z c x r i = if i < Numerics.dim (Numerics.nb + j) (Numerics.prev (Numerics.nb + j) x (Numerics.bra (j + 1) (Numerics.chan (j + 1) c) (Numerics.sector (Numerics.nb + j + 1) r))) then
      ∑ y ∈ range 2, ∑ k ∈ range (Numerics.edges j x y (Numerics.chan (j + 1) c)), Numerics.mpo j x y (Numerics.chan (j + 1) c) (Numerics.edge j x y (Numerics.chan (j + 1) c) k) * Y (Numerics.place j (Numerics.edge j x y (Numerics.chan (j + 1) c) k)) y r i else 0 := by intros; rfl)
    (hX : ∀ c r i, X' c r i = if i < Numerics.dim (Numerics.nb + j + 1) (Numerics.bra (j + 1) (Numerics.chan (j + 1) c) (Numerics.sector (Numerics.nb + j + 1) r)) then
      ∑ x ∈ range 2, ∑ k ∈ range (Numerics.dim (Numerics.nb + j) (Numerics.prev (Numerics.nb + j) x (Numerics.bra (j + 1) (Numerics.chan (j + 1) c) (Numerics.sector (Numerics.nb + j + 1) r)))),
        Numerics.iso (Numerics.nb + j) (Numerics.first (Numerics.nb + j + 1) (Numerics.bra (j + 1) (Numerics.chan (j + 1) c) (Numerics.sector (Numerics.nb + j + 1) r)) + i) x k * Z c x r k else 0 := by intros; rfl) : Inv J (j + 1) X' η := by
  obtain ⟨ε, h1, h2⟩ := h
  --> ε : ℕ → ℝ;  h1 : ∑ a ∈ range Numerics.nc, Numerics.gain j a * ε a ≤ η
  --> h2 : ∀ a < Numerics.nc, 0 ≤ ε a ∧ ∀ s < Numerics.sectors, ∀ (u v : ℕ → ℝ), |((op J a) (vec (8 * J + j) (Numerics.nb + j) (Numerics.bra j a s) u)) (vec (8 * J + j) (Numerics.nb + j) s v) - bil (Numerics.nb + j) (Numerics.bra j a s) s (blk j X a s) u v| ≤ ε a * ((dot (Numerics.nb + j) (Numerics.bra j a s) u u + dot (Numerics.nb + j) s v v) / 2)
  have t : ty (8 * J + j) = Numerics.nb + j := by have := nb_eq; unfold ty; /-> this : Numerics.nb = 16 * Numerics.lead  ⊢ 8 * J + j - 8 * ((8 * J + j - Numerics.nb) / 8) = Numerics.nb + j -/ omega
  let c (b a) := max |Numerics.mpo j 0 0 b a| |Numerics.mpo j 1 1 b a| + |Numerics.mpo j 0 1 b a| + |Numerics.mpo j 1 0 b a|
  refine ⟨fun b => ∑ a ∈ range Numerics.nc, c b a * ε a, ?_, fun b hb => ?_⟩
  --> ⊢ ∑ a ∈ range Numerics.nc, Numerics.gain (j + 1) a * (fun b => ∑ a ∈ range Numerics.nc, c b a * ε a) a ≤ η
  · rw [sum_assoc]; /-> ⊢ ∑ j_1 ∈ range Numerics.nc, (∑ i ∈ range Numerics.nc, Numerics.gain (j + 1) i * c i j_1) * ε j_1 ≤ η -/ exact le_trans (sum_le_sum fun a ha => mul_le_mul_of_nonneg_right (U.h13 j hj a (mem_range.1 ha)) (h2 a (mem_range.1 ha)).1) h1
  --> b : ℕ;  hb : b < Numerics.nc  ⊢ (long)
  have p : 0 ≤ ∑ a ∈ range Numerics.nc, c b a * ε a := sum_nonneg fun a ha => mul_nonneg (by positivity) (h2 a (mem_range.1 ha)).1
  refine ⟨p, fun s hs u v => ?_⟩
  --> s : ℕ;  hs : s < Numerics.sectors;  u v : ℕ → ℝ
  --> ⊢ |((op J b) (vec (8 * J + (j + 1)) (Numerics.nb + (j + 1)) (Numerics.bra (j + 1) b s) u)) (vec (8 * J + (j + 1)) (Numerics.nb + (j + 1)) s v) - bil (Numerics.nb + (j + 1)) (Numerics.bra (j + 1) b s) s (blk (j + 1) X' b s) u v| ≤ (fun b => ∑ a ∈ range Numerics.nc, c b a * ε a) b * ((dot (Numerics.nb + (j + 1)) (Numerics.bra (j + 1) b s) u u + dot (Numerics.nb + (j + 1)) s v v) / 2)
  by_cases lv : Numerics.live (j + 1) b = 0
  --> lv : Numerics.live (j + 1) b = 0
  · rw [op_dead lv (vec_vac _ _ _ _) (vec_vac _ _ _ _)]; simp only [bil, blk, lv, if_true, zero_mul, sum_const_zero, sub_zero, abs_zero]
    --> ⊢ 0 ≤ (∑ a ∈ range Numerics.nc, c b a * ε a) * …
    exact mul_nonneg p (div_nonneg (add_nonneg (dot_nonneg ..) (dot_nonneg ..)) zero_le_two)
  --> lv : ¬Numerics.live (j + 1) b = 0
  obtain ⟨-, ch, br⟩ := U.h9 (j + 1) (by omega) b hb
  --> ch : Numerics.live (j + 1) b = 0 ∨ Numerics.chan (j + 1) (Numerics.place (j + 1) b) = b
  --> br : ∀ s < Numerics.sectors, Numerics.bra (j + 1) b s < Numerics.sectors
  have ed {x y} (hx : x ∈ range 2) (hy : y ∈ range 2) := (U.h10 j hj x (mem_range.1 hx) y (mem_range.1 hy) b hb).resolve_left lv
  have e : bil (Numerics.nb + j + 1) (Numerics.bra (j + 1) b s) s (blk (j + 1) X' b s) u v = ∑ x ∈ range 2, ∑ y ∈ range 2, ∑ a ∈ range Numerics.nc, Numerics.mpo j x y b a *
      bil (Numerics.nb + j) (Numerics.prev (Numerics.nb + j) x (Numerics.bra (j + 1) b s)) (Numerics.prev (Numerics.nb + j) y s) (blk j X a (Numerics.prev (Numerics.nb + j) y s)) (back (Numerics.nb + j) (Numerics.bra (j + 1) b s) x u) (back (Numerics.nb + j) s y v) := by
    simp only [bil, back, ← sandwich]; simp only [sum_comm (s := range 2) (t := range (Numerics.dim (Numerics.nb + j + 1) _)), ← sum_mul]
    refine sum_congr rfl fun i hi => sum_congr rfl fun k hk => congrArg (· * _) ?_
    --> i : ℕ;  hi : i ∈ range (Numerics.dim (Numerics.nb + j + 1) (Numerics.bra (j + 1) b s));  k : ℕ
    --> hk : k ∈ range (Numerics.dim (Numerics.nb + j + 1) s)  ⊢ (long)
    have sec := U.h3 (Numerics.nb + j + 1) (by omega) s hs k (mem_range.1 hk)
    --> sec : Numerics.sector (Numerics.nb + j + 1) (Numerics.first (Numerics.nb + j + 1) s + k) = s
    --> ⊢ (long)
    rw [blk, if_neg lv, hX, ← add_assoc, sec, ch.resolve_left lv, if_pos (mem_range.1 hi)]; refine sum_congr rfl fun x hx => ?_
    --> x : ℕ;  hx : x ∈ range 2  ⊢ (long)
    rw [sum_comm]; refine sum_congr rfl fun i0 h0 => ?_
    --> i0 : ℕ
    --> h0 : i0 ∈ range (Numerics.dim (Numerics.nb + j) (Numerics.prev (Numerics.nb + j) x (Numerics.bra (j + 1) b s)))
    --> ⊢ (long)
    rw [hZ, sec, ch.resolve_left lv, if_pos (mem_range.1 h0), mul_sum]; refine sum_congr rfl fun y hy => congrArg _ ?_
    --> y : ℕ;  hy : y ∈ range 2
    --> ⊢ ∑ k_1 ∈ range (Numerics.edges j x y b), Numerics.mpo j x y b (Numerics.edge j x y b k_1) * Y (Numerics.place j (Numerics.edge j x y b k_1)) y (Numerics.first (Numerics.nb + j + 1) s + k) i0 = ∑ a ∈ range Numerics.nc, Numerics.mpo j x y b a * ∑ k0 ∈ range (Numerics.dim (Numerics.nb + j) …), blk j X a … k0 i0 * Numerics.iso (Numerics.nb + j) (Numerics.first (Numerics.nb + j + 1) s + k) y k0
    obtain ⟨e1, e2⟩ := ed hx hy
    --> e1 : ∀ a < Numerics.nc, Numerics.live j a = 0 ∨ (∑ k ∈ range (Numerics.edges j x y b), if Numerics.edge j x y b k = a then 1 else 0) = 1 ∨ Numerics.mpo j x y b a = 0
    --> e2 : ∀ k < Numerics.edges j x y b, Numerics.edge j x y b k < Numerics.nc ∧ Numerics.live j (Numerics.edge j x y b k) ≠ 0 ∧ ∀ s < Numerics.sectors, Numerics.bra j (Numerics.edge j x y b k) (Numerics.prev (Numerics.nb + j) y s) = Numerics.prev (Numerics.nb + j) x (Numerics.bra (j + 1) b s)
    rw [← sum_fiberwise_of_maps_to (g := Numerics.edge j x y b) (t := range Numerics.nc) fun m hm => mem_range.2 (e2 m (mem_range.1 hm)).1]; refine sum_congr rfl fun a ha => ?_
    --> a : ℕ;  ha : a ∈ range Numerics.nc
    --> ⊢ ∑ i ∈ range (Numerics.edges j x y b) with Numerics.edge j x y b i = a, Numerics.mpo j x y b (Numerics.edge j x y b i) * Y (Numerics.place j (Numerics.edge j x y b i)) y … i0 = …
    rw [sum_eq_card_nsmul (b := Numerics.mpo j x y b a * ∑ k0 ∈ range (Numerics.dim (Numerics.nb + j) (Numerics.prev (Numerics.nb + j) y s)), blk j X a (Numerics.prev (Numerics.nb + j) y s) k0 i0 * Numerics.iso (Numerics.nb + j) (Numerics.first (Numerics.nb + j + 1) s + k) y k0)]
    --> ⊢ #({i ∈ range (Numerics.edges j x y b) | Numerics.edge j x y b i = a}) • (Numerics.mpo j x y b a * …) = Numerics.mpo j x y b a * ∑ k0 ∈ range (Numerics.dim (Numerics.nb + j) (Numerics.prev (Numerics.nb + j) y s)), blk j X a (Numerics.prev (Numerics.nb + j) y s) k0 i0 * Numerics.iso (Numerics.nb + j) (Numerics.first (Numerics.nb + j + 1) s + k) y k0
    · rw [card_filter]; /-> ⊢ (∑ i ∈ range (Numerics.edges j x y b), if Numerics.edge j x y b i = a then 1 else 0) • … = … -/ rcases e1 a (mem_range.1 ha) with l | l | l <;> simp only [l, blk, if_true, zero_mul, sum_const_zero, mul_zero, smul_zero, one_smul]
    --> ⊢ ∀ a_1 ∈ {i ∈ range (Numerics.edges j x y b) | Numerics.edge j x y b i = a}, Numerics.mpo j x y b (Numerics.edge j x y b a_1) * Y (Numerics.place j (Numerics.edge j x y b a_1)) y … i0 = …
    intro m hm'; obtain ⟨hm, rfl⟩ := mem_filter.1 hm'; obtain ⟨a1, a2, a3⟩ := e2 m (mem_range.1 hm)
    --> m : ℕ;  hm : m ∈ range (Numerics.edges j x y b);  ha : Numerics.edge j x y b m ∈ range Numerics.nc
    --> hm' : m ∈ {i ∈ range (Numerics.edges j x y b) | Numerics.edge j x y b i = Numerics.edge j x y b m}
    --> a1 : Numerics.edge j x y b m < Numerics.nc;  a2 : Numerics.live j (Numerics.edge j x y b m) ≠ 0
    --> a3 : ∀ s < Numerics.sectors, Numerics.bra j (Numerics.edge j x y b m) (Numerics.prev (Numerics.nb + j) y s) = Numerics.prev (Numerics.nb + j) x (Numerics.bra (j + 1) b s)
    --> ⊢ Numerics.mpo j x y b (Numerics.edge j x y b m) * Y (Numerics.place j (Numerics.edge j x y b m)) y … i0 = Numerics.mpo j x y b (Numerics.edge j x y b m) * ∑ k0 ∈ …, blk j X (Numerics.edge j x y b m) … k0 i0 * …
    rw [hY, sec, (U.h9 j (by omega) _ a1).2.1.resolve_left a2, a3 s hs, if_pos (mem_range.1 h0)]; simp only [blk, if_neg a2]
  simp only [← add_assoc]
  --> ⊢ |((op J b) (vec (8 * J + j + 1) (Numerics.nb + j + 1) (Numerics.bra (j + 1) b s) u)) (vec (8 * J + j + 1) (Numerics.nb + j + 1) s v) - bil (Numerics.nb + j + 1) (Numerics.bra (j + 1) b s) s (blk (j + 1) X' b s) u v| ≤ (∑ a ∈ range Numerics.nc, c b a * ε a) * ((dot (Numerics.nb + j + 1) (Numerics.bra (j + 1) b s) u u + dot (Numerics.nb + j + 1) s v v) / 2)
  rw [e, vec_succ t, vec_succ t, ← back_dot U (by omega) hs, ← back_dot U (by omega) (br s hs), map_sum (op J b), LinearMap.sum_apply]
  simp only [map_sum, op_step hj hb (vec_vac _ _ _ _) (vec_vac _ _ _ _), ← sum_sub_distrib, ← mul_sub]
  have n1 (x) := dot_nonneg (Numerics.nb + j) (Numerics.prev (Numerics.nb + j) x (Numerics.bra (j + 1) b s)) (back (Numerics.nb + j) (Numerics.bra (j + 1) b s) x u)
  --> n1 : ∀ (x : ℕ), 0 ≤ dot (Numerics.nb + j) (Numerics.prev (Numerics.nb + j) x (Numerics.bra (j + 1) b s)) (back (Numerics.nb + j) (Numerics.bra (j + 1) b s) x u) (back (Numerics.nb + j) (Numerics.bra (j + 1) b s) x u)
  --> ⊢ (long)
  have n2 (y) := dot_nonneg (Numerics.nb + j) (Numerics.prev (Numerics.nb + j) y s) (back (Numerics.nb + j) s y v)
  --> n2 : ∀ (y : ℕ), 0 ≤ dot (Numerics.nb + j) (Numerics.prev (Numerics.nb + j) y s) (back (Numerics.nb + j) s y v) (back (Numerics.nb + j) s y v)
  --> ⊢ (long)
  refine (abs_sum_le fun x hx => abs_sum_le fun y hy => abs_sum_le (g := fun a => |Numerics.mpo j x y b a| * (ε a * ((dot (Numerics.nb + j) (Numerics.prev (Numerics.nb + j) x (Numerics.bra (j + 1) b s))
    (back (Numerics.nb + j) (Numerics.bra (j + 1) b s) x u) (back (Numerics.nb + j) (Numerics.bra (j + 1) b s) x u) + dot (Numerics.nb + j) (Numerics.prev (Numerics.nb + j) y s) (back (Numerics.nb + j) s y v) (back (Numerics.nb + j) s y v)) / 2))) fun a ha => ?_).trans ?_
  --> x : ℕ;  hx : x ∈ range 2;  y : ℕ;  hy : y ∈ range 2;  a : ℕ;  ha : a ∈ range Numerics.nc  ⊢ (long)
  · obtain ⟨e1, e2⟩ := ed hx hy; obtain ⟨a0, a1⟩ := h2 a (mem_range.1 ha)
    --> e1 : ∀ a < Numerics.nc, Numerics.live j a = 0 ∨ (∑ k ∈ range (Numerics.edges j x y b), if Numerics.edge j x y b k = a then 1 else 0) = 1 ∨ Numerics.mpo j x y b a = 0
    --> e2 : ∀ k < Numerics.edges j x y b, Numerics.edge j x y b k < Numerics.nc ∧ Numerics.live j (Numerics.edge j x y b k) ≠ 0 ∧ ∀ s < Numerics.sectors, Numerics.bra j (Numerics.edge j x y b k) (Numerics.prev (Numerics.nb + j) y s) = Numerics.prev (Numerics.nb + j) x (Numerics.bra (j + 1) b s)
    --> a0 : 0 ≤ ε a
    --> a1 : ∀ s < Numerics.sectors, ∀ (u v : ℕ → ℝ), |((op J a) (vec (8 * J + j) (Numerics.nb + j) (Numerics.bra j a s) u)) (vec (8 * J + j) (Numerics.nb + j) s v) - bil (Numerics.nb + j) (Numerics.bra j a s) s (blk j X a s) u v| ≤ ε a * ((dot (Numerics.nb + j) (Numerics.bra j a s) u u + dot (Numerics.nb + j) s v v) / 2)
    --> ⊢ (long)
    rcases e1 a (mem_range.1 ha) with l | l | l
    --> l : Numerics.live j a = 0  ⊢ (long)
    · refine abs_mul_le le_rfl ?_; rw [op_dead l (vec_vac _ _ _ _) (vec_vac _ _ _ _)]; simp only [bil, blk, l, if_true, zero_mul, sum_const_zero, sub_zero, abs_zero]
      --> ⊢ 0 ≤ ε a * ((dot (Numerics.nb + j) (Numerics.prev (Numerics.nb + j) x (Numerics.bra (j + 1) b s)) (back (Numerics.nb + j) (Numerics.bra (j + 1) b s) x u) (back (Numerics.nb + j) (Numerics.bra (j + 1) b s) x u) + dot (Numerics.nb + j) (Numerics.prev (Numerics.nb + j) y s) (back (Numerics.nb + j) s y v) (back (Numerics.nb + j) s y v)) / 2)
      have := n1 x; have := n2 y; /-> this✝ : 0 ≤ dot (Numerics.nb + j) (Numerics.prev (Numerics.nb + j) x (Numerics.bra (j + 1) b s)) (back (Numerics.nb + j) (Numerics.bra (j + 1) b s) x u) (back (Numerics.nb + j) (Numerics.bra (j + 1) b s) x u);  this : 0 ≤ dot (Numerics.nb + j) (Numerics.prev (Numerics.nb + j) y s) (back (Numerics.nb + j) s y v) (back (Numerics.nb + j) s y v) -/ positivity
    --> l : (∑ k ∈ range (Numerics.edges j x y b), if Numerics.edge j x y b k = a then 1 else 0) = 1
    --> ⊢ (long)
    · obtain ⟨m, hm, k⟩ := exists_ne_zero_of_sum_ne_zero (l.trans_ne one_ne_zero)
      --> m : ℕ;  hm : m ∈ range (Numerics.edges j x y b)
      --> k : (if Numerics.edge j x y b m = a then 1 else 0) ≠ 0  ⊢ (long)
      rw [← (e2 m (mem_range.1 hm)).2.2 s hs, (ite_ne_right_iff.1 k).1]; exact abs_mul_le le_rfl (a1 _ (U.h4 _ (by omega) y (mem_range.1 hy) s hs).1 _ _)
    --> l : Numerics.mpo j x y b a = 0  ⊢ (long)
    · simp [l]
  simp only [sum_range_succ _ 1, sum_range_one, ← sum_add_distrib, sum_mul]; refine sum_le_sum fun a ha => ?_
  --> a : ℕ;  ha : a ∈ range Numerics.nc  ⊢ (long)
  have a0 := (h2 a (mem_range.1 ha)).1
  --> a0 : 0 ≤ ε a  ⊢ (long)
  have k {p q r w e a b c d : ℝ} (e0 : 0 ≤ e) (a0 : 0 ≤ a) (b0 : 0 ≤ b) (c0 : 0 ≤ c) (d0 : 0 ≤ d) :
      |p| * (e * ((a + c) / 2)) + |q| * (e * ((a + d) / 2)) + (|r| * (e * ((b + c) / 2)) + |w| * (e * ((b + d) / 2))) ≤ (max |p| |w| + |q| + |r|) * e * ((a + c + (b + d)) / 2) := by
    have h1 := mul_le_mul_of_nonneg_right (le_max_left |p| |w|) (by positivity : 0 ≤ e * (a + c))
    --> h1 : |p| * (e * (a + c)) ≤ max |p| |w| * (e * (a + c))
    have h2 := mul_le_mul_of_nonneg_right (le_max_right |p| |w|) (by positivity : 0 ≤ e * (b + d))
    --> h2 : |w| * (e * (b + d)) ≤ max |p| |w| * (e * (b + d))
    linarith [(by positivity : 0 ≤ |q| * e * (b + c) + |r| * e * (a + d))]
  exact (k a0 (n1 0) (n1 1) (n2 0) (n2 1)).trans_eq (by ring)
lemma inv_next {J η} (hJ : 2 * Numerics.lead ≤ J) (h : Inv J 0 Numerics.env0 η) : Inv (J + 1) 0 Numerics.env0 (η + ∑ b ∈ range Numerics.nc, Numerics.gain 0 b * Numerics.drift b) := by
  have h : Inv J 1 Numerics.env1 η := inv_step U Numerics.half0 Numerics.mixed0 hJ h
  have h : Inv J 2 Numerics.env2 η := inv_step U Numerics.half1 Numerics.mixed1 hJ h
  have h : Inv J 3 Numerics.env3 η := inv_step U Numerics.half2 Numerics.mixed2 hJ h
  have h : Inv J 4 Numerics.env4 η := inv_step U Numerics.half3 Numerics.mixed3 hJ h
  have h : Inv J 5 Numerics.env5 η := inv_step U Numerics.half4 Numerics.mixed4 hJ h
  have h : Inv J 6 Numerics.env6 η := inv_step U Numerics.half5 Numerics.mixed5 hJ h
  have h : Inv J 7 Numerics.env7 η := inv_step U Numerics.half6 Numerics.mixed6 hJ h
  obtain ⟨ε, h1, h2⟩ : Inv J 8 Numerics.env8 η := inv_step U Numerics.half7 Numerics.mixed7 hJ h
  refine ⟨fun b => ∑ a ∈ range Numerics.nc, (if b = 457 then 0 else |Numerics.handOn b a|) * ε a + Numerics.drift b, ?_, fun b hb => ?_⟩
  --> ⊢ ∑ a ∈ range Numerics.nc, Numerics.gain 0 a * (fun b => ∑ a ∈ range Numerics.nc, (if b = 457 then 0 else |Numerics.handOn b a|) * ε a + Numerics.drift b) a ≤ η + …
  · simp only [mul_add, sum_add_distrib]; rw [sum_assoc]; gcongr ?_ + _
    --> ⊢ ∑ j ∈ range Numerics.nc, (∑ i ∈ range Numerics.nc, Numerics.gain 0 i * if i = 457 then 0 else |Numerics.handOn i j|) * ε j ≤ η
    exact le_trans (sum_le_sum fun a ha => mul_le_mul_of_nonneg_right (U.h14.2 a (mem_range.1 ha)).2 (h2 a (mem_range.1 ha)).1) h1
  --> b : ℕ;  hb : b < Numerics.nc  ⊢ (long)
  have p : 0 ≤ ∑ a ∈ range Numerics.nc, (if b = 457 then 0 else |Numerics.handOn b a|) * ε a + Numerics.drift b :=
    add_nonneg (sum_nonneg fun a ha => mul_nonneg (by positivity) (h2 a (mem_range.1 ha)).1) (U.h14.2 b hb).1
  refine ⟨p, fun s hs u v => ?_⟩
  --> s : ℕ;  hs : s < Numerics.sectors;  u v : ℕ → ℝ
  --> ⊢ |((op (J + 1) b) (vec (8 * (J + 1) + 0) (Numerics.nb + 0) (Numerics.bra 0 b s) u)) (vec (8 * (J + 1) + 0) (Numerics.nb + 0) s v) - bil (Numerics.nb + 0) (Numerics.bra 0 b s) s (blk 0 Numerics.env0 b s) u v| ≤ (fun b => ∑ a ∈ range Numerics.nc, (if b = 457 then 0 else |Numerics.handOn b a|) * ε a + Numerics.drift b) b * ((dot (Numerics.nb + 0) (Numerics.bra 0 b s) u u + dot (Numerics.nb + 0) s v v) / 2)
  have z := mul_nonneg p (div_nonneg (add_nonneg (dot_nonneg Numerics.nb (Numerics.bra 0 b s) u) (dot_nonneg Numerics.nb s v)) zero_le_two)
  --> z : 0 ≤ (∑ a ∈ range Numerics.nc, (if b = 457 then 0 else |Numerics.handOn b a|) * ε a + Numerics.drift b) * ((dot Numerics.nb (Numerics.bra 0 b s) u u + dot Numerics.nb s v v) / 2)
  by_cases lv : Numerics.live 0 b = 0
  --> lv : Numerics.live 0 b = 0
  · rw [op_dead lv (vec_vac (8 * (J + 1) + 0) _ _ _) (vec_vac (8 * (J + 1) + 0) _ _ _)]; /-> ⊢ |0 - bil (Numerics.nb + 0) (Numerics.bra 0 b s) s (blk 0 Numerics.env0 b s) u v| ≤ (fun b => ∑ a ∈ range Numerics.nc, (if b = 457 then 0 else |Numerics.handOn b a|) * ε a + Numerics.drift b) b * ((dot (Numerics.nb + 0) (Numerics.bra 0 b s) u u + dot (Numerics.nb + 0) s v v) / 2) -/ simpa only [bil, blk, lv, if_true, zero_mul, sum_const_zero, sub_zero, abs_zero, add_zero] using z
  --> lv : ¬Numerics.live 0 b = 0
  by_cases id : b = 457
  --> id : b = 457
  · refine le_trans (le_of_eq ?_) z; subst id
    --> hb : 457 < Numerics.nc
    --> p : 0 ≤ ∑ a ∈ range Numerics.nc, (if 457 = 457 then 0 else |Numerics.handOn 457 a|) * ε a + Numerics.drift 457
    --> z : 0 ≤ (∑ a ∈ range Numerics.nc, (if 457 = 457 then 0 else |Numerics.handOn 457 a|) * ε a + Numerics.drift 457) * ((dot Numerics.nb (Numerics.bra 0 457 s) u u + dot Numerics.nb s v v) / 2)
    --> lv : ¬Numerics.live 0 457 = 0
    --> ⊢ |((op (J + 1) 457) (vec (8 * (J + 1) + 0) (Numerics.nb + 0) (Numerics.bra 0 457 s) u)) … - bil (Numerics.nb + 0) (Numerics.bra 0 457 s) s (blk 0 Numerics.env0 457 s) u v| = 0
    obtain ⟨-, a, b⟩ := U.h12 s hs
    --> a : Numerics.bra 0 457 s = s
    --> b : ∀ i < Numerics.dim Numerics.nb s, ∀ k < Numerics.dim Numerics.nb s, Numerics.env0 (Numerics.place 0 457) (Numerics.first Numerics.nb s + k) i = Numerics.kd i k
    have := vec_ip U (8 * (J + 1)) s hs u v
    --> this : (ip (vec (8 * (J + 1)) (ty (8 * (J + 1))) s u)) (vec (8 * (J + 1)) (ty (8 * (J + 1))) s v) = dot (ty (8 * (J + 1))) s u v
    rw [show ty (8 * (J + 1)) = Numerics.nb by have := nb_eq; unfold ty; omega] at this
    --> this : (ip (vec (8 * (J + 1)) Numerics.nb s u)) (vec (8 * (J + 1)) Numerics.nb s v) = dot Numerics.nb s u v
    rw [abs_eq_zero, sub_eq_zero, a, show op (J + 1) 457 = ip from past_zero _]; refine this.trans (sum_congr rfl fun i hi => ?_)
    --> i : ℕ;  hi : i ∈ range (Numerics.dim (Numerics.nb + 0) s)
    --> ⊢ u i * v i = ∑ k ∈ range (Numerics.dim (Numerics.nb + 0) s), blk 0 Numerics.env0 457 s k i * (u i * v k)
    rw [← sum_kdm (mem_range.1 hi) fun k => u i * v k]; /-> ⊢ ∑ j ∈ …, Numerics.kd i j * (u i * v j) = ∑ k ∈ range (Numerics.dim (Numerics.nb + 0) s), … -/ exact sum_congr rfl fun k hk => by rw [blk, if_neg lv, add_zero, b i (mem_range.1 hi) k (mem_range.1 hk)]
  --> id : ¬b = 457
  obtain ⟨e1, e2⟩ := (U.h11 b hb).resolve_left lv s hs
  --> e1 : ∀ a < Numerics.nc, Numerics.bra 8 a s = Numerics.bra 0 b s ∨ Numerics.handOn b a = 0
  --> e2 : ∑ i ∈ range (Numerics.dim Numerics.nb (Numerics.bra 0 b s)), ∑ k ∈ range (Numerics.dim Numerics.nb s), |(∑ a ∈ range Numerics.nc, Numerics.handOn b a * if Numerics.live 8 a = 0 then 0 else Numerics.env8 (Numerics.place 8 a) (Numerics.first (Numerics.nb + 8) s + k) i) - Numerics.env0 (Numerics.place 0 b) (Numerics.first Numerics.nb s + k) i| ≤ Numerics.drift b
  have hs' := (U.h9 0 (by omega) b hb).2.2 s hs
  --> hs' : Numerics.bra 0 b s < Numerics.sectors
  have w := div_nonneg (add_nonneg (dot_nonneg Numerics.nb (Numerics.bra 0 b s) u) (dot_nonneg Numerics.nb s v)) zero_le_two
  --> w : 0 ≤ (dot Numerics.nb (Numerics.bra 0 b s) u u + dot Numerics.nb s v v) / 2
  rw [show 8 * (J + 1) + 0 = 8 * J + 8 from rfl, op_next hb lv (vec_vac (8 * J + 8) _ _ _) (vec_vac (8 * J + 8) _ _ _), add_mul, sum_mul]
  --> ⊢ |∑ a ∈ range Numerics.nc, Numerics.handOn b a * ((op J a) (vec (8 * J + 8) (Numerics.nb + 0) (Numerics.bra 0 b s) u)) (vec (8 * J + 8) (Numerics.nb + 0) s v) - …| ≤ ∑ i ∈ range Numerics.nc, (if b = 457 then 0 else |Numerics.handOn b i|) * ε i * … + Numerics.drift b * ((dot (Numerics.nb + 0) (Numerics.bra 0 b s) u u + dot (Numerics.nb + 0) s v v) / 2)
  refine (abs_sub_le _ (∑ a ∈ range Numerics.nc, Numerics.handOn b a * bil Numerics.nb (Numerics.bra 0 b s) s (blk 8 Numerics.env8 a s) u v) _).trans (add_le_add ?_ ?_)
  --> ⊢ |… - ∑ a ∈ range Numerics.nc, Numerics.handOn b a * bil Numerics.nb (Numerics.bra 0 b s) s (blk 8 Numerics.env8 a s) u v| ≤ …
  · rw [← sum_sub_distrib]; refine abs_sum_le fun a ha => ?_
    --> a : ℕ;  ha : a ∈ range Numerics.nc
    --> ⊢ |… - …| ≤ (if b = 457 then 0 else |Numerics.handOn b a|) * ε a * …
    rcases e1 a (mem_range.1 ha) with l | l; swap; /-> l : Numerics.handOn b a = 0 -/ simp [l]
    --> l : Numerics.bra 8 a s = Numerics.bra 0 b s
    rw [← mul_sub, if_neg id, mul_assoc]; refine abs_mul_le le_rfl ?_
    --> ⊢ |… - …| ≤ ε a * …
    have := (h2 a (mem_range.1 ha)).2 s hs u v
    --> this : |((op J a) (vec (8 * J + 8) (Numerics.nb + 8) (Numerics.bra 8 a s) u)) (vec (8 * J + 8) (Numerics.nb + 8) s v) - bil (Numerics.nb + 8) (Numerics.bra 8 a s) s (blk 8 Numerics.env8 a s) u v| ≤ ε a * ((dot (Numerics.nb + 8) (Numerics.bra 8 a s) u u + dot (Numerics.nb + 8) s v v) / 2)
    simp only [l, vec, bil, dot, (U.h6 s hs).2.2.2.1, (U.h6 _ hs').2.2.2.1] at this; exact this
  --> ⊢ |∑ a ∈ range Numerics.nc, Numerics.handOn b a * bil Numerics.nb (Numerics.bra 0 b s) s (blk 8 Numerics.env8 a s) u v - …| ≤ …
  · refine le_trans (le_of_eq ?_) ((bil_le _ _ _ _ u v).trans (mul_le_mul_of_nonneg_right e2 w))
    --> ⊢ … = |bil (Numerics.nb + 0) (Numerics.bra 0 b s) s (fun k i => (∑ a ∈ range Numerics.nc, Numerics.handOn b a * if Numerics.live 8 a = 0 then 0 else Numerics.env8 (Numerics.place 8 a) (Numerics.first (Numerics.nb + 8) s + k) i) - Numerics.env0 (Numerics.place 0 b) (Numerics.first Numerics.nb s + k) i) u v|
    simp only [bil, blk, if_neg lv, sub_mul, sum_sub_distrib, add_zero, mul_sum, sum_mul, mul_assoc, sum_comm (s := range Numerics.nc) (t := range (Numerics.dim _ _))]
/-- The trial states, and their energy. -/
lemma trial : ∃ C, ∀ m, ∃ F, Gen Numerics.stray (8 * (2 * (Numerics.lead + m)) + 2) (2 * (Numerics.lead + m)) (2 * (Numerics.lead + m) / 2) F ∧ ip F F = 1 ∧
    total (2 * (Numerics.lead + m) + 2) F F ≤ C + (2 * (Numerics.lead + m) : ℕ) * (Numerics.rate + ∑ b ∈ range Numerics.nc, Numerics.gain 0 b * Numerics.drift b) := by
  obtain ⟨η, h⟩ := inv_start (2 * Numerics.lead) 0 Numerics.env0
  --> η : ℝ;  h : Inv (2 * Numerics.lead) 0 Numerics.env0 η
  have inv (k : ℕ) : Inv (2 * Numerics.lead + k) 0 Numerics.env0 (η + k * ∑ b ∈ range Numerics.nc, Numerics.gain 0 b * Numerics.drift b) := by
    induction k with | zero => simpa | succ k ih => simpa only [Nat.cast_succ, add_mul, one_mul, add_assoc] using inv_next U (by omega) ih
  obtain ⟨hs, d, c0, c1⟩ := U.h7; have nb := nb_eq
  --> hs : Numerics.home < Numerics.sectors;  d : 0 < Numerics.dim Numerics.nb Numerics.home
  --> c0 : Numerics.count Numerics.nb 0 Numerics.home = Numerics.lead
  --> c1 : Numerics.count Numerics.nb 1 Numerics.home = Numerics.lead
  --> nb : Numerics.nb = 16 * Numerics.lead
  refine ⟨η + blk 0 Numerics.env0 0 Numerics.home 0 0 - 2 * Numerics.lead * ∑ b ∈ range Numerics.nc, Numerics.gain 0 b * Numerics.drift b, fun m => ⟨st (8 * (2 * (Numerics.lead + m))) Numerics.home 0, ?_⟩⟩
  --> m : ℕ  ⊢ (long)
  have t : ty (8 * (2 * (Numerics.lead + m))) = Numerics.nb := by unfold ty; /-> ⊢ 8 * (2 * (Numerics.lead + m)) - 8 * ((8 * (2 * (Numerics.lead + m)) - Numerics.nb) / 8) = Numerics.nb -/ omega
  have one : ip (st (8 * (2 * (Numerics.lead + m))) Numerics.home 0) (st (8 * (2 * (Numerics.lead + m))) Numerics.home 0) = 1 := by
    simpa [t, vec, dot, Numerics.kd, d] using vec_ip U (8 * (2 * (Numerics.lead + m))) _ hs (Numerics.kd 0) (Numerics.kd 0)
  refine ⟨?_, one, ?_⟩
  --> ⊢ Gen Numerics.stray (8 * (2 * (Numerics.lead + m)) + 2) (2 * (Numerics.lead + m)) (2 * (Numerics.lead + m) / 2) (st (8 * (2 * (Numerics.lead + m))) Numerics.home 0)
  · convert st_gen U _ (8 * (2 * (Numerics.lead + m))) le_rfl _ hs 0 (t ▸ d) using 1 <;>
      simp [cnt, t, show (8 * (2 * (Numerics.lead + m)) - Numerics.nb) / 8 = 2 * m by omega, c0, c1] <;> omega
  --> ⊢ (… (st (8 * (2 * (Numerics.lead + m))) Numerics.home 0)) (st (8 * (2 * (Numerics.lead + m))) Numerics.home 0) ≤ η + blk 0 Numerics.env0 0 Numerics.home 0 0 - 2 * ↑Numerics.lead * … + ↑(2 * (Numerics.lead + m)) * (Numerics.rate + ∑ b ∈ range Numerics.nc, Numerics.gain 0 b * Numerics.drift b)
  obtain ⟨ε, h1, h2⟩ := inv (2 * m); have z : 0 < Numerics.nc := by unfold Numerics.nc; /-> ε : ℕ → ℝ;  h1 : ∑ a ∈ range Numerics.nc, Numerics.gain 0 a * ε a ≤ η + ↑(2 * m) * ∑ b ∈ range Numerics.nc, Numerics.gain 0 b * Numerics.drift b  ⊢ 0 < 457 + Numerics.nk -/ omega
  --> ε : ℕ → ℝ
  --> h1 : ∑ a ∈ range Numerics.nc, Numerics.gain 0 a * ε a ≤ η + ↑(2 * m) * ∑ b ∈ range Numerics.nc, Numerics.gain 0 b * Numerics.drift b
  have a := (single_le_sum (fun a ha => mul_nonneg (U.h9 0 (by omega) a (mem_range.1 ha)).1 (h2 a (mem_range.1 ha)).1) (mem_range.2 z)).trans h1
  --> a : Numerics.gain 0 0 * ε 0 ≤ η + ↑(2 * m) * ∑ b ∈ range Numerics.nc, Numerics.gain 0 b * Numerics.drift b
  have b := (abs_le.1 ((h2 0 z).2 _ hs (Numerics.kd 0) (Numerics.kd 0))).2
  simp [(U.h12 _ hs).1, vec, dot, bil, op, Numerics.kd, d, ← mul_add] at b
  --> b : ((total (2 * (Numerics.lead + m) + 2)) (st (8 * (2 * (Numerics.lead + m))) Numerics.home 0)) (st (8 * (2 * (Numerics.lead + m))) Numerics.home 0) ≤ ε 0 + blk 0 Numerics.env0 0 Numerics.home 0 0 + Numerics.rate * (2 * (↑Numerics.lead + ↑m)) * (ip (st (8 * (2 * (Numerics.lead + m))) Numerics.home 0)) (st (8 * (2 * (Numerics.lead + m))) Numerics.home 0)
  have := le_mul_of_one_le_left (h2 0 z).1 U.h14.1
  --> this : ε 0 ≤ Numerics.gain 0 0 * ε 0
  push_cast at a ⊢; rw [one] at b; /-> b : ((total (2 * (Numerics.lead + m) + 2)) (st (8 * (2 * (Numerics.lead + m))) Numerics.home 0)) (st (8 * (2 * (Numerics.lead + m))) Numerics.home 0) ≤ ε 0 + blk 0 Numerics.env0 0 Numerics.home 0 0 + Numerics.rate * (2 * (↑Numerics.lead + ↑m)) * 1;  a : Numerics.gain 0 0 * ε 0 ≤ η + 2 * ↑m * ∑ b ∈ range Numerics.nc, Numerics.gain 0 b * Numerics.drift b  ⊢ … ≤ … + 2 * (↑Numerics.lead + ↑m) * … -/ linarith

end W
end

/-! ## The upper bound -/
noncomputable section
namespace W
open Finset Filter Topology

theorem upper (H : LowerFacts) (U : UpperFacts) : ¬Claim Numerics.upperBound := by
  rw [claim_iff]; intro h
  --> h : ∀ᶠ (n : ℕ) in atTop, ∀ (f : (Fin n → ℝ) → ℝ), Test f → Young (n / 2) f → ∫ (x : Fin n → ℝ), f x ^ 2 = 1 → ↑n * Numerics.upperBound ≤ en (cou n) f
  --> ⊢ False
  obtain ⟨C, tr⟩ := trial U
  --> C : ℝ
  --> tr : ∀ (m : ℕ), ∃ F, Gen Numerics.stray (8 * (2 * (Numerics.lead + m)) + 2) (2 * (Numerics.lead + m)) (2 * (Numerics.lead + m) / 2) F ∧ (ip F) F = 1 ∧ ((total (2 * (Numerics.lead + m) + 2)) F) F ≤ C + ↑(2 * (Numerics.lead + m)) * (Numerics.rate + ∑ b ∈ range Numerics.nc, Numerics.gain 0 b * Numerics.drift b)
  have t := ((tendsto_const_div_atTop_nhds_zero_nat C).add ((slow_lim H Numerics.stray).cesaro.const_add (Numerics.rate + ∑ b ∈ range Numerics.nc, Numerics.gain 0 b * Numerics.drift b))).eventually_lt_const
    ((zero_add _).trans_lt U.h15)
  --> t : ∀ᶠ (a : ℕ) in atTop, C / ↑a + (Numerics.rate + ∑ b ∈ range Numerics.nc, Numerics.gain 0 b * Numerics.drift b + (↑a)⁻¹ * ∑ i ∈ range a, slow Numerics.stray i) < Numerics.upperBound
  obtain ⟨m, hm⟩ := (h.and (t.and (eventually_ge_atTop 2))).exists_forall_of_atTop
  --> m : ℕ
  --> hm : ∀ (b : ℕ), m ≤ b → (∀ (f : (Fin b → ℝ) → ℝ), Test f → Young (b / 2) f → ∫ (x : Fin b → ℝ), f x ^ 2 = 1 → ↑b * Numerics.upperBound ≤ en (cou b) f) ∧ C / ↑b + (Numerics.rate + ∑ b ∈ range Numerics.nc, Numerics.gain 0 b * Numerics.drift b + (↑b)⁻¹ * ∑ i ∈ range b, slow Numerics.stray i) < Numerics.upperBound ∧ 2 ≤ b
  obtain ⟨a, b, c⟩ := hm (2 * (Numerics.lead + m)) (by omega); obtain ⟨F, g, one, e⟩ := tr m
  --> a : ∀ (f : (Fin (2 * (Numerics.lead + m)) → ℝ) → ℝ), Test f → Young (2 * (Numerics.lead + m) / 2) f → ∫ (x : Fin (2 * (Numerics.lead + m)) → ℝ), f x ^ 2 = 1 → ↑(2 * (Numerics.lead + m)) * Numerics.upperBound ≤ en (cou (2 * (Numerics.lead + m))) f
  --> b : C / ↑(2 * (Numerics.lead + m)) + (Numerics.rate + ∑ b ∈ range Numerics.nc, Numerics.gain 0 b * Numerics.drift b + (↑(2 * (Numerics.lead + m)))⁻¹ * ∑ i ∈ range (2 * (Numerics.lead + m)), slow Numerics.stray i) < Numerics.upperBound
  --> c : 2 ≤ 2 * (Numerics.lead + m);  F : V
  --> g : Gen Numerics.stray (8 * (2 * (Numerics.lead + m)) + 2) (2 * (Numerics.lead + m)) (2 * (Numerics.lead + m) / 2) F
  --> one : (ip F) F = 1
  --> e : ((total (2 * (Numerics.lead + m) + 2)) F) F ≤ C + ↑(2 * (Numerics.lead + m)) * (Numerics.rate + ∑ b ∈ range Numerics.nc, Numerics.gain 0 b * Numerics.drift b)
  generalize 2 * (Numerics.lead + m) = n at *
  --> n : ℕ
  --> a : ∀ (f : (Fin n → ℝ) → ℝ), Test f → Young (n / 2) f → ∫ (x : Fin n → ℝ), f x ^ 2 = 1 → ↑n * Numerics.upperBound ≤ en (cou n) f
  --> b : C / ↑n + (… + (↑n)⁻¹ * ∑ i ∈ range n, slow Numerics.stray i) < Numerics.upperBound;  c : 2 ≤ n
  --> g : Gen Numerics.stray (8 * n + 2) n (n / 2) F;  e : ((total (n + 2)) F) F ≤ C + ↑n * …
  have v := variational a (by omega) g
  --> v : ↑n * Numerics.upperBound * (ip F) F ≤ (∑ σ, ∫ (x : ℝ), (ip (expand (8 * n + 2) (orb' clamp (box 0 1)) (fun x => (an x) F) x σ)) (expand (8 * n + 2) (orb' clamp (box 0 1)) (fun x => (an x) F) x σ)) / 2 + Ex F (cou n)
  have l : Level n F := fun k z ne => by_contra fun h => by obtain ⟨p, -, e⟩ := g.support k z h; /-> k : ℕ;  z : Fin k → X;  ne : k ≠ n;  h : ¬F.f k z = 0;  p : ℕ → ℝ;  e : ∀ (f : ℝ → ℝ), ∑ i, f (pos z i) = ∑ k ∈ range n, f (p k) -/ simpa [ne] using e fun _ => 1
  have k (i j : Fin n) : BM fun x : Fin n → ℝ => Ker (x i) (x j) := (Ker_bm U).comp (h := fun x : Fin n → ℝ => (x i, x j)) (by fun_prop)
  have bm := BM.sum univ fun i _ => (BM.sum univ fun j _ => k i j).sub (k i i)
  --> bm : BM fun x => ∑ i, (∑ i_1, Ker (x i) (x i_1) - Ker (x i) (x i))
  have w := Ex_mono (cou_bm n) (bm.add (.const _)) F fun z h => let ⟨_, a, b⟩ := g.support n z h; cou_le H U a b
  --> w : Ex F (cou n) ≤ Ex F fun x => ∑ i, (∑ i_1, Ker (x i) (x i_1) - Ker (x i) (x i)) + ∑ k ∈ range n, slow Numerics.stray k
  rw [Ex_add bm (.const _), Ex_const l] at w; rw [one] at v w
  --> v : ↑n * Numerics.upperBound * 1 ≤ …
  --> w : Ex F (cou n) ≤ (Ex F fun x => …) + (∑ k ∈ range n, slow Numerics.stray k) * 1
  have n0 : (0 : ℝ) < n := by positivity
  have b := mul_lt_mul_of_pos_left b n0
  --> b : ↑n * (C / ↑n + …) < ↑n * Numerics.upperBound
  rw [mul_add, mul_add, mul_div_cancel₀ _ n0.ne', mul_inv_cancel_left₀ n0.ne'] at b
  --> b : C + (↑n * (Numerics.rate + …) + …) < ↑n * Numerics.upperBound
  linarith [total_energy U g.psi l c]

end W
end

theorem main : Facts → Claim (-0.24353423) ∧ ¬Claim (-0.24245928) := by
  rintro ⟨h0, h1, h2, h3, h4, h5, h6, h7, h8, h9, h10, h11, h12, h13, h14, h15, h16, h17, h18, h19, h20, h21, h22, h23, h24, h25, h26, h27, h28, h29, h30, h31, h32, h33, h34, h35, h36, h37, h38, h39, h40, h41, h42, h43, h44, -⟩
  --> h0 : 0 < Numerics.sp ∧ 0 < Numerics.wd ∧ 0 < Numerics.tailb ∧ 0 < Numerics.tailc ∧ Numerics.tailc < 1
  --> h2 : ∀ s < 2, ∀ a < Numerics.size s, 0 < Numerics.ldl s a a;  h3 : Numerics.window ≤ Numerics.size 0
  --> h4 : ∀ a < Numerics.window, ∀ i < Numerics.size 0, i < Numerics.window ∨ Numerics.basis 0 a i = 0
  --> h5 : ∀ i < Numerics.window, Numerics.flip i < Numerics.window ∧ Numerics.mate 0 i < Numerics.window
  --> h6 : ∀ x < Numerics.core, Numerics.turn x 0 = 0
  --> h7 : ∀ r < Numerics.rank 0, ∀ b < Numerics.ne, Numerics.chargeF r 0 b = 0
  --> h8 : ∀ r < Numerics.rank 1, ∀ b < Numerics.ne, Numerics.spinF r 0 b = 0
  --> h9 : ∀ r < Numerics.rank 3, ∀ b < Numerics.ne, Numerics.holeF r 0 b = 0 ∧ Numerics.holeF r b 0 = 0
  --> h10 : ∀ r < Numerics.rank 5, Numerics.oneH r 0 = 0 ∧ Numerics.oneH r (Numerics.size 0 + 1) = 0
  --> h11 : ∀ r < Numerics.rank 6, Numerics.cubeM r 0 = 0 ∧ Numerics.cubeM r (Numerics.size 0 + 1) = 0 ∧ ∀ p < Numerics.nl, p < Numerics.ne ∨ Numerics.cubeL r p = 0
  --> h12 : ∀ p < Numerics.nl, Numerics.store2 (Numerics.size 0 + 1) p = 0 ∧ Numerics.store2 p (Numerics.size 0 + 1) = 0
  --> h13 : ∀ m < Numerics.size 1, ∀ a < Numerics.ne, Numerics.store3 m 0 a = 0 ∧ Numerics.store3 m a 0 = 0
  --> h14 : ∀ i < Numerics.ne, ∀ j < Numerics.ne, ∀ k < Numerics.ne, Numerics.store4 0 i j k = 0 ∧ Numerics.store4 i 0 j k = 0 ∧ Numerics.store4 i j 0 k = 0 ∧ Numerics.store4 i j k 0 = 0
  --> h15 : 0 < Numerics.tiny
  --> h16 : ∀ b < Numerics.ne, ∑ k ∈ Finset.range (Numerics.size 1), ∑ l ∈ Finset.range Numerics.window, Numerics.prod2 b k l * ∑ i ∈ Finset.range (Numerics.size 1), ∑ j ∈ Finset.range Numerics.window, Numerics.prod2 b i j * Numerics.gram4 i j k l - ∑ p ∈ Finset.range (Numerics.size 0), Numerics.proj b p * Numerics.proj b p ≤ Numerics.tiny * Numerics.tiny
  --> h17 : ∀ i < Numerics.ne, ∀ j < Numerics.ne, Numerics.sym4 0 0 i j = 0 ∧ Numerics.sym4 i j 0 0 = 0
  --> h18 : ∀ m < Numerics.size 1, ∀ b < Numerics.ne, Numerics.sqN m 0 b = 0 ∧ Numerics.derN m 0 b = 0
  --> h19 : 0 < Numerics.slackF;  h21 : Numerics.stiff + Numerics.slack ≤ 1 / 2
  --> h22 : Numerics.psd (Numerics.size 1) fun m n => Numerics.weight m n - Numerics.sqF m n - if m = n then Numerics.slackF else 0
  --> h23 : ∀ i < Numerics.slown, 0 < Numerics.slowa i ∧ 0 ≤ Numerics.sloww i;  h24 : 0 < Numerics.gridg
  --> h25 : ∀ k < Numerics.gridn, Numerics.restBend (Numerics.grid k) * (Numerics.grid (k + 1) - Numerics.grid k) ^ 2 / 8 ≤ min (Numerics.restAt k) (Numerics.restAt (k + 1))
  --> h26 : Numerics.tailb ≤ Numerics.grid Numerics.gridn
  --> h27 : Numerics.farError (Numerics.grid Numerics.gridn) (∑ i ∈ Finset.range (Numerics.size 1), |Numerics.used i| * (7257600 / Numerics.al 1 i ^ 10) + ∑ i ∈ Finset.range Numerics.slown, |Numerics.sloww i| * (7257600 / Numerics.slowa i ^ 10)) ≤ Numerics.tailc / Numerics.tailb
  --> h28 : 0 < Numerics.chem - 2 * Numerics.slack ∧ Numerics.lowerBound < Numerics.chem - 2 * Numerics.slack - Numerics.sp * Numerics.offset - (1 / Numerics.wd - Numerics.rest 0) / 2 - 1 / Numerics.sp * Numerics.restArea
  --> h29 : ∀ i < Numerics.farn, 0 < Numerics.fara i ∧ Numerics.fara i * Numerics.sp ≤ 16
  --> h30 : ∀ k < Numerics.gridn, Numerics.grid (k + 1) < Numerics.sp ∨ Numerics.excessBend (Numerics.grid k) * (Numerics.grid (k + 1) - Numerics.grid k) ^ 2 / 8 ≤ min (Numerics.excessAt k) (Numerics.excessAt (k + 1))
  --> h31 : Numerics.farError (Numerics.grid Numerics.gridn) (∑ i ∈ Finset.range Numerics.farn, |Numerics.farw i| * (7257600 / Numerics.fara i ^ 10)) ≤ Numerics.tailc / Numerics.tailb
  --> h32 : ∀ j < Numerics.nb + 9, ∀ s < Numerics.sectors, ∀ i < Numerics.dim j s, Numerics.sector j (Numerics.first j s + i) = s
  --> h33 : ∀ j < Numerics.nb + 8, ∀ y < 2, ∀ s < Numerics.sectors, Numerics.prev j y s < Numerics.sectors ∧ (Numerics.dim (j + 1) s = 0 ∨ Numerics.dim j (Numerics.prev j y s) = 0 ∨ ∀ z < 2, Numerics.count (j + 1) z s = Numerics.count j z (Numerics.prev j y s) + if (j + j / 8) % 2 = z then y else 0)
  --> h34 : ∀ j < Numerics.nb + 8, ∀ s < Numerics.sectors, Numerics.dim j s = 0 ∨ Numerics.count j 0 s + Numerics.count j 1 s ≤ j / 8 + Numerics.stray ∧ j / 8 + 3 ≤ Numerics.count j 0 s + Numerics.count j 1 s + Numerics.stray
  --> h35 : ∀ s < Numerics.sectors, Numerics.dim 0 s ≤ 1 ∧ Numerics.count 0 0 s = 0 ∧ Numerics.count 0 1 s = 0 ∧ Numerics.dim (Numerics.nb + 8) s = Numerics.dim Numerics.nb s ∧ Numerics.count (Numerics.nb + 8) 0 s = Numerics.count Numerics.nb 1 s + 1 ∧ Numerics.count (Numerics.nb + 8) 1 s = Numerics.count Numerics.nb 0 s
  --> h36 : Numerics.home < Numerics.sectors ∧ 0 < Numerics.dim Numerics.nb Numerics.home ∧ Numerics.count Numerics.nb 0 Numerics.home = Numerics.lead ∧ Numerics.count Numerics.nb 1 Numerics.home = Numerics.lead
  --> h37 : ∀ j < Numerics.nb + 8, ∀ s < Numerics.sectors, ∀ i < Numerics.dim (j + 1) s, 0 < Numerics.tensorLdl j i (Numerics.first (j + 1) s + i)
  --> h38 : ∀ j < 9, ∀ a < Numerics.nc, 0 ≤ Numerics.gain j a ∧ (Numerics.live j a = 0 ∨ Numerics.chan j (Numerics.place j a) = a) ∧ ∀ s < Numerics.sectors, Numerics.bra j a s < Numerics.sectors
  --> h41 : ∀ s < Numerics.sectors, Numerics.bra 0 0 s = s ∧ Numerics.bra 0 457 s = s ∧ ∀ i < Numerics.dim Numerics.nb s, ∀ k < Numerics.dim Numerics.nb s, Numerics.env0 (Numerics.place 0 457) (Numerics.first Numerics.nb s + k) i = Numerics.kd i k
  --> h42 : ∀ j < 8, ∀ a < Numerics.nc, ∑ b ∈ Finset.range Numerics.nc, Numerics.gain (j + 1) b * (max |Numerics.mpo j 0 0 b a| |Numerics.mpo j 1 1 b a| + |Numerics.mpo j 0 1 b a| + |Numerics.mpo j 1 0 b a|) ≤ Numerics.gain j a
  --> h43 : 1 ≤ Numerics.gain 0 0 ∧ ∀ a < Numerics.nc, 0 ≤ Numerics.drift a ∧ (∑ b ∈ Finset.range Numerics.nc, Numerics.gain 0 b * if b = 457 then 0 else |Numerics.handOn b a|) ≤ Numerics.gain 8 a
  --> h44 : Numerics.rate + ∑ b ∈ Finset.range Numerics.nc, Numerics.gain 0 b * Numerics.drift b + (2 * ↑Numerics.stray * Numerics.tail Numerics.tailc 0 + (363 / 140 + Numerics.tailc - Real.log (2 * Numerics.tailb / Numerics.wd)) / Numerics.sp) < Numerics.upperBound
  have H : LowerFacts := ⟨h0, h1, h2, h3, h4, h5, h6, h7, h8, h9, h10, h11, h12, h13, h14, h15, h16, h17, h18, h19, h20, h21, h22, h23, h24, h25, h26, h27, h28⟩
  exact ⟨W.lower H, W.upper H ⟨h29, h30, h31, h32, h33, h34, h35, h36, h37, h38, h39, h40, h41, h42, h43, h44⟩⟩
```
